# C₂²⁺: point density: bounds proved in Lean

## Problem

I want rigorous lower and upper bounds on the electron density at a point in the ground state of C₂²⁺ with its nuclei 2.548 bohr apart. That is the density of the electrons of both spins at the point (0, 0, 0), in bohr⁻³. The Hamiltonian is the nonrelativistic Coulomb one, with fixed point nuclei, whose positions the Lean file below gives in bohr. If the lowest level is degenerate, I want the least value over its real wave functions.

## Result

The exact value is between 0 and 1.6456.

## The claim in Lean 4

```lean
import Mathlib

open MeasureTheory

abbrev Space := EuclideanSpace ℝ (Fin 3)

/-- `N` quantum particles: their masses, their potential energy, and a condition on their wave function. -/
structure Particles (N : ℕ) where
  mass : Fin N → ℝ
  potential : (Fin N → Space) → ℝ
  Allowed : ((Fin N → Space) → ℝ) → Prop

def Particles.IsState {N : ℕ} (S : Particles N) (ψ : (Fin N → Space) → ℝ) : Prop :=
  ContDiff ℝ (⊤ : ℕ∞) ψ ∧ HasCompactSupport ψ ∧ S.Allowed ψ ∧ ∫ x, ψ x ^ 2 = 1

noncomputable def kinetic {N : ℕ} (mass : Fin N → ℝ) (ψ : (Fin N → Space) → ℝ)
    (x : Fin N → Space) : ℝ :=
  ∑ i, ∑ k, fderiv ℝ ψ x (Pi.single i (EuclideanSpace.single k 1)) ^ 2 / (2 * mass i)

noncomputable def Particles.energy {N : ℕ} (S : Particles N) (ψ : (Fin N → Space) → ℝ) : ℝ :=
  ∫ x, (kinetic S.mass ψ x + S.potential x * ψ x ^ 2)

noncomputable def Particles.groundEnergy {N : ℕ} (S : Particles N) : ℝ :=
  sInf (S.energy '' {ψ | S.IsState ψ})

/-- The Pauli principle for electrons, of which the first `up` have spin up and the rest spin down. -/
def Pauli {N : ℕ} (up : ℕ) (ψ : (Fin N → Space) → ℝ) : Prop :=
  ∀ i j : Fin N, i ≠ j → (i.val < up ↔ j.val < up) → ∀ x, ψ (x ∘ Equiv.swap i j) = -ψ x

/-- The Coulomb energy of electrons at `x`, among nuclei given as (charge, position). -/
noncomputable def coulomb {N : ℕ} (nuclei : List (ℝ × Space)) (x : Fin N → Space) : ℝ :=
  ∑ i, ((∑ j ∈ Finset.Iio i, 1 / ‖x i - x j‖) - (nuclei.map fun n => n.1 / ‖x i - n.2‖).sum)

/-- The Coulomb repulsion of the nuclei, with each pair counted once. -/
noncomputable def nuclearRepulsion : List (ℝ × Space) → ℝ
  | [] => 0
  | n :: rest => (rest.map fun m => n.1 * m.1 / ‖n.2 - m.2‖).sum + nuclearRepulsion rest

/-- `N` electrons, `up` of them with spin up, among fixed nuclei. -/
noncomputable def molecule (N up : ℕ) (nuclei : List (ℝ × Space)) : Particles N where
  mass _ := 1
  potential x := coulomb nuclei x + nuclearRepulsion nuclei
  Allowed := Pauli up

/-- The same particles, with a further condition on their wave function. -/
def Particles.restrict {N : ℕ} (S : Particles N) (P : ((Fin N → Space) → ℝ) → Prop) : Particles N :=
  { S with Allowed := fun ψ => S.Allowed ψ ∧ P ψ }

/-- The same particles, with `V` added to their potential energy. -/
def Particles.perturb {N : ℕ} (S : Particles N) (V : (Fin N → Space) → ℝ) : Particles N :=
  { S with potential := fun x => S.potential x + V x }

/-- The energy levels, by the min-max principle. They are counted from 0, with multiplicity. -/
noncomputable def Particles.level {N : ℕ} (S : Particles N) (k : ℕ) : ℝ :=
  sInf {E | ∃ ψ : Fin (k + 1) → (Fin N → Space) → ℝ, ∀ c : Fin (k + 1) → ℝ, ∑ a, c a ^ 2 = 1 →
    S.IsState (∑ a, c a • ψ a) ∧ S.energy (∑ a, c a • ψ a) ≤ E}

noncomputable def mean {N : ℕ} (f ψ : (Fin N → Space) → ℝ) : ℝ :=
  ∫ x, f x * ψ x ^ 2

/-- The value of `A` in the ground state, or its least value if there are several: the lower limit of
`A ψ` as the energy of `ψ` tends to the lowest. -/
noncomputable def Particles.groundValue {N : ℕ} (S : Particles N) (A : ((Fin N → Space) → ℝ) → ℝ) : ℝ :=
  sSup {a | ∃ ε > 0, ∀ ψ, S.IsState ψ → S.energy ψ ≤ S.groundEnergy + ε → a ≤ A ψ}

/-- The ground state's mean of a singular function, given as the limit of `f a` as `a` falls to 0. -/
noncomputable def Particles.singularMean {N : ℕ} (S : Particles N)
    (f : ℝ → (Fin N → Space) → ℝ) : ℝ :=
  Filter.liminf (fun a => S.groundValue (mean (f a))) (nhdsWithin 0 (Set.Ioi 0))

/-- As `a` falls to 0, `spike a ‖y‖` tends to Dirac's delta function in three dimensions. -/
noncomputable def spike (a r : ℝ) : ℝ :=
  3 * a ^ 2 / (4 * Real.pi * Real.sqrt (r ^ 2 + a ^ 2) ^ 5)

noncomputable def nuclei : List (ℝ × Space) :=
  [(6, !₂[0, 0, -1.274]), (6, !₂[0, 0, 1.274])]

noncomputable def quantity : ℝ :=
  (molecule 10 5 nuclei).singularMean fun a x => ∑ i, spike a ‖x i - !₂[0, 0, 0]‖

def Claim (bound : ℝ) : Prop :=
  bound ≤ quantity
```

## Numerical facts

These assertions were checked in ball arithmetic. The proof assumes them, as the proposition `Facts` about exact real numbers, with their definitions in the namespace `Numerics`. A body of `...` stands for an array in the certificate.

```python
bits = 64
# Part 1: the energy of a Slater determinant of floating s-type Gaussians.
def nG() -> Nat: ...
def ge(i: Nat) -> Real: ...
def gc(i: Nat, k: Nat) -> Real: ...
def mo(a: Nat, i: Nat) -> Real: ...
def ovl(a: Real, b: Real, d: Real) -> Real:
    return exp(-(a*b/(a+b))*d)*sqrt(pi/(a+b))**3
def cou(q: Real, d: Real) -> Real:
    return 2/sqrt(pi)*(sqrt(q)*boys(0, q*d))
def gd(i: Nat, j: Nat) -> Real:
    return (gc(i,0)-gc(j,0))**2+(gc(i,1)-gc(j,1))**2+(gc(i,2)-gc(j,2))**2
@table(nG(), nG())
def gS(i: Nat, j: Nat) -> Real:
    return ovl(ge(i), ge(j), gd(i,j))
@table(nG(), nG(), 3)
def gP(i: Nat, j: Nat, k: Nat) -> Real:
    return (ge(i)*gc(i,k)+ge(j)*gc(j,k))/(ge(i)+ge(j))
def gT(i: Nat, j: Nat) -> Real:
    return gS(i,j)*(ge(i)*ge(j)/(ge(i)+ge(j)))*(6-4*(ge(i)*ge(j)/(ge(i)+ge(j)))*gd(i,j))
def gV(i: Nat, j: Nat, c: Real) -> Real:
    return gS(i,j)*cou(ge(i)+ge(j), gP(i,j,0)**2+gP(i,j,1)**2+(gP(i,j,2)-c)**2)
def gR0(i: Nat, j: Nat, k: Nat, l: Nat) -> Real:
    return gS(i,j)*gS(k,l)*cou((ge(i)+ge(j))*(ge(k)+ge(l))/((ge(i)+ge(j))+(ge(k)+ge(l))), (gP(i,j,0)-gP(k,l,0))**2+(gP(i,j,1)-gP(k,l,1))**2+(gP(i,j,2)-gP(k,l,2))**2)
@table(nG(), nG(), nG(), nG())
def gR1(i: Nat, j: Nat, k: Nat, l: Nat) -> Real:
    return gR0(i,j,k,l) if i <= j and k <= l else real(0)
def gR(i: Nat, j: Nat, k: Nat, l: Nat) -> Real:
    return gR1(min(i,j), max(i,j), min(k,l), max(k,l))
# Gram-Schmidt within each spin
@table(10, nG())
def og(a: Nat, i: Nat) -> Real:
    return mo(a,i)-sum((sum(mo(a,k)*og(b,l)*gS(k,l) for k in range(nG()) for l in range(nG()))/sum(og(b,k)*og(b,l)*gS(k,l) for k in range(nG()) for l in range(nG())) if a//5 == b//5 else real(0))*og(b,i) for b in range(a))
def oS(a: Nat, b: Nat) -> Real:
    return sum(og(a,k)*og(b,l)*gS(k,l) for k in range(nG()) for l in range(nG()))
@table(10, nG())
def oc(a: Nat, i: Nat) -> Real:
    return og(a,i)/sqrt(oS(a,a))
def oT(a: Nat, b: Nat) -> Real:
    return sum(oc(a,i)*oc(b,j)*gT(i,j) for i in range(nG()) for j in range(nG()))
def oV(a: Nat, b: Nat) -> Real:
    return sum(oc(a,i)*oc(b,j)*(6*gV(i,j,-1.274)+6*gV(i,j,1.274)) for i in range(nG()) for j in range(nG()))
@table(nG(), nG(), nG(), 10)
def oX(i: Nat, j: Nat, k: Nat, d: Nat) -> Real:
    return sum(oc(d,l)*gR(i,j,k,l) for l in range(nG()))
def oR(a: Nat, b: Nat, c: Nat, d: Nat) -> Real:
    return sum(oc(a,i)*oc(b,j)*sum(oc(c,k)*oX(i,j,k,d) for k in range(nG())) for i in range(nG()) for j in range(nG()))
Eup = show(sum(oT(a,a)/2-oV(a,a)+sum(real(0) if a == b else oR(a,a,b,b)-(oR(a,b,b,a) if a//5 == b//5 else real(0)) for b in range(10))/2 for a in range(10)))
assert all(0 < ge(i) for i in range(nG())) and all(0 < oS(a,a) for a in range(10))
# Part 2: Taylor model arithmetic. Suffix 3: cubic in two variables; 5: affine in five; 0: balls.
def merr(a0: Real, a1: Real, a2: Real, a3: Real, ae: Real, b0: Real, b1: Real, b2: Real, b3: Real, be: Real) -> Real:
    return ae*(b0+b1+b2+b3+be)+(a0+a1+a2+a3)*be+a1*b3+a2*(b2+b3)+a3*(b1+b2+b3)
def rerr(x: Real, m: Real, lo: Real) -> Real:
    return 1/sqrt(x)*m**4 if 0 < x and m < 0.4999 else 1/sqrt(lo)+1/sqrt(x)*(m*m*(m+1)+m+1)
def hi3(a0: Real, a1: Real, a2: Real, a3: Real, a4: Real, a5: Real, a6: Real, a7: Real, a8: Real, a9: Real, a10: Real) -> Real:
    return abs(a3)+abs(a4)+abs(a5)+(abs(a6)+abs(a7)+abs(a8)+abs(a9))+a10
def rad3(a0: Real, a1: Real, a2: Real, a3: Real, a4: Real, a5: Real, a6: Real, a7: Real, a8: Real, a9: Real, a10: Real) -> Real:
    return abs(a1)+abs(a2)+hi3(a0,a1,a2,a3,a4,a5,a6,a7,a8,a9,a10)
def mag3(a0: Real, a1: Real, a2: Real, a3: Real, a4: Real, a5: Real, a6: Real, a7: Real, a8: Real, a9: Real, a10: Real) -> Real:
    return abs(a0)+rad3(a0,a1,a2,a3,a4,a5,a6,a7,a8,a9,a10)
def cen3(a0: Real, a1: Real, a2: Real, a3: Real, a4: Real, a5: Real, a6: Real, a7: Real, a8: Real, a9: Real, a10: Real) -> Real:
    return abs(a3)/2+abs(a4)+abs(a5)/2+(abs(a6)+abs(a7)+abs(a8)+abs(a9))+a10
def rad5(a0: Real, a1: Real, a2: Real, a3: Real, a4: Real, a5: Real, a6: Real) -> Real:
    return abs(a1)+abs(a2)+abs(a3)+abs(a4)+abs(a5)+a6
def add3(c: Nat, a0: Real, a1: Real, a2: Real, a3: Real, a4: Real, a5: Real, a6: Real, a7: Real, a8: Real, a9: Real, a10: Real, b0: Real, b1: Real, b2: Real, b3: Real, b4: Real, b5: Real, b6: Real, b7: Real, b8: Real, b9: Real, b10: Real) -> Real:
    return a0+b0 if c == 0 else a1+b1 if c == 1 else a2+b2 if c == 2 else a3+b3 if c == 3 else a4+b4 if c == 4 else a5+b5 if c == 5 else a6+b6 if c == 6 else a7+b7 if c == 7 else a8+b8 if c == 8 else a9+b9 if c == 9 else a10+b10
def sub3(c: Nat, a0: Real, a1: Real, a2: Real, a3: Real, a4: Real, a5: Real, a6: Real, a7: Real, a8: Real, a9: Real, a10: Real, b0: Real, b1: Real, b2: Real, b3: Real, b4: Real, b5: Real, b6: Real, b7: Real, b8: Real, b9: Real, b10: Real) -> Real:
    return a0-b0 if c == 0 else a1-b1 if c == 1 else a2-b2 if c == 2 else a3-b3 if c == 3 else a4-b4 if c == 4 else a5-b5 if c == 5 else a6-b6 if c == 6 else a7-b7 if c == 7 else a8-b8 if c == 8 else a9-b9 if c == 9 else a10+b10
def aff3(c: Nat, x: Real, y: Real, a0: Real, a1: Real, a2: Real, a3: Real, a4: Real, a5: Real, a6: Real, a7: Real, a8: Real, a9: Real, a10: Real) -> Real:
    return x*a0+y if c == 0 else x*a1 if c == 1 else x*a2 if c == 2 else x*a3 if c == 3 else x*a4 if c == 4 else x*a5 if c == 5 else x*a6 if c == 6 else x*a7 if c == 7 else x*a8 if c == 8 else x*a9 if c == 9 else abs(x)*a10
def lin3(c: Nat, x: Real, y: Real, a0: Real, a1: Real, a2: Real, a3: Real, a4: Real, a5: Real, a6: Real, a7: Real, a8: Real, a9: Real, a10: Real, b0: Real, b1: Real, b2: Real, b3: Real, b4: Real, b5: Real, b6: Real, b7: Real, b8: Real, b9: Real, b10: Real) -> Real:
    return x*a0+y*b0 if c == 0 else x*a1+y*b1 if c == 1 else x*a2+y*b2 if c == 2 else x*a3+y*b3 if c == 3 else x*a4+y*b4 if c == 4 else x*a5+y*b5 if c == 5 else x*a6+y*b6 if c == 6 else x*a7+y*b7 if c == 7 else x*a8+y*b8 if c == 8 else x*a9+y*b9 if c == 9 else abs(x)*a10+abs(y)*b10
def add5(c: Nat, a0: Real, a1: Real, a2: Real, a3: Real, a4: Real, a5: Real, a6: Real, b0: Real, b1: Real, b2: Real, b3: Real, b4: Real, b5: Real, b6: Real) -> Real:
    return a0+b0 if c == 0 else a1+b1 if c == 1 else a2+b2 if c == 2 else a3+b3 if c == 3 else a4+b4 if c == 4 else a5+b5 if c == 5 else a6+b6
def sub5(c: Nat, a0: Real, a1: Real, a2: Real, a3: Real, a4: Real, a5: Real, a6: Real, b0: Real, b1: Real, b2: Real, b3: Real, b4: Real, b5: Real, b6: Real) -> Real:
    return a0-b0 if c == 0 else a1-b1 if c == 1 else a2-b2 if c == 2 else a3-b3 if c == 3 else a4-b4 if c == 4 else a5-b5 if c == 5 else a6+b6
def aff5(c: Nat, x: Real, y: Real, a0: Real, a1: Real, a2: Real, a3: Real, a4: Real, a5: Real, a6: Real) -> Real:
    return x*a0+y if c == 0 else x*a1 if c == 1 else x*a2 if c == 2 else x*a3 if c == 3 else x*a4 if c == 4 else x*a5 if c == 5 else abs(x)*a6
def lin5(c: Nat, x: Real, y: Real, a0: Real, a1: Real, a2: Real, a3: Real, a4: Real, a5: Real, a6: Real, b0: Real, b1: Real, b2: Real, b3: Real, b4: Real, b5: Real, b6: Real) -> Real:
    return x*a0+y*b0 if c == 0 else x*a1+y*b1 if c == 1 else x*a2+y*b2 if c == 2 else x*a3+y*b3 if c == 3 else x*a4+y*b4 if c == 4 else x*a5+y*b5 if c == 5 else abs(x)*a6+abs(y)*b6
def add0(c: Nat, a0: Real, a1: Real, b0: Real, b1: Real) -> Real:
    return a0+b0 if c == 0 else a1+b1
def sub0(c: Nat, a0: Real, a1: Real, b0: Real, b1: Real) -> Real:
    return a0-b0 if c == 0 else a1+b1
def aff0(c: Nat, x: Real, y: Real, a0: Real, a1: Real) -> Real:
    return x*a0+y if c == 0 else abs(x)*a1
def lin0(c: Nat, x: Real, y: Real, a0: Real, a1: Real, b0: Real, b1: Real) -> Real:
    return x*a0+y*b0 if c == 0 else abs(x)*a1+abs(y)*b1
def mul3(c: Nat, a0: Real, a1: Real, a2: Real, a3: Real, a4: Real, a5: Real, a6: Real, a7: Real, a8: Real, a9: Real, a10: Real, b0: Real, b1: Real, b2: Real, b3: Real, b4: Real, b5: Real, b6: Real, b7: Real, b8: Real, b9: Real, b10: Real) -> Real:
    return a0*b0 if c == 0 else a0*b1+a1*b0 if c == 1 else a0*b2+a2*b0 if c == 2 else a0*b3+a1*b1+a3*b0 if c == 3 else a0*b4+a1*b2+a2*b1+a4*b0 if c == 4 else a0*b5+a2*b2+a5*b0 if c == 5 else a0*b6+a1*b3+a3*b1+a6*b0 if c == 6 else a0*b7+a1*b4+a2*b3+a3*b2+a4*b1+a7*b0 if c == 7 else a0*b8+a1*b5+a2*b4+a4*b2+a5*b1+a8*b0 if c == 8 else a0*b9+a2*b5+a5*b2+a9*b0 if c == 9 else merr((abs(a0)),(abs(a1)+abs(a2)),(abs(a3)+abs(a4)+abs(a5)),(abs(a6)+abs(a7)+abs(a8)+abs(a9)),a10,(abs(b0)),(abs(b1)+abs(b2)),(abs(b3)+abs(b4)+abs(b5)),(abs(b6)+abs(b7)+abs(b8)+abs(b9)),b10)
def mul0(c: Nat, a0: Real, a1: Real, b0: Real, b1: Real) -> Real:
    return a0*b0 if c == 0 else abs(a0)*b1+a1*(abs(b0)+b1)
def mul5(c: Nat, a0: Real, a1: Real, a2: Real, a3: Real, a4: Real, a5: Real, a6: Real, b0: Real, b1: Real, b2: Real, b3: Real, b4: Real, b5: Real, b6: Real) -> Real:
    return a0*b0 if c == 0 else a0*b1+a1*b0 if c == 1 else a0*b2+a2*b0 if c == 2 else a0*b3+a3*b0 if c == 3 else a0*b4+a4*b0 if c == 4 else a0*b5+a5*b0 if c == 5 else abs(a0)*b6+abs(b0)*a6+((abs(a1)+abs(a2)+abs(a3)+abs(a4)+abs(a5))+a6)*((abs(b1)+abs(b2)+abs(b3)+abs(b4)+abs(b5))+b6)
def sq5(c: Nat, x: Real, a0: Real, a1: Real, a2: Real, a3: Real, a4: Real, a5: Real, a6: Real) -> Real:
    return a0*a0+x if c == 0 else 2*a0*a1 if c == 1 else 2*a0*a2 if c == 2 else 2*a0*a3 if c == 3 else 2*a0*a4 if c == 4 else 2*a0*a5 if c == 5 else 2*abs(a0)*a6+x
def tan5(c: Nat, x: Real, y: Real, z: Real, a0: Real, a1: Real, a2: Real, a3: Real, a4: Real, a5: Real, a6: Real) -> Real:
    return x+z if c == 0 else y*a1 if c == 1 else y*a2 if c == 2 else y*a3 if c == 3 else y*a4 if c == 4 else y*a5 if c == 5 else abs(y)*a6+z
def wid3(c: Nat, x: Real, a0: Real, a1: Real, a2: Real, a3: Real, a4: Real, a5: Real, a6: Real, a7: Real, a8: Real, a9: Real, a10: Real) -> Real:
    return a0 if c == 0 else a1 if c == 1 else a2 if c == 2 else a3 if c == 3 else a4 if c == 4 else a5 if c == 5 else a6 if c == 6 else a7 if c == 7 else a8 if c == 8 else a9 if c == 9 else a10+x
def res3(c: Nat, x: Real, y: Real, u: Real, v: Real, a0: Real, a1: Real, a2: Real, a3: Real, a4: Real, a5: Real, a6: Real, a7: Real, a8: Real, a9: Real, a10: Real) -> Real:
    return (a0+a1*x+a2*y+a3*x*x+a4*x*y+a5*y*y+a6*x*x*x+a7*x*x*y+a8*x*y*y+a9*y*y*y) if c == 0 else (a1+a3*2*x+a4*y+a6*3*x*x+a7*2*x*y+a8*y*y)*u if c == 1 else (a2+a4*x+a5*2*y+a7*x*x+a8*2*x*y+a9*3*y*y)*v if c == 2 else (a3+a6*3*x+a7*y)*u*u if c == 3 else (a4+a7*2*x+a8*2*y)*u*v if c == 4 else (a5+a8*x+a9*3*y)*v*v if c == 5 else (a6)*u*u*u if c == 6 else (a7)*u*u*v if c == 7 else (a8)*u*v*v if c == 8 else (a9)*v*v*v if c == 9 else a10
def var3(c: Nat, x: Real, u: Real, v: Real) -> Real:
    return x if c == 0 else u if c == 1 else v if c == 2 else 0 if c == 3 else 0 if c == 4 else 0 if c == 5 else 0 if c == 6 else 0 if c == 7 else 0 if c == 8 else 0 if c == 9 else 0
def dsq3(c: Nat, x: Real, y: Real, u: Real, v: Real, w: Real) -> Real:
    return x*x+y*y+w if c == 0 else 2*x*u if c == 1 else 2*y*v if c == 2 else u*u if c == 3 else 0 if c == 4 else v*v if c == 5 else real(0) if c == 6 else real(0) if c == 7 else real(0) if c == 8 else real(0) if c == 9 else real(0)
def var5(c: Nat, x: Real, y: Real, z: Real, u: Real, v: Real, w: Real) -> Real:
    return x if c == 0 else y if c == 1 else z if c == 2 else u if c == 3 else v if c == 4 else w if c == 5 else 0
def var0(c: Nat, x: Real) -> Real:
    return 0 if c == 0 else x
# Part 3: three binary trees of boxes in the (rho, z) half plane, for fields, pairs and the one-body problem.
def nN() -> Nat: ...
def tF() -> Nat: ...
def tP() -> Nat: ...
def tB() -> Nat: ...
def kd(k: Nat) -> Nat: ...
def dl(k: Nat) -> Nat: ...
def dr(k: Nat) -> Nat: ...
def dp(k: Nat) -> Nat: ...
def rt(k: Nat) -> Nat: ...
def sr(k: Nat) -> Nat: ...
def hs(k: Nat) -> Nat: ...
def lc(k: Nat) -> Nat:
    return k-dl(k)
def uc(k: Nat) -> Nat:
    return k-dr(k)
def pa(k: Nat) -> Nat:
    return k+dp(k)
@table(nN(), 4)
def bx(n: Nat, c: Nat) -> Real:
    return (bx(n-dp(nN()-1-n),c) if kd(pa(nN()-1-n)) != 2+c//2 or (1 if lc(pa(nN()-1-n)) == nN()-1-n else 0) != c%2 else (bx(n-dp(nN()-1-n),c//2*2)+bx(n-dp(nN()-1-n),c//2*2+1))/2) if n-dp(nN()-1-n) < n else (real(0) if c == 0 else -real(67108864) if c == 2 else real(67108864))
def r0(k: Nat) -> Real:
    return bx(nN()-1-k,0)
def r1(k: Nat) -> Real:
    return bx(nN()-1-k,1)
def z0(k: Nat) -> Real:
    return bx(nN()-1-k,2)
def z1(k: Nat) -> Real:
    return bx(nN()-1-k,3)
@table(nN())
def rc(k: Nat) -> Real:
    return (r0(k)+r1(k))/2
@table(nN())
def zc(k: Nat) -> Real:
    return (z0(k)+z1(k))/2
@table(nN())
def hr(k: Nat) -> Real:
    return (r1(k)-r0(k))/2
@table(nN())
def hz(k: Nat) -> Real:
    return (z1(k)-z0(k))/2
def root(i: Nat) -> Nat:
    return tF() if i == 0 else tP() if i == 1 else tB()
assert all(0 <= r0(k) and r0(k) < r1(k) and z0(k) < z1(k) for k in range(nN()))
assert all(kd(k) < 2 or (lc(k) < k and uc(k) < k and rt(lc(k)) == rt(k) and rt(uc(k)) == rt(k) and r0(lc(k)) == r0(k) and z0(lc(k)) == z0(k) and r1(uc(k)) == r1(k) and z1(uc(k)) == z1(k) and ((r1(lc(k)) == r0(uc(k)) and z1(lc(k)) == z1(k) and z0(uc(k)) == z0(k)) or (z1(lc(k)) == z0(uc(k)) and r1(lc(k)) == r1(k) and r0(uc(k)) == r0(k)))) for k in range(nN()))
assert all(k == root(rt(k)) or (pa(k) < nN() and 2 <= kd(pa(k)) and (lc(pa(k)) == k or uc(pa(k)) == k)) for k in range(nN()))
assert all(root(i) < nN() and rt(root(i)) == i and r0(root(i)) == 0 and r1(root(i)) == 67108864 and z0(root(i)) == -67108864 and z1(root(i)) == 67108864 for i in range(3))
assert all((hs(k) == 0 and 2 <= kd(k)) or (sr(k) < nN() and rt(sr(k)) == 0 and kd(sr(k)) < 2 and r0(sr(k)) <= r0(k) and r1(k) <= r1(sr(k)) and z0(sr(k)) <= z0(k) and z1(k) <= z1(sr(k))) for k in range(nN()))
# Part 4: the multiplier b, the vector field X, and their enclosures.
def mu() -> Real: ...
def bc() -> Real: ...
def lam() -> Real: ...
def nA() -> Nat: ...
def nE() -> Nat: ...
def nO() -> Nat: ...
def a1d(j: Nat) -> Real: ...
@table(nA())
def aa(j: Nat) -> Real:
    return 0.005 if j == 0 else a1d(j)
def ac(j: Nat) -> Real: ...
def c0(j: Nat, i: Nat) -> Real: ...
def fi(f: Nat) -> Real: ...
mu2 = mu()+2*bc()
def wz(j: Nat, z: Real) -> Real:
    return 1/sqrt((z-ac(j))**2+aa(j)**2)
def cp(j: Nat, i: Nat) -> Real:
    return (1/(2*pi) if i%2 == 0 else real(0)) if j == 0 else c0(j,i)
def su(z: Real) -> Real:
    return sum((cp(j,2)*(z-ac(j))+cp(j,3))*wz(j,z) for j in range(nA()))
def sv(i: Nat, z: Real) -> Real:
    return sum(cp(j,i)*wz(j,z) for j in range(nA()))
cdet = sv(5,1.274)*sv(7,-1.274)-sv(7,1.274)*sv(5,-1.274)
cx = (sv(7,1.274)*su(-1.274)-sv(7,-1.274)*su(1.274))/cdet
cz = (sv(5,-1.274)*su(1.274)-sv(5,1.274)*su(-1.274))/cdet
@table(nA(), 4)
def co(j: Nat, i: Nat) -> Real:
    return cp(j,3)+cx*cp(j,5)+cz*cp(j,7) if i == 3 else cp(j,i)
@table(nA(), 4)
def cl(j: Nat, i: Nat) -> Real:
    return (-0.0001 if i == 1 else real(0)) if j == 0 else co(j,i)
def atF(f: Nat, j: Nat, w: Real, r: Real, z: Real) -> Real:
    return co(j,1)*w if f == 0 else co(j,0)*r if f == 1 else co(j,2)*z+co(j,3)*w if f == 2 else co(j,0)*w if f == 3 else co(j,0)*w*(1-r*r) if f == 4 else -r*w*((co(j,0)+co(j,2))*z+co(j,3)*w)/2 if f == 5 else co(j,2)*w-(co(j,2)*z+co(j,3)*w)*z*w if f == 6 else w**3*((cl(j,0)-cl(j,2))*(2-6*z*z)+aa(j)**2*w*w*(3*(cl(j,0)-cl(j,2)-cl(j,1))-15*(cl(j,0)*aa(j)**2*w*w+(cl(j,0)-cl(j,2))*z*z-cl(j,3)*z*w)))
# Cubic fits on the field cells. The proof doesn't depend on how they are made.
def nL() -> Nat: ...
def lk(l: Nat) -> Nat: ...
def li(k: Nat) -> Nat: ...
def nB() -> Nat: ...
def bp(b: Nat, i: Nat) -> Real: ...
def bn(b: Nat, i: Nat) -> Nat: ...
def bw(f: Nat, b: Nat) -> Real: ...
def gx(q: Nat, i: Nat) -> Real: ...
def gw(c: Nat, q: Nat) -> Real: ...
def er(l: Nat, f: Nat) -> Real: ...
def ns(l: Nat) -> Nat: ...
def qr(l: Nat, q: Nat) -> Real:
    return rc(lk(l))+hr(lk(l))*gx(q,0)
def qz(l: Nat, q: Nat) -> Real:
    return zc(lk(l))+hz(lk(l))*gx(q,1)
def bf(b: Nat, r: Real, z: Real) -> Real:
    return (r/bp(b,1))**bn(b,0)/sqrt(1+((r-bp(b,3))**2+(z-bp(b,0))**2)/bp(b,1)**2)**bn(b,1)
@table(nL(), 16, nB())
def bv(l: Nat, q: Nat, b: Nat) -> Real:
    return bf(b,qr(l,q),qz(l,q))+bp(b,2)*bf(b,qr(l,q),-qz(l,q))
@table(nL(), 16, nA(), 2)
def wv(l: Nat, q: Nat, j: Nat, i: Nat) -> Real:
    return (real(1) if i == 0 else qz(l,q)-ac(j))/sqrt(qr(l,q)**2+(qz(l,q)-ac(j))**2+aa(j)**2)
@table(nL(), 9+nE()+nO(), 16)
def fv(l: Nat, f: Nat, q: Nat) -> Real:
    return sum(atF(f,j,wv(l,q,j,0),qr(l,q)*wv(l,q,j,0),wv(l,q,j,1)) for j in range(nA())) if f < 8 else sum(bw(f-8,b)*bv(l,q,b) for b in range(nB()))
@table(nL(), 9+nE()+nO(), 10)
def fit(l: Nat, f: Nat, c: Nat) -> Real:
    return sum(gw(c,q)*fv(l,f,q) for q in range(16))
@table(tF()+1, 9+nE()+nO(), 11)
def fm(k: Nat, f: Nat, c: Nat) -> Real:
    return fit(li(k),f,c) if c < 10 else er(li(k),f) if f < 8 else real(0)
def flo(k: Nat, f: Nat) -> Real:
    return fm(k,f,0)-rad3(fm(k,f,0),fm(k,f,1),fm(k,f,2),fm(k,f,3),fm(k,f,4),fm(k,f,5),fm(k,f,6),fm(k,f,7),fm(k,f,8),fm(k,f,9),fm(k,f,10))
def fhi(k: Nat, f: Nat) -> Real:
    return fm(k,f,0)+rad3(fm(k,f,0),fm(k,f,1),fm(k,f,2),fm(k,f,3),fm(k,f,4),fm(k,f,5),fm(k,f,6),fm(k,f,7),fm(k,f,8),fm(k,f,9),fm(k,f,10))
def fmg(k: Nat, f: Nat) -> Real:
    return mag3(fm(k,f,0),fm(k,f,1),fm(k,f,2),fm(k,f,3),fm(k,f,4),fm(k,f,5),fm(k,f,6),fm(k,f,7),fm(k,f,8),fm(k,f,9),fm(k,f,10))
def gap(k: Nat, f: Nat, x: Real, y: Real, u: Real, a0: Real, a1: Real, a2: Real, a3: Real, a4: Real, a5: Real, a6: Real, a7: Real, a8: Real, a9: Real, a10: Real) -> Real:
    @table(11)
    def T(c: Nat) -> Real:
        return res3(c,x,y,u,u,fm(k,f,0),fm(k,f,1),fm(k,f,2),fm(k,f,3),fm(k,f,4),fm(k,f,5),fm(k,f,6),fm(k,f,7),fm(k,f,8),fm(k,f,9),0)
    @table(11)
    def D(c: Nat) -> Real:
        return sub3(c,a0,a1,a2,a3,a4,a5,a6,a7,a8,a9,a10,T(0),T(1),T(2),T(3),T(4),T(5),T(6),T(7),T(8),T(9),T(10))
    return fm(k,f,10)-mag3(D(0),D(1),D(2),D(3),D(4),D(5),D(6),D(7),D(8),D(9),D(10))
def sub(k: Nat, x: Real, y: Real, u: Real, r: Real, z: Real, h: Real, g: Real) -> Real:
    @table(nA(), 11)
    def T0(j: Nat, c: Nat) -> Real:
        return dsq3(c,r,z-ac(j),h,g,aa(j)**2)
    @table(nA())
    def T1(j: Nat) -> Real:
        return 1/T0(j,0)
    @table(nA())
    def T2(j: Nat) -> Real:
        return 1/sqrt(T0(j,0))
    @table(nA(), 11)
    def T3(j: Nat, c: Nat) -> Real:
        return aff3(c,T1(j),-1,T0(j,0),T0(j,1),T0(j,2),T0(j,3),T0(j,4),T0(j,5),T0(j,6),T0(j,7),T0(j,8),T0(j,9),T0(j,10))
    @table(nA(), 11)
    def T4(j: Nat, c: Nat) -> Real:
        return mul3(c,T3(j,0),T3(j,1),T3(j,2),T3(j,3),T3(j,4),T3(j,5),T3(j,6),T3(j,7),T3(j,8),T3(j,9),T3(j,10),T3(j,0),T3(j,1),T3(j,2),T3(j,3),T3(j,4),T3(j,5),T3(j,6),T3(j,7),T3(j,8),T3(j,9),T3(j,10))
    @table(nA(), 11)
    def T5(j: Nat, c: Nat) -> Real:
        return aff3(c,-0.3125,0.375,T3(j,0),T3(j,1),T3(j,2),T3(j,3),T3(j,4),T3(j,5),T3(j,6),T3(j,7),T3(j,8),T3(j,9),T3(j,10))
    @table(nA(), 11)
    def T6(j: Nat, c: Nat) -> Real:
        return mul3(c,T4(j,0),T4(j,1),T4(j,2),T4(j,3),T4(j,4),T4(j,5),T4(j,6),T4(j,7),T4(j,8),T4(j,9),T4(j,10),T5(j,0),T5(j,1),T5(j,2),T5(j,3),T5(j,4),T5(j,5),T5(j,6),T5(j,7),T5(j,8),T5(j,9),T5(j,10))
    @table(nA(), 11)
    def T7(j: Nat, c: Nat) -> Real:
        return lin3(c,1,-0.5,T6(j,0),T6(j,1),T6(j,2),T6(j,3),T6(j,4),T6(j,5),T6(j,6),T6(j,7),T6(j,8),T6(j,9),T6(j,10),T3(j,0),T3(j,1),T3(j,2),T3(j,3),T3(j,4),T3(j,5),T3(j,6),T3(j,7),T3(j,8),T3(j,9),T3(j,10))
    @table(nA(), 11)
    def T8(j: Nat, c: Nat) -> Real:
        return aff3(c,T2(j),T2(j),T7(j,0),T7(j,1),T7(j,2),T7(j,3),T7(j,4),T7(j,5),T7(j,6),T7(j,7),T7(j,8),T7(j,9),T7(j,10))
    @table(nA())
    def T9(j: Nat) -> Real:
        return rerr(T0(j,0),mag3(T3(j,0),T3(j,1),T3(j,2),T3(j,3),T3(j,4),T3(j,5),T3(j,6),T3(j,7),T3(j,8),T3(j,9),T3(j,10)),aa(j)**2)
    @table(nA(), 11)
    def T10(j: Nat, c: Nat) -> Real:
        return wid3(c,T9(j),T8(j,0),T8(j,1),T8(j,2),T8(j,3),T8(j,4),T8(j,5),T8(j,6),T8(j,7),T8(j,8),T8(j,9),T8(j,10))
    @table(nA(), 11)
    def T11(j: Nat, c: Nat) -> Real:
        return var3(c,r,h,0)
    @table(nA(), 11)
    def T12(j: Nat, c: Nat) -> Real:
        return mul3(c,T11(j,0),T11(j,1),T11(j,2),T11(j,3),T11(j,4),T11(j,5),T11(j,6),T11(j,7),T11(j,8),T11(j,9),T11(j,10),T10(j,0),T10(j,1),T10(j,2),T10(j,3),T10(j,4),T10(j,5),T10(j,6),T10(j,7),T10(j,8),T10(j,9),T10(j,10))
    @table(nA(), 11)
    def T13(j: Nat, c: Nat) -> Real:
        return var3(c,z-ac(j),0,g)
    @table(nA(), 11)
    def T14(j: Nat, c: Nat) -> Real:
        return mul3(c,T13(j,0),T13(j,1),T13(j,2),T13(j,3),T13(j,4),T13(j,5),T13(j,6),T13(j,7),T13(j,8),T13(j,9),T13(j,10),T10(j,0),T10(j,1),T10(j,2),T10(j,3),T10(j,4),T10(j,5),T10(j,6),T10(j,7),T10(j,8),T10(j,9),T10(j,10))
    @table(nA(), 11)
    def T15(j: Nat, c: Nat) -> Real:
        return lin3(c,co(j,2),co(j,3),T14(j,0),T14(j,1),T14(j,2),T14(j,3),T14(j,4),T14(j,5),T14(j,6),T14(j,7),T14(j,8),T14(j,9),T14(j,10),T10(j,0),T10(j,1),T10(j,2),T10(j,3),T10(j,4),T10(j,5),T10(j,6),T10(j,7),T10(j,8),T10(j,9),T10(j,10))
    @table(nA(), 11)
    def T16(j: Nat, c: Nat) -> Real:
        return mul3(c,T10(j,0),T10(j,1),T10(j,2),T10(j,3),T10(j,4),T10(j,5),T10(j,6),T10(j,7),T10(j,8),T10(j,9),T10(j,10),T12(j,0),T12(j,1),T12(j,2),T12(j,3),T12(j,4),T12(j,5),T12(j,6),T12(j,7),T12(j,8),T12(j,9),T12(j,10))
    @table(nA(), 11)
    def T17(j: Nat, c: Nat) -> Real:
        return mul3(c,T10(j,0),T10(j,1),T10(j,2),T10(j,3),T10(j,4),T10(j,5),T10(j,6),T10(j,7),T10(j,8),T10(j,9),T10(j,10),T14(j,0),T14(j,1),T14(j,2),T14(j,3),T14(j,4),T14(j,5),T14(j,6),T14(j,7),T14(j,8),T14(j,9),T14(j,10))
    @table(nA(), 11)
    def T18(j: Nat, c: Nat) -> Real:
        return mul3(c,T10(j,0),T10(j,1),T10(j,2),T10(j,3),T10(j,4),T10(j,5),T10(j,6),T10(j,7),T10(j,8),T10(j,9),T10(j,10),T10(j,0),T10(j,1),T10(j,2),T10(j,3),T10(j,4),T10(j,5),T10(j,6),T10(j,7),T10(j,8),T10(j,9),T10(j,10))
    @table(nA(), 11)
    def T19(j: Nat, c: Nat) -> Real:
        return mul3(c,T14(j,0),T14(j,1),T14(j,2),T14(j,3),T14(j,4),T14(j,5),T14(j,6),T14(j,7),T14(j,8),T14(j,9),T14(j,10),T14(j,0),T14(j,1),T14(j,2),T14(j,3),T14(j,4),T14(j,5),T14(j,6),T14(j,7),T14(j,8),T14(j,9),T14(j,10))
    @table(nA())
    def T20(j: Nat) -> Real:
        return cl(j,0)-cl(j,2)
    @table(nA())
    def T21(j: Nat) -> Real:
        return aa(j)**2
    @table(nA())
    def T22(j: Nat) -> Real:
        return -15*T21(j)
    @table(nA())
    def T23(j: Nat) -> Real:
        return cl(j,0)*T21(j)
    @table(nA(), 11)
    def T24(j: Nat, c: Nat) -> Real:
        return lin3(c,T23(j),T20(j),T18(j,0),T18(j,1),T18(j,2),T18(j,3),T18(j,4),T18(j,5),T18(j,6),T18(j,7),T18(j,8),T18(j,9),T18(j,10),T19(j,0),T19(j,1),T19(j,2),T19(j,3),T19(j,4),T19(j,5),T19(j,6),T19(j,7),T19(j,8),T19(j,9),T19(j,10))
    @table(nA(), 11)
    def T25(j: Nat, c: Nat) -> Real:
        return lin3(c,1,-cl(j,3),T24(j,0),T24(j,1),T24(j,2),T24(j,3),T24(j,4),T24(j,5),T24(j,6),T24(j,7),T24(j,8),T24(j,9),T24(j,10),T17(j,0),T17(j,1),T17(j,2),T17(j,3),T17(j,4),T17(j,5),T17(j,6),T17(j,7),T17(j,8),T17(j,9),T17(j,10))
    @table(nA())
    def T26(j: Nat) -> Real:
        return T21(j)*3*(T20(j)-cl(j,1))
    @table(nA(), 11)
    def T27(j: Nat, c: Nat) -> Real:
        return aff3(c,T22(j),T26(j),T25(j,0),T25(j,1),T25(j,2),T25(j,3),T25(j,4),T25(j,5),T25(j,6),T25(j,7),T25(j,8),T25(j,9),T25(j,10))
    @table(nA(), 11)
    def T28(j: Nat, c: Nat) -> Real:
        return aff3(c,co(j,1),0,T10(j,0),T10(j,1),T10(j,2),T10(j,3),T10(j,4),T10(j,5),T10(j,6),T10(j,7),T10(j,8),T10(j,9),T10(j,10))
    @table(nA(), 11)
    def T29(j: Nat, c: Nat) -> Real:
        return aff3(c,co(j,0),0,T12(j,0),T12(j,1),T12(j,2),T12(j,3),T12(j,4),T12(j,5),T12(j,6),T12(j,7),T12(j,8),T12(j,9),T12(j,10))
    @table(nA(), 11)
    def T30(j: Nat, c: Nat) -> Real:
        return aff3(c,co(j,0),0,T10(j,0),T10(j,1),T10(j,2),T10(j,3),T10(j,4),T10(j,5),T10(j,6),T10(j,7),T10(j,8),T10(j,9),T10(j,10))
    @table(nA(), 11)
    def T31(j: Nat, c: Nat) -> Real:
        return mul3(c,T16(j,0),T16(j,1),T16(j,2),T16(j,3),T16(j,4),T16(j,5),T16(j,6),T16(j,7),T16(j,8),T16(j,9),T16(j,10),T12(j,0),T12(j,1),T12(j,2),T12(j,3),T12(j,4),T12(j,5),T12(j,6),T12(j,7),T12(j,8),T12(j,9),T12(j,10))
    @table(nA(), 11)
    def T32(j: Nat, c: Nat) -> Real:
        return sub3(c,T10(j,0),T10(j,1),T10(j,2),T10(j,3),T10(j,4),T10(j,5),T10(j,6),T10(j,7),T10(j,8),T10(j,9),T10(j,10),T31(j,0),T31(j,1),T31(j,2),T31(j,3),T31(j,4),T31(j,5),T31(j,6),T31(j,7),T31(j,8),T31(j,9),T31(j,10))
    @table(nA(), 11)
    def T33(j: Nat, c: Nat) -> Real:
        return aff3(c,co(j,0),0,T32(j,0),T32(j,1),T32(j,2),T32(j,3),T32(j,4),T32(j,5),T32(j,6),T32(j,7),T32(j,8),T32(j,9),T32(j,10))
    @table(nA())
    def T34(j: Nat) -> Real:
        return -(co(j,0)+co(j,2))/2
    @table(nA())
    def T35(j: Nat) -> Real:
        return -co(j,3)/2
    @table(nA(), 11)
    def T36(j: Nat, c: Nat) -> Real:
        return lin3(c,T34(j),T35(j),T14(j,0),T14(j,1),T14(j,2),T14(j,3),T14(j,4),T14(j,5),T14(j,6),T14(j,7),T14(j,8),T14(j,9),T14(j,10),T10(j,0),T10(j,1),T10(j,2),T10(j,3),T10(j,4),T10(j,5),T10(j,6),T10(j,7),T10(j,8),T10(j,9),T10(j,10))
    @table(nA(), 11)
    def T37(j: Nat, c: Nat) -> Real:
        return mul3(c,T16(j,0),T16(j,1),T16(j,2),T16(j,3),T16(j,4),T16(j,5),T16(j,6),T16(j,7),T16(j,8),T16(j,9),T16(j,10),T36(j,0),T36(j,1),T36(j,2),T36(j,3),T36(j,4),T36(j,5),T36(j,6),T36(j,7),T36(j,8),T36(j,9),T36(j,10))
    @table(nA(), 11)
    def T38(j: Nat, c: Nat) -> Real:
        return mul3(c,T15(j,0),T15(j,1),T15(j,2),T15(j,3),T15(j,4),T15(j,5),T15(j,6),T15(j,7),T15(j,8),T15(j,9),T15(j,10),T17(j,0),T17(j,1),T17(j,2),T17(j,3),T17(j,4),T17(j,5),T17(j,6),T17(j,7),T17(j,8),T17(j,9),T17(j,10))
    @table(nA(), 11)
    def T39(j: Nat, c: Nat) -> Real:
        return lin3(c,co(j,2),-1,T10(j,0),T10(j,1),T10(j,2),T10(j,3),T10(j,4),T10(j,5),T10(j,6),T10(j,7),T10(j,8),T10(j,9),T10(j,10),T38(j,0),T38(j,1),T38(j,2),T38(j,3),T38(j,4),T38(j,5),T38(j,6),T38(j,7),T38(j,8),T38(j,9),T38(j,10))
    @table(nA(), 11)
    def T40(j: Nat, c: Nat) -> Real:
        return mul3(c,T18(j,0),T18(j,1),T18(j,2),T18(j,3),T18(j,4),T18(j,5),T18(j,6),T18(j,7),T18(j,8),T18(j,9),T18(j,10),T10(j,0),T10(j,1),T10(j,2),T10(j,3),T10(j,4),T10(j,5),T10(j,6),T10(j,7),T10(j,8),T10(j,9),T10(j,10))
    @table(nA())
    def T41(j: Nat) -> Real:
        return -6*T20(j)
    @table(nA())
    def T42(j: Nat) -> Real:
        return 2*T20(j)
    @table(nA(), 11)
    def T43(j: Nat, c: Nat) -> Real:
        return aff3(c,T41(j),T42(j),T19(j,0),T19(j,1),T19(j,2),T19(j,3),T19(j,4),T19(j,5),T19(j,6),T19(j,7),T19(j,8),T19(j,9),T19(j,10))
    @table(nA(), 11)
    def T44(j: Nat, c: Nat) -> Real:
        return mul3(c,T18(j,0),T18(j,1),T18(j,2),T18(j,3),T18(j,4),T18(j,5),T18(j,6),T18(j,7),T18(j,8),T18(j,9),T18(j,10),T27(j,0),T27(j,1),T27(j,2),T27(j,3),T27(j,4),T27(j,5),T27(j,6),T27(j,7),T27(j,8),T27(j,9),T27(j,10))
    @table(nA(), 11)
    def T45(j: Nat, c: Nat) -> Real:
        return add3(c,T43(j,0),T43(j,1),T43(j,2),T43(j,3),T43(j,4),T43(j,5),T43(j,6),T43(j,7),T43(j,8),T43(j,9),T43(j,10),T44(j,0),T44(j,1),T44(j,2),T44(j,3),T44(j,4),T44(j,5),T44(j,6),T44(j,7),T44(j,8),T44(j,9),T44(j,10))
    @table(nA(), 11)
    def T46(j: Nat, c: Nat) -> Real:
        return mul3(c,T40(j,0),T40(j,1),T40(j,2),T40(j,3),T40(j,4),T40(j,5),T40(j,6),T40(j,7),T40(j,8),T40(j,9),T40(j,10),T45(j,0),T45(j,1),T45(j,2),T45(j,3),T45(j,4),T45(j,5),T45(j,6),T45(j,7),T45(j,8),T45(j,9),T45(j,10))
    @table(8, 11)
    def S(f: Nat, c: Nat) -> Real:
        return sum(T28(j,c) if f == 0 else T29(j,c) if f == 1 else T15(j,c) if f == 2 else T30(j,c) if f == 3 else T33(j,c) if f == 4 else T37(j,c) if f == 5 else T39(j,c) if f == 6 else T46(j,c) for j in range(nA()))
    return real(sum(0 if 0 < gap(k,f,x,y,u,S(f,0),S(f,1),S(f,2),S(f,3),S(f,4),S(f,5),S(f,6),S(f,7),S(f,8),S(f,9),S(f,10)) else 1 for f in range(8)))
def sub1(k: Nat, x: Real, y: Real, u: Real) -> Real:
    return sub(k,x,y,u,rc(k)+hr(k)*x,zc(k)+hz(k)*y,hr(k)*u,hz(k)*u)
om = 0.00000002
def exa(j: Nat, f: Nat, c1: Nat) -> Real:
    @table(2)
    def T0(c: Nat) -> Real:
        return var0(c,om)
    @table(2)
    def T1(c: Nat) -> Real:
        return var0(c,1)
    @table(2)
    def T2(c: Nat) -> Real:
        return var0(c,1)
    @table(2)
    def T3(c: Nat) -> Real:
        return lin0(c,co(j,2),co(j,3),T2(0),T2(1),T0(0),T0(1))
    @table(2)
    def T4(c: Nat) -> Real:
        return mul0(c,T0(0),T0(1),T1(0),T1(1))
    @table(2)
    def T5(c: Nat) -> Real:
        return mul0(c,T0(0),T0(1),T2(0),T2(1))
    @table(2)
    def T6(c: Nat) -> Real:
        return mul0(c,T0(0),T0(1),T0(0),T0(1))
    @table(2)
    def T7(c: Nat) -> Real:
        return mul0(c,T2(0),T2(1),T2(0),T2(1))
    T8 = cl(j,0)-cl(j,2)
    T9 = aa(j)**2
    T10 = -15*T9
    T11 = cl(j,0)*T9
    @table(2)
    def T12(c: Nat) -> Real:
        return lin0(c,T11,T8,T6(0),T6(1),T7(0),T7(1))
    @table(2)
    def T13(c: Nat) -> Real:
        return lin0(c,1,-cl(j,3),T12(0),T12(1),T5(0),T5(1))
    T14 = T9*3*(T8-cl(j,1))
    @table(2)
    def T15(c: Nat) -> Real:
        return aff0(c,T10,T14,T13(0),T13(1))
    @table(2)
    def T16(c: Nat) -> Real:
        return aff0(c,co(j,1),0,T0(0),T0(1))
    @table(2)
    def T17(c: Nat) -> Real:
        return aff0(c,co(j,0),0,T1(0),T1(1))
    @table(2)
    def T18(c: Nat) -> Real:
        return aff0(c,co(j,0),0,T0(0),T0(1))
    @table(2)
    def T19(c: Nat) -> Real:
        return mul0(c,T4(0),T4(1),T1(0),T1(1))
    @table(2)
    def T20(c: Nat) -> Real:
        return sub0(c,T0(0),T0(1),T19(0),T19(1))
    @table(2)
    def T21(c: Nat) -> Real:
        return aff0(c,co(j,0),0,T20(0),T20(1))
    T22 = -(co(j,0)+co(j,2))/2
    T23 = -co(j,3)/2
    @table(2)
    def T24(c: Nat) -> Real:
        return lin0(c,T22,T23,T2(0),T2(1),T0(0),T0(1))
    @table(2)
    def T25(c: Nat) -> Real:
        return mul0(c,T4(0),T4(1),T24(0),T24(1))
    @table(2)
    def T26(c: Nat) -> Real:
        return mul0(c,T3(0),T3(1),T5(0),T5(1))
    @table(2)
    def T27(c: Nat) -> Real:
        return lin0(c,co(j,2),-1,T0(0),T0(1),T26(0),T26(1))
    @table(2)
    def T28(c: Nat) -> Real:
        return mul0(c,T6(0),T6(1),T0(0),T0(1))
    T29 = -6*T8
    T30 = 2*T8
    @table(2)
    def T31(c: Nat) -> Real:
        return aff0(c,T29,T30,T7(0),T7(1))
    @table(2)
    def T32(c: Nat) -> Real:
        return mul0(c,T6(0),T6(1),T15(0),T15(1))
    @table(2)
    def T33(c: Nat) -> Real:
        return add0(c,T31(0),T31(1),T32(0),T32(1))
    @table(2)
    def T34(c: Nat) -> Real:
        return mul0(c,T28(0),T28(1),T33(0),T33(1))
    return T16(c1) if f == 0 else T17(c1) if f == 1 else T3(c1) if f == 2 else T18(c1) if f == 3 else T21(c1) if f == 4 else T25(c1) if f == 5 else T27(c1) if f == 6 else T34(c1)
def exb(f: Nat) -> Real:
    return sum(abs(exa(j,f,0))+exa(j,f,1) for j in range(nA()))
def fsq(k: Nat, f: Nat, c: Nat) -> Real:
    return mul3(c,fm(k,f,0),fm(k,f,1),fm(k,f,2),fm(k,f,3),fm(k,f,4),fm(k,f,5),fm(k,f,6),fm(k,f,7),fm(k,f,8),fm(k,f,9),fm(k,f,10),fm(k,f,0),fm(k,f,1),fm(k,f,2),fm(k,f,3),fm(k,f,4),fm(k,f,5),fm(k,f,6),fm(k,f,7),fm(k,f,8),fm(k,f,9),fm(k,f,10))
@table(tF()+1, 11)
def fw(k: Nat, c1: Nat) -> Real:
    @table(11)
    def T0(c: Nat) -> Real:
        return fm(k,8,c)
    @table(11)
    def T1(c: Nat) -> Real:
        return sum(fsq(k,9+f,c) for f in range(nE()+nO()))
    @table(11)
    def T2(c: Nat) -> Real:
        return lin3(c,9,-0.5,T0(0),T0(1),T0(2),T0(3),T0(4),T0(5),T0(6),T0(7),T0(8),T0(9),T0(10),T1(0),T1(1),T1(2),T1(3),T1(4),T1(5),T1(6),T1(7),T1(8),T1(9),T1(10))
    return T2(c1)
def fx(k: Nat) -> Real:
    @table(11)
    def T0(c: Nat) -> Real:
        return fm(k,8,c)
    @table(11)
    def T1(c: Nat) -> Real:
        return sum(aff3(c,fi(9+f),0,fm(k,9+f,0),fm(k,9+f,1),fm(k,9+f,2),fm(k,9+f,3),fm(k,9+f,4),fm(k,9+f,5),fm(k,9+f,6),fm(k,9+f,7),fm(k,9+f,8),fm(k,9+f,9),fm(k,9+f,10)) for f in range(nE()))
    @table(11)
    def T2(c: Nat) -> Real:
        return add3(c,T0(0),T0(1),T0(2),T0(3),T0(4),T0(5),T0(6),T0(7),T0(8),T0(9),T0(10),T1(0),T1(1),T1(2),T1(3),T1(4),T1(5),T1(6),T1(7),T1(8),T1(9),T1(10))
    return T2(0)+rad3(T2(0),T2(1),T2(2),T2(3),T2(4),T2(5),T2(6),T2(7),T2(8),T2(9),T2(10))
def plo(k: Nat, f: Nat) -> Real:
    return (mu()+bc()+flo(k,0))/2-0.000012+flo(k,f)
assert 0 < nA() and ac(0) == 0 and cdet != 0 and all(0 < aa(j) and abs(ac(j)) < 10 for j in range(nA())) and 0.05 < mu() and mu() < 1 and bc() < 0.001
assert exb(0) < bc() and exb(1) < 1000 and exb(2) < 1000 and exb(3) < 0.001 and exb(4) < 0.001 and exb(5) < 0.001 and exb(6) < 0.001 and exb(7)/4+0.000101+lam() < 9*fi(8)-sum(fi(9+f)**2 for f in range(nE()+nO()))/2 and 2*fi(8)+sum(fi(9+f)**2 for f in range(nE())) < 0 and all(fi(9+nE()+f) == 0 for f in range(nO()))
assert all(rt(k) != 0 or 2 <= kd(k) or (0 < bc()+flo(k,0) and fmg(k,1) < 1000 and fmg(k,2) < 1000 and 0 < plo(k,3) and 0 < plo(k,4) and fmg(k,5)**2 < plo(k,4)*plo(k,6) and fx(k)+fi(8) < 0) for k in range(nN()))
assert all(rt(k) != 0 or 2 <= kd(k) or (0 < ns(li(k)) and all(sub1(k,(2*real(a)+1)/ns(li(k))-1,(2*real(b)+1)/ns(li(k))-1,1/ns(li(k))) == 0 for a in range(ns(li(k))) for b in range(ns(li(k))))) for k in range(nN()))
@table(nN(), 4)
def tr(k: Nat, i: Nat) -> Real:
    return (rc(k)-rc(sr(k)))/hr(sr(k)) if i == 0 else (zc(k)-zc(sr(k)))/hz(sr(k)) if i == 1 else hr(k)/hr(sr(k)) if i == 2 else hz(k)/hz(sr(k))
def rs(k: Nat, f: Nat, c: Nat) -> Real:
    s = sr(k)
    return res3(c,tr(k,0),tr(k,1),tr(k,2),tr(k,3),fm(s,f,0),fm(s,f,1),fm(s,f,2),fm(s,f,3),fm(s,f,4),fm(s,f,5),fm(s,f,6),fm(s,f,7),fm(s,f,8),fm(s,f,9),fm(s,f,10))
def rw(k: Nat, c: Nat) -> Real:
    return res3(c,tr(k,0),tr(k,1),tr(k,2),tr(k,3),fw(sr(k),0),fw(sr(k),1),fw(sr(k),2),fw(sr(k),3),fw(sr(k),4),fw(sr(k),5),fw(sr(k),6),fw(sr(k),7),fw(sr(k),8),fw(sr(k),9),fw(sr(k),10))
# Part 5: the pair inequality, by branch and bound.
def fg(g: Nat) -> Nat:
    return g if g < 3 else g+5
def eco(c: Nat, a0: Real, a1: Real, a2: Real, a3: Real, a4: Real, a5: Real, a6: Real, a7: Real, a8: Real, a9: Real, a10: Real) -> Real:
    return a0 if c == 0 else a1+0.75*a6+0.5*a8 if c == 1 else a2+0.75*a9+0.5*a7 if c == 2 else a3 if c == 3 else a4 if c == 4 else a5 if c == 5 else (abs(a6)+abs(a9))/4+(abs(a7)+abs(a8))/2+a10
def pj(d: Nat, c: Nat, i: Nat) -> Real: ...
@table(tP()+1, 4+nE()+nO(), 11)
def p1(k: Nat, g: Nat, c: Nat) -> Real:
    return rs(k,fg(g),c)
def p0(k: Nat, g: Nat, c: Nat) -> Real:
    return eco(c,p1(k,g,0),p1(k,g,1),p1(k,g,2),p1(k,g,3),p1(k,g,4),p1(k,g,5),p1(k,g,6),p1(k,g,7),p1(k,g,8),p1(k,g,9),p1(k,g,10))
@table(tP()+1, 4+nE()+nO(), 6)
def pf(k: Nat, g: Nat, c: Nat) -> Real:
    return sum(pj(kd(k)-2,c,i)*pf(lc(k),g,i)+pj(kd(k)-2,c,i+6)*pf(uc(k),g,i) for i in range(6)) if hs(k) == 0 and 2 <= kd(k) and lc(k) < k and uc(k) < k else p0(k,g,c)
def dev(k: Nat, l: Nat, g: Nat) -> Real:
    return sum(abs(pf(l,g,c)-res3(c,(rc(l)-rc(k))/hr(k),(zc(l)-zc(k))/hz(k),hr(l)/hr(k),hz(l)/hz(k),pf(k,g,0),pf(k,g,1),pf(k,g,2),pf(k,g,3),pf(k,g,4),pf(k,g,5),0,0,0,0,0)) for c in range(6))
@table(tP()+1, 4+nE()+nO())
def pe(k: Nat, g: Nat) -> Real:
    return max(pe(lc(k),g)+dev(k,lc(k),g), pe(uc(k),g)+dev(k,uc(k),g)) if hs(k) == 0 and 2 <= kd(k) and lc(k) < k and uc(k) < k else p0(k,g,6)
@table(tP()+1, 4+nE()+nO(), 7)
def pq(k: Nat, g: Nat, c: Nat) -> Real:
    return pf(k,g,c) if c < 6 else pe(k,g)
def n1(k: Nat, g: Nat) -> Real:
    return abs(pf(k,g,1))+abs(pf(k,g,2))
def n2(k: Nat, g: Nat) -> Real:
    return abs(pf(k,g,3))+abs(pf(k,g,4))+abs(pf(k,g,5))
@table(tP()+1, 4+nE()+nO(), 5)
def pn(k: Nat, g: Nat, c: Nat) -> Real:
    return n1(k,g) if c == 0 else n2(k,g) if c == 1 else n1(k,g)+n2(k,g) if c == 2 else abs(pf(k,g,0))+n1(k,g)+n2(k,g) if c == 3 else abs(pf(k,g,0))+n1(k,g)+n2(k,g)+pe(k,g)
def prd(k: Nat, g: Nat) -> Real:
    return n1(k,g)+n2(k,g)+pe(k,g)
def qerr(a0: Real, a1: Real, a2: Real, b0: Real, b1: Real, b2: Real, ae: Real, be: Real) -> Real:
    return ae*(b0+b1+b2+be)+(a0+a1+a2)*be+a1*b2+a2*(b1+b2)
def lb1(b: Real, a: Real) -> Real:
    return min(a-abs(b),-abs(b)/2)
def ko(i: Nat, j: Nat, g: Nat, c: Nat) -> Real:
    return pq(i,g,0)*pq(j,g,0) if c == 0 else pq(i,g,1)*pq(j,g,0) if c == 1 else pq(i,g,2)*pq(j,g,0) if c == 2 else pq(i,g,0)*pq(j,g,1) if c == 3 else pq(i,g,0)*pq(j,g,2) if c == 4 else pq(i,g,3)*pq(j,g,0) if c == 5 else pq(i,g,4)*pq(j,g,0) if c == 6 else pq(i,g,1)*pq(j,g,1) if c == 7 else pq(i,g,1)*pq(j,g,2) if c == 8 else pq(i,g,5)*pq(j,g,0) if c == 9 else pq(i,g,2)*pq(j,g,1) if c == 10 else pq(i,g,2)*pq(j,g,2) if c == 11 else pq(i,g,0)*pq(j,g,3) if c == 12 else pq(i,g,0)*pq(j,g,4) if c == 13 else pq(i,g,0)*pq(j,g,5) if c == 14 else pq(i,g,6)*pn(j,g,4)+pn(i,g,3)*pq(j,g,6)+pn(i,g,0)*pn(j,g,1)+pn(i,g,1)*pn(j,g,2)
def ks(i: Nat, j: Nat, o: Nat, n: Nat, c: Nat) -> Real:
    return sum(ko(i,j,o+f,c) for f in range(n))
def nk(i: Nat, j: Nat, e: Real, h: Real) -> Real:
    @table(16)
    def KA(c: Nat) -> Real:
        return ks(i,j,4,nE(),c)
    @table(16)
    def KB(c: Nat) -> Real:
        return ks(i,j,4+nE(),nO(),c)
    @table(3)
    def T0(c: Nat) -> Real:
        return (e) if c == 0 else (h) if c == 1 else real(0)
    @table(12)
    def T1(c: Nat) -> Real:
        return pq(i,3,0)+pq(j,3,0) if c == 0 else pq(i,3,1) if c == 1 else pq(i,3,2) if c == 2 else pq(j,3,1) if c == 3 else pq(j,3,2) if c == 4 else pq(i,3,3) if c == 5 else pq(i,3,4) if c == 6 else pq(i,3,5) if c == 7 else pq(j,3,3) if c == 8 else pq(j,3,4) if c == 9 else pq(j,3,5) if c == 10 else pq(i,3,6)+pq(j,3,6)
    @table(16)
    def T2(c: Nat) -> Real:
        return T1(0)+KA(0) if c == 0 else T1(1)+KA(1) if c == 1 else T1(2)+KA(2) if c == 2 else T1(3)+KA(3) if c == 3 else T1(4)+KA(4) if c == 4 else T1(5)+KA(5) if c == 5 else T1(6)+KA(6) if c == 6 else KA(7) if c == 7 else KA(8) if c == 8 else T1(7)+KA(9) if c == 9 else KA(10) if c == 10 else KA(11) if c == 11 else T1(8)+KA(12) if c == 12 else T1(9)+KA(13) if c == 13 else T1(10)+KA(14) if c == 14 else T1(11)+KA(15)
    @table(3)
    def T3(c: Nat) -> Real:
        return (-1)*T0(0)+(1) if c == 0 else (-1)*T0(1) if c == 1 else abs((-1))*T0(2)
    @table(21)
    def T4(c: Nat) -> Real:
        return T3(0)*KB(0) if c == 0 else T3(0)*KB(1) if c == 1 else T3(0)*KB(2) if c == 2 else T3(0)*KB(3) if c == 3 else T3(0)*KB(4) if c == 4 else T3(1)*KB(0) if c == 5 else T3(0)*KB(5) if c == 6 else T3(0)*KB(6) if c == 7 else T3(0)*KB(7) if c == 8 else T3(0)*KB(8) if c == 9 else T3(1)*KB(1) if c == 10 else T3(0)*KB(9) if c == 11 else T3(0)*KB(10) if c == 12 else T3(0)*KB(11) if c == 13 else T3(1)*KB(2) if c == 14 else T3(0)*KB(12) if c == 15 else T3(0)*KB(13) if c == 16 else T3(1)*KB(3) if c == 17 else T3(0)*KB(14) if c == 18 else T3(1)*KB(4) if c == 19 else (qerr((abs(T3(0))),(abs(T3(1))),(0),(abs(KB(0))),(abs(KB(1))+abs(KB(2))+abs(KB(3))+abs(KB(4))),(abs(KB(5))+abs(KB(6))+abs(KB(7))+abs(KB(8))+abs(KB(9))+abs(KB(10))+abs(KB(11))+abs(KB(12))+abs(KB(13))+abs(KB(14))),T3(2),KB(15)))
    @table(21)
    def T5(c: Nat) -> Real:
        return T2(0)+T4(0) if c == 0 else T2(1)+T4(1) if c == 1 else T2(2)+T4(2) if c == 2 else T2(3)+T4(3) if c == 3 else T2(4)+T4(4) if c == 4 else T4(5) if c == 5 else T2(5)+T4(6) if c == 6 else T2(6)+T4(7) if c == 7 else T2(7)+T4(8) if c == 8 else T2(8)+T4(9) if c == 9 else T4(10) if c == 10 else T2(9)+T4(11) if c == 11 else T2(10)+T4(12) if c == 12 else T2(11)+T4(13) if c == 13 else T4(14) if c == 14 else T2(12)+T4(15) if c == 15 else T2(13)+T4(16) if c == 16 else T4(17) if c == 17 else T2(14)+T4(18) if c == 18 else T4(19) if c == 19 else T2(15)+T4(20)
    return T5(0)+(abs(T5(1))+abs(T5(2))+abs(T5(3))+abs(T5(4))+abs(T5(5))+abs(T5(6))+abs(T5(7))+abs(T5(8))+abs(T5(9))+abs(T5(10))+abs(T5(11))+abs(T5(12))+abs(T5(13))+abs(T5(14))+abs(T5(15))+abs(T5(16))+abs(T5(17))+abs(T5(18))+abs(T5(19)))+T5(20)
def pv(i: Nat, j: Nat, e: Real, h: Real) -> Real:
    @table(16)
    def KA(c: Nat) -> Real:
        return ks(i,j,4,nE(),c)
    @table(16)
    def KB(c: Nat) -> Real:
        return ks(i,j,4+nE(),nO(),c)
    @table(3)
    def T0(c: Nat) -> Real:
        return (e) if c == 0 else (h) if c == 1 else real(0)
    @table(12)
    def T1(c: Nat) -> Real:
        return pq(i,3,0)+pq(j,3,0) if c == 0 else pq(i,3,1) if c == 1 else pq(i,3,2) if c == 2 else pq(j,3,1) if c == 3 else pq(j,3,2) if c == 4 else pq(i,3,3) if c == 5 else pq(i,3,4) if c == 6 else pq(i,3,5) if c == 7 else pq(j,3,3) if c == 8 else pq(j,3,4) if c == 9 else pq(j,3,5) if c == 10 else pq(i,3,6)+pq(j,3,6)
    @table(16)
    def T2(c: Nat) -> Real:
        return T1(0)+KA(0) if c == 0 else T1(1)+KA(1) if c == 1 else T1(2)+KA(2) if c == 2 else T1(3)+KA(3) if c == 3 else T1(4)+KA(4) if c == 4 else T1(5)+KA(5) if c == 5 else T1(6)+KA… (the rest is unrolled code or a table)
def d0(k: Nat) -> Real: ...
def nb(k: Nat) -> Real: ...
@table(tF()+1)
def bhi(k: Nat) -> Real:
    return max(bhi(lc(k)),bhi(uc(k))) if 2 <= kd(k) and lc(k) < k and uc(k) < k else fhi(k,0)
def qry(k: Nat, s: Nat) -> Nat:
    return 0 if bhi(k) < nb(s) or r1(k)+d0(s) < r0(s) or r1(s)+d0(s) < r0(k) or z1(k)+d0(s) < z0(s) or z1(s)+d0(s) < z0(k) else qry(lc(k),s)+qry(uc(k),s) if 2 <= kd(k) and lc(k) < k and uc(k) < k else 1
assert all(rt(k) != 0 or 2 <= kd(k) or (0.001 < nb(k) and qry(root(0),k) == 0) for k in range(nN()))
def dmx(i: Nat, j: Nat, e: Real) -> Real:
    return sqrt((abs(rc(i)-rc(j))+hr(i)+hr(j))**2+(abs(zc(i)-zc(j))+hz(i)+hz(j))**2+2*r1(i)*r1(j)*e)+0.0000000001
def nm(i: Nat, j: Nat) -> Real:
    return mu()/2+1.5*bc()+(pf(i,0,0)-prd(i,0))+(pf(j,0,0)-prd(j,0))-nb(sr(i))/2
def big(i: Nat, j: Nat, e: Real, h: Real) -> Real:
    q = (rc(i)-rc(j))**2+(zc(i)-zc(j))**2+2*rc(i)*rc(j)*e
    return real(0) if kd(i) < 2 and kd(j) < 2 else (hr(i)+hz(i)+hr(j)+hz(j))/sqrt(q)+h*rc(i)*rc(j)/q
def ok(i: Nat, j: Nat, e: Real, h: Real) -> Nat:
    return 0 if (hs(i) != 0 and dmx(i,j,e+h) < d0(sr(i)) and 0 < nm(i,j) and max(0,nk(i,j,e,h))*dmx(i,j,e+h) < nm(i,j)) or (big(i,j,e,h) < 0.4012345 and 0 < pv(i,j,e,h)) else 1
# A heuristic: which variable to bisect.
def hp(i: Nat) -> Real: ...
@table(tP()+1, 5)
def ps(k: Nat, i: Nat) -> Real:
    return sqrt(sum(pe(k,f) for f in range(4+nE()+nO()))) if i == 0 else prd(k,1)+prd(k,2) if i == 2 else prd(k,0) if i == 3 else sqrt(sum(pf(k,4+nE()+f,0)**2 for f in range(nO()))) if i == 4 else sqrt(sum(prd(k,4+f)**2 for f in range(nE()+nO())))
def sc(k: Nat, d: Real) -> Real:
    return (hr(k)+hz(k)+hp(3)*ps(k,2))/d+hp(0)*ps(k,1)+hp(1)*ps(k,0)+hp(4)*ps(k,3)
def way(i: Nat, j: Nat, e: Real, h: Real) -> Nat:
    q = (rc(i)-rc(j))**2+(zc(i)-zc(j))**2+2*rc(i)*rc(j)*e
    d = sqrt(q)
    a = sc(i,d)*1.000001
    b = sc(j,d)
    c = h*(hp(2)*r1(i)*r1(j)/q+hp(5)*ps(i,4)*ps(j,4)+hp(6)*sqrt(r1(i)*r1(j))/d)
    return 2 if max(a if 2 <= kd(i) else 0,b if 2 <= kd(j) else 0) < c else 0 if kd(j) < 2 else 1 if kd(i) < 2 else 0 if b < a else 1
def go(n: Nat, i: Nat, j: Nat, e: Real, h: Real) -> Nat:
    return 1 if n == 0 else 0 if ok(i,j,e,h) == 0 else (go(n-1,lc(i),j,e,h)+go(n-1,uc(i),j,e,h) if way(i,j,e,h) == 0 and 2 <= kd(i) else go(n-1,i,lc(j),e,h)+go(n-1,i,uc(j),e,h) if way(i,j,e,h) == 1 and 2 <= kd(j) else go(n-1,i,j,e-h/2,h/2)+go(n-1,i,j,e+h/2,h/2))
def tp(k: Nat) -> Nat: ...
assert tp(root(1)) != 0 and all(tp(k) < 2 or (2 <= kd(k) and tp(lc(k)) != 0 and tp(uc(k)) != 0) for k in range(nN()))
assert all(tp(i) != 1 or all(tp(j) != 1 or go(300,i,j,1.0000001,1.0000001) == 0 for j in range(i+1)) for i in range(nN()))
# Part 6: the one-body inequality, by nested dissection. m is the angular momentum.
def kin1(k: Nat, f: Nat, c1: Nat, x: Real) -> Real:
    @table(11)
    def T0(c: Nat) -> Real:
        return var3(c,rc(k),hr(k),0)
    @table(11)
    def T1(c: Nat) -> Real:
        return rs(k,0,c)
    @table(11)
    def T2(c: Nat) -> Real:
        return aff3(c,x/2,x*((mu()+bc())/2-0.000012),T1(0),T1(1),T1(2),T1(3),T1(4),T1(5),T1(6),T1(7),T1(8),T1(9),T1(10))
    @table(11)
    def T3(c: Nat) -> Real:
        return rs(k,f,c)
    @table(11)
    def T4(c: Nat) -> Real:
        return add3(c,T2(0),T2(1),T2(2),T2(3),T2(4),T2(5),T2(6),T2(7),T2(8),T2(9),T2(10),T3(0),T3(1),T3(2),T3(3),T3(4),T3(5),T3(6),T3(7),T3(8),T3(9),T3(10))
    @table(11)
    def T5(c: Nat) -> Real:
        return mul3(c,T0(0),T0(1),T0(2),T0(3),T0(4),T0(5),T0(6),T0(7),T0(8),T0(9),T0(10),T4(0),T4(1),T4(2),T4(3),T4(4),T4(5),T4(6),T4(7),T4(8),T4(9),T4(10))
    return T5(c1)
def pot(k: Nat, c1: Nat, x: Real) -> Real:
    @table(11)
    def T0(c: Nat) -> Real:
        return var3(c,rc(k),hr(k),0)
    @table(11)
    def T1(c: Nat) -> Real:
        return rs(k,0,c)
    @table(11)
    def T2(c: Nat) -> Real:
        return aff3(c,-6,-6*(mu()+bc()+0.00001),T1(0),T1(1),T1(2),T1(3),T1(4),T1(5),T1(6),T1(7),T1(8),T1(9),T1(10))
    @table(11)
    def T3(c: Nat) -> Real:
        return rs(k,1,c)
    @table(11)
    def T4(c: Nat) -> Real:
        return mul3(c,T3(0),T3(1),T3(2),T3(3),T3(4),T3(5),T3(6),T3(7),T3(8),T3(9),T3(10),T0(0),T0(1),T0(2),T0(3),T0(4),T0(5),T0(6),T0(7),T0(8),T0(9),T0(10))
    @table(11)
    def T5(c: Nat) -> Real:
        return rs(k,2,c)
    @table(11)
    def T6(c: Nat) -> Real:
        return rw(k,c)
    @table(11)
    def T7(c: Nat) -> Real:
        return rs(k,7,c)
    @table(11)
    def T8(c: Nat) -> Real:
        return lin3(c,1,-0.25,T6(0),T… (the rest is unrolled code or a table)
@table(nN()-tP(), 5, 11)
def mt0(l: Nat, i: Nat, c: Nat) -> Real:
    return real(0) if kd(l+tP()) != 1 else pot(l+tP(),c,real(i)) if i < 2 else kin1(l+tP(),i+2,c,real(0) if i == 3 else real(1))
def mm(k: Nat, i: Nat, c: Nat) -> Real:
    return mt0(k-tP(),i,c)
def th(k: Nat) -> Real: ...
def tt(k: Nat, i: Nat) -> Real:
    return 0.7 if i == 1 else th(k)
def gv(k: Nat, a: Nat) -> Real: ...
def gg(m: Nat, k: Nat, a: Nat) -> Real:
    return gv(k,a) if m == 0 and kd(k) == 1 else real(0)
def mean0(k: Nat, i: Nat) -> Real:
    return mm(k,i,0)+(mm(k,i,3)+mm(k,i,5))/3
def qq(k: Nat, i: Nat) -> Real:
    return hi3(mm(k,i,0),mm(k,i,1),mm(k,i,2),mm(k,i,3),mm(k,i,4),mm(k,i,5),mm(k,i,6),mm(k,i,7),mm(k,i,8),mm(k,i,9),mm(k,i,10))
def dbig(k: Nat, i: Nat) -> Real:
    return abs(mm(k,i,1))+abs(mm(k,i,2))+qq(k,i)+qq(k,i)/tt(k,i)
def dsm(k: Nat, i: Nat) -> Real:
    return mm(k,i,10)+tt(k,i)*qq(k,i)
def tau(m: Nat, k: Nat) -> Real:
    return max(0,dbig(k,m)-mean0(k,m))+0.01*dbig(k,0)
def pc(m: Nat, k: Nat, i: Nat) -> Real:
    return tau(m,k)*(4/9)*(hr(k) if i == 2 else hz(k))**2
def cn(m: Nat, k: Nat, i: Nat) -> Real:
    return mean0(k,m)-dbig(k,m)+tau(m,k) if i < 2 else mean0(k,3) if i == 3 else mean0(k,i)-dbig(k,i)-dbig(k,3)-pc(m,k,i)
def cm(m: Nat, k: Nat, i: Nat) -> Real:
    return mean0(k,m)-dsm(k,m) if i < 2 else mean0(k,3) if i == 3 else mean0(k,i)-dsm(k,i)-dsm(k,3)-pc(m,k,i)
def nw(k: Nat) -> Nat: ...
def nv(k: Nat) -> Nat:
    return 3 if kd(k) == 0 else 7 if kd(k) == 1 else nw(k)
def ny(k: Nat) -> Nat: ...
def tw(k: Nat) -> Nat: ...
def sd(p: Nat, i: Nat) -> Nat: ...
def se(m: Nat, i: Nat) -> Nat: ...
def nS() -> Nat: ...
@table(nN()+1, 4)
def off(k: Nat, i: Nat) -> Nat:
    return 0 if k == 0 else off(k-1,i)+(0 if rt(k-1) != 2 else ny(k-1) if i == 0 else nv(k-1) if i == 1 else 0 if tw(k-1) != 0 else nv(k-1) if i == 2 else nv(k-1)*(nv(k-1)+1)//2)
@table(2*nS())
def sn0(i: Nat) -> Real:
    n = sum(sd(p,i)*256**p for p in range(7))
    return real(n//2) if n%2 == 0 else -real(n//2)
@table(256)
def pw(i: Nat) -> Real:
    return real(2)**i/real(2)**128
def s1(m: Nat, k: Nat, a: Nat, b: Nat) -> Real:
    return sn0(m*nS()+off(k,3)+max(a,b)*(max(a,b)+1)//2+min(a,b))*pw(se(m,off(k,2)+a))*pw(se(m,off(k,2)+b))
def mi(k: Nat, a: Nat) -> Nat:
    return 11-a if kd(k) == 1 and 5 <= a else a
def ss(m: Nat, k: Nat, a: Nat, b: Nat) -> Real:
    return s1(m,k,a,b) if tw(k) == 0 else -s1(m,k-tw(k),mi(k,a),mi(k,b)) if a != b and (a == 1 or b == 1) else s1(m,k-tw(k),mi(k,a),mi(k,b))
def sx(m: Nat, k: Nat, a: Nat, b: Nat) -> Real:
    return ss(m,k,a,b) if a < nv(k) and b < nv(k) else real(0)
def de(a: Nat, i: Nat) -> Real:
    return real(1) if i == a else real(0)
def blk(m: Nat, k: Nat, i: Nat, a: Nat, b: Nat) -> Real:
    return (cm(m,k,i) if a == 0 else 3*cn(m,k,i) if a < 3 else 5*cn(m,k,i)) if a == b else mm(k,i,a+b) if a*b == 0 and a+b < 3 else real(0)
def ql(m: Nat, k: Nat, i: Nat, j: Nat) -> Real:
    return blk(m,k,m,i,j) if i < 5 and j < 5 else real(0) if i < 5 or j < 5 else blk(m,k,i//5+j//5,i%5,j%5)
def rl(k: Nat, a: Nat, i: Nat) -> Real:
    return (real(3) if i == 1 else -hr(k) if i == 5 else hr(k) if i == 8 else real(0)) if a == 0 else (real(3) if i == 2 else -hz(k) if i == 10 else hz(k) if i == 14 else real(0))
def tv(m: Nat, k: Nat, a: Nat, i: Nat) -> Real:
    return (4*hr(k)*hz(k)*gg(m,k,a)*(rc(k) if i == 0 else hr(k)) if i < 2 else real(0)) if a < 3 else (2*hz(k) if i == 0 else 2*hz(k)*hr(k) if i == 6 or (i == 5 and a == 4) else -2*hz(k)*hr(k) if i == 5 else real(0)) if a < 5 else (2*hr(k) if i == 0 else 2*hz(k)*hr(k) if i == 12 or (i == 10 and a == 6) else -2*hz(k)*hr(k) if i == 10 else real(0))
def pen(k: Nat) -> Real:
    return 1000*rc(k)*(min(hr(k)/hz(k),hz(k)/hr(k))+hz(k)/hr(k)/16)
def lm(m: Nat, k: Nat, i: Nat, j: Nat) -> Real:
    return 4*hr(k)*hz(k)*ql(m,k,i,j)+pen(k)*(rl(k,0,i)*rl(k,0,j)+rl(k,1,i)*rl(k,1,j))-sum(sum(ss(m,k,a,b)*(tv(m,k,a,i)*tv(m,k,b,j)) for b in range(7)) if tv(m,k,a,i) != 0 else real(0) for a in range(7))
assert all(rt(k) != 2 or kd(k) != 1 or (tP() <= k and 0.0000000000001 < r0(k) and 0 < th(k) and all(0 < tau(m,k) and 0 < cn(m,k,m) and 0 < cn(m,k,2) and cn(m,k,3)**2 < cn(m,k,2)*cn(m,k,4) and psd(15, lambda i, j: lm(m,k,i,j)) for m in range(2))) for k in range(nN()))
def rmg(k: Nat, f: Nat) -> Real:
    return mag3(rs(k,f,0),rs(k,f,1),rs(k,f,2),rs(k,f,3),rs(k,f,4),rs(k,f,5),rs(k,f,6),rs(k,f,7),rs(k,f,8),rs(k,f,9),rs(k,f,10))
def dlo(k: Nat, c: Real) -> Real:
    return sqrt(r0(k)**2+max(0,abs(zc(k)-c)-hz(k))**2)
def dhi(k: Nat, c: Real) -> Real:
    return r1(k)+abs(zc(k)-c)+hz(k)
def zp(k: Nat) -> Real:
    return mu()+bc()+rmg(k,0)+0.00001
def zt(k: Nat, c: Real) -> Real:
    return 0.000001-6*zp(k)*dhi(k,c)-6*(rmg(k,1)+rmg(k,2))
def zn(k: Nat, c: Real) -> Real:
    return real(0) if 0 < zt(k,c) else 6*zp(k)*(1/dlo(k,c))+6*(rmg(k,1)+rmg(k,2))*(1/dlo(k,c))**2
assert all(rt(k) != 2 or kd(k) != 0 or ((0 < zt(k,-1.274) or 0 < dlo(k,-1.274)) and (0 < zt(k,1.274) or 0 < dlo(k,1.274)) and zn(k,-1.274)+zn(k,1.274)+lam()+0.0001+rmg(k,7)/4 < rw(k,0)-rad3(rw(k,0),rw(k,1),rw(k,2),rw(k,3),rw(k,4),rw(k,5),rw(k,6),rw(k,7),rw(k,8),rw(k,9),rw(k,10))+0.00002/sqrt(r1(k)**2+1e-30)) for k in range(nN()))
def yd(i: Nat) -> Nat: ...
def yk0(i: Nat) -> Nat: ...
def cs(i: Nat) -> Nat: ...
def cw(i: Nat) -> Nat: ...
def yid(k: Nat, i: Nat) -> Nat:
    return 7*k+6-yd(off(k,0)+i)
def vid(k: Nat, a: Nat) -> Nat:
    return 7*k+a if a < 3 or kd(k) < 2 else yid(k,a+3)
def sn(k: Nat, s: Nat) -> Nat:
    return lc(k) if s == 0 else uc(k) if s == 1 else k
def st(k: Nat, s: Nat, a: Nat) -> Nat:
    return cs(off(sn(k,s),1)+a) if s < 2 else 2*a if a < 3 else a+3
def ln(k: Nat, s: Nat, a: Nat) -> Nat:
    return cw(off(sn(k,s),1)+a) if s < 2 else 2 if a < 3 else 1
@table(off(nN(),0), 2)
def ow0(y: Nat, s: Nat) -> Nat:
    k = yk0(y)
    i = y-off(k,0)
    n = nv(sn(k,s))
    return n-sum(n-a if st(k,s,a) <= i and i < st(k,s,a)+ln(k,s,a) else 0 for a in range(n))
def own(k: Nat, s: Nat, i: Nat) -> Nat:
    return ow0(off(k,0)+i,s) if s < 2 else i//2 if i < 6 else i-3
def vd(v: Nat) -> Nat:
    return (v%7+1)//2
def ec(v: Nat) -> Real:
    return r0(v//7) if v%7 == 3 else r1(v//7) if v%7 == 4 else z0(v//7) if v%7 == 5 else z1(v//7)
def ea(v: Nat) -> Real:
    return z0(v//7) if vd(v) == 2 else r0(v//7)
def eb(v: Nat) -> Real:
    return z1(v//7) if vd(v) == 2 else r1(v//7)
def ept(k: Nat, v: Nat, o: Nat, i: Nat) -> Real:
    return ea(v) if i == 0 else eb(yid(k,o+(i-1)))
def chain(k: Nat, v: Nat, o: Nat, n: Nat) -> Nat:
    return 0 if (n == 1 and yid(k,o) == v) or (n == 2 and v//7 == k and v%7 < 3 and yid(k,o) == 7*lc(k)+v%7 and yid(k,o+1) == 7*uc(k)+v%7) or (2 <= vd(v) and ept(k,v,o,n) == eb(v) and sum(0 if vd(yid(k,o+i)) == vd(v) and ec(yid(k,o+i)) == ec(v) and ea(yid(k,o+i)) == ept(k,v,o,i) else 1 for i in range(n)) == 0) else 1
assert all(rt(k) != 2 or kd(k) < 2 or (all(st(k,s,a)+ln(k,s,a) <= ny(k) and chain(k,vid(sn(k,s),a),st(k,s,a),ln(k,s,a)) == 0 and all(own(k,s,i) == a if st(k,s,a) <= i and i < st(k,s,a)+ln(k,s,a) else own(k,s,i) != a for i in range(ny(k))) for s in range(3) for a in range(nv(sn(k,s)))) and all(psd(ny(k), lambda i, j: sx(m,sn(k,0),own(k,0,i),own(k,0,j))+sx(m,sn(k,1),own(k,1,i),own(k,1,j))-sx(m,sn(k,2),own(k,2,i),own(k,2,j))) for m in range(2))) for k in range(nN()))
@table(nN(), 3)
def gn(k: Nat, a: Nat) -> Real:
    return gn(lc(k),a)+gn(uc(k),a) if 2 <= kd(k) and lc(k) < k and uc(k) < k else gg(0,k,a)**2*(4*hr(k)*hz(k)*rc(k))
assert nv(root(2)) == 3 and all(psd(3, lambda i, j: ss(m,root(2),i,j)+de(i,j)) for m in range(2)) and all(0 < gn(root(2),a) for a in range(3))
total = show(mu()*Eup-10*lam()+2*sum(gn(root(2),a) for a in range(3)))
assert total < 1.6456-0.000002
```

## Proof

Comments that start with `-->` or `/->` are Lean's own output: what is new in the first goal and its hypotheses before the next tactic, apart from very long entries. In them, … is a subterm that hasn't changed since that goal or hypothesis was last shown.

```lean
-- Left out here: 19 repetitive declarations (Fact0, Fact1, Fact2, …, ek).
section
open MeasureTheory Filter Topology Asymptotics Function Real
open scoped ContDiff
namespace C2
noncomputable section
def ee (i : Fin 10) (k : Fin 3) : Cfg := Pi.single i (ek k)
section
variable {E : Type} [NormedAddCommGroup E] [NormedSpace ℝ E] {f g : E → ℝ} {v x : E}
def dd (v : E) (f : E → ℝ) (x : E) : ℝ := fderiv ℝ f x v
@[fun_prop] lemma dd_sm (h : ContDiff ℝ ∞ f) : ContDiff ℝ ∞ (fun x => dd v f x) :=
  (h.fderiv_right (m := ∞) (by simp)).clm_apply contDiff_const
@[fun_prop] lemma dd_ct (h : ContDiff ℝ ∞ f) : Continuous (fun x => dd v f x) := (dd_sm h).continuous
lemma dd_curve (h : ContDiff ℝ ∞ f) {c : ℝ → E} {t : ℝ} (hc : HasDerivAt c v t) :
    HasDerivAt (fun t => f (c t)) (dd v f (c t)) t :=
  (h.differentiable (by simp) _).hasFDerivAt.comp_hasDerivAt t hc
lemma dd_line (h : ContDiff ℝ ∞ f) (v x : E) : HasDerivAt (fun t : ℝ => f (x+t•v)) (dd v f x) 0 :=
  (h.differentiable (by simp) _).hasFDerivAt.hasLineDerivAt v
lemma dd_eq (h : ContDiff ℝ ∞ f) {d : ℝ} (H : HasDerivAt (fun t : ℝ => f (x+t•v)) d 0) : dd v f x = d := (dd_line h v x).unique H
lemma dd_mul (h : ContDiff ℝ ∞ f) (k : ContDiff ℝ ∞ g) : dd v (fun x => f x*g x) x = dd v f x*g x+f x*dd v g x := by
  simpa using dd_eq (h.mul k) ((dd_line h v x).mul (dd_line k v x))
lemma dd_add (h : ContDiff ℝ ∞ f) (k : ContDiff ℝ ∞ g) : dd v (fun x => f x+g x) x = dd v f x+dd v g x :=
  dd_eq (h.add k) ((dd_line h v x).add (dd_line k v x))
lemma dd_sum {ι} (s : Finset ι) {f : ι → E → ℝ} (h : ∀ i, ContDiff ℝ ∞ (f i)) : dd v (fun x => ∑ i ∈ s, f i x) x = ∑ i ∈ s, dd v (f i) x :=
  dd_eq (by fun_prop) (HasDerivAt.fun_sum fun i _ => dd_line (h i) v x)
@[simp] lemma dd_const (c : ℝ) : dd v (fun _ => c) x = 0 := by simp [dd]
@[simp] lemma dd_zero : dd 0 f x = 0 := by simp [dd]
lemma dd_smul (c : ℝ) : dd (c•v) f x = c*dd v f x := by simp [dd]
lemma dd_aff {F : Type} [NormedAddCommGroup F] [NormedSpace ℝ F] {f : F → ℝ} (h : ContDiff ℝ ∞ f) (l : E → F) (hl : ContDiff ℝ ∞ l) (w : F)
    (H : ∀ t : ℝ, l (x+t•v) = l x+t•w) : dd v (fun x => f (l x)) x = dd w f (l x) :=
  dd_eq (by fun_prop) (by simpa only [H] using dd_line h w (l x))
lemma out_supp (h : x ∉ tsupport f) : f x = 0 ∧ ∀ v, dd v f x = 0 :=
  ⟨image_eq_zero_of_notMem_tsupport h, fun v => by simp [dd, fderiv_of_notMem_tsupport ℝ h]⟩
variable [MeasureSpace E] [BorelSpace E] [FiniteDimensional ℝ E] [(volume : Measure E).IsAddHaarMeasure]
structure Loc (f : E → ℝ) : Prop where
  out : ∀ K, IsCompact K → IntegrableOn f K
lemma Loc.ct (h : Continuous f) : Loc f := ⟨fun _ k => h.continuousOn.integrableOn_compact k⟩
lemma Loc.add (h : Loc f) (k : Loc g) : Loc fun x => f x+g x := ⟨fun K c => (h.1 K c).add (k.1 K c)⟩
lemma Loc.sub (h : Loc f) (k : Loc g) : Loc fun x => f x-g x := ⟨fun K c => (h.1 K c).sub (k.1 K c)⟩
lemma Loc.mr (k : Continuous g) (h : Loc f) : Loc fun x => f x*g x := ⟨fun K c => (h.1 K c).mul_continuousOn k.continuousOn c⟩
lemma Loc.ml (k : Continuous g) (h : Loc f) : Loc fun x => g x*f x := by simpa only [mul_comm] using h.mr k
lemma Loc.dv {c : ℝ} (h : Loc f) : Loc fun x => f x/c := ⟨fun K k => (h.1 K k).div_const c⟩
lemma Loc.sum {ι} {s : Finset ι} {f : ι → E → ℝ} (h : ∀ i, Loc (f i)) : Loc fun x => ∑ i ∈ s, f i x :=
  ⟨fun K c => integrable_finset_sum _ fun i _ => (h i).1 K c⟩
lemma Loc.mono (h : Loc g) (m : Measurable f) (H : ∀ x, |f x| ≤ g x) : Loc f :=
  ⟨fun K c => Integrable.mono' (h.1 K c) m.aestronglyMeasurable (ae_of_all _ H)⟩
lemma int_of (c : HasCompactSupport g) (h : Loc f) (H : ∀ x, g x = 0 → (∀ v, dd v g x = 0) → f x = 0) : Integrable f :=
  (h.1 _ c).integrable_of_forall_notMem_eq_zero fun x hx => H x (out_supp hx).1 (out_supp hx).2
macro "loc" : tactic => `(tactic| repeat' first | with_reducible assumption | (with_reducible apply_assumption -exfalso; done) | exact Loc.ct (by fun_prop) | with_reducible apply Loc.add | with_reducible apply Loc.sub | with_reducible apply Loc.dv | with_reducible refine Loc.sum fun _ => ?_ | ((with_reducible apply Loc.mr); fun_prop) | ((with_reducible apply Loc.ml); fun_prop))
macro "intg " c:term : tactic => `(tactic| exact int_of $c (by loc) (fun x h0 h1 => by simp [h0,h1]))
def Ge (f : E → ℝ) (c : ℝ) : Prop := Integrable f ∧ c ≤ ∫ x, f x
variable {a b : ℝ}
lemma Ge.add (h : Ge f a) (k : Ge g b) : Ge (fun x => f x+g x) (a+b) := ⟨h.1.add k.1, by rw [integral_add h.1 k.1]; exact add_le_add h.2 k.2⟩
lemma Ge.mul (h : Ge f a) (k : 0 ≤ b) : Ge (fun x => b*f x) (b*a) := ⟨h.1.const_mul _, by rw [integral_const_mul]; gcongr; /-> ⊢ a ≤ ∫ (a : E), f a -/ exact h.2⟩
lemma Ge.sum {ι} [Fintype ι] {f : ι → E → ℝ} (h : ∀ i, Ge (f i) 0) : Ge (fun x => ∑ i, f i x) 0 :=
  ⟨integrable_finset_sum _ fun i _ => (h i).1, by rw [integral_finset_sum _ fun i _ => (h i).1]; /-> ⊢ 0 ≤ ∑ i, ∫ (a : E), f i a -/ exact Finset.sum_nonneg fun i _ => (h i).2⟩
lemma Ge.mono (h : Ge f a) (k : Integrable g) (H : ∀ x, f x ≤ g x) : Ge g a := ⟨k, h.2.trans (integral_mono h.1 k H)⟩
lemma Ge.of (k : Integrable f) (c : ℝ) : Ge (fun x => c*f x) (c*∫ x, f x) := ⟨k.const_mul c, by rw [integral_const_mul]⟩
lemma Ge.fin (h : Ge f a) (H : ∀ᵐ x, f x ≤ 0) : a ≤ 0 := h.2.trans (integral_nonpos_of_ae H)
lemma ibp (hg : ContDiff ℝ ∞ g) (c : HasCompactSupport g) (hf : ContDiff ℝ ∞ f) (v : E) :
    Ge (fun x => dd v f x*g x^2+2*f x*g x*dd v g x) 0 := by
  have i1 : Integrable fun x => dd v f x*(g x*g x) := by intg c
  have i2 : Integrable fun x => f x*dd v (fun x => g x*g x) x := by simp only [dd_mul hg hg]; /-> ⊢ Integrable (fun x => f x * (dd v g x * g x + g x * dd v g x)) volume -/ intg c
  have : ∫ x, f x*dd v (fun x => g x*g x) x = -∫ x, dd v f x*(g x*g x) :=
    integral_mul_fderiv_eq_neg_fderiv_mul_of_integrable i1 i2 (by intg c) (fun x _ => hf.differentiable (by simp) x) (fun x _ => (hg.mul hg).differentiable (by simp) x)
  have h := (Ge.of i1 1).add (Ge.of i2 1)
  --> h : Ge (fun x => 1 * (dd v f x * (g x * g x)) + 1 * (f x * dd v (fun x => g x * g x) x)) ((1 * ∫ (x : E), dd v f x * (g x * g x)) + 1 * ∫ (x : E), f x * dd v (fun x => g x * g x) x)
  simp only [this, one_mul, add_neg_cancel] at h
  --> h : Ge (fun x => dd v f x * (g x * g x) + f x * dd v (fun x => g x * g x) x) 0
  exact h.mono (by intg c) fun x => by rw [dd_mul hg hg]; /-> x : E  ⊢ dd v f x * (g x * g x) + f x * (dd v g x * g x + g x * dd v g x) ≤ … -/ linarith
end
instance : (volume : Measure Cfg).IsAddHaarMeasure := Measure.pi.isAddHaarMeasure _
lemma nsq (y : Space) : ‖y‖^2 = y 0^2+y 1^2+y 2^2 := by simp [EuclideanSpace.norm_sq_eq, Fin.sum_univ_three]
lemma ek_ap (k l) : ek k l = if l = k then 1 else 0 := by simp [ek]
@[fun_prop] lemma co_sm (k : Fin 3) : ContDiff ℝ ∞ fun y : Space => y k := by fun_prop
lemma nsq_line (y : Space) (k) : HasDerivAt (fun t : ℝ => ‖y+t•ek k‖^2) (2*y k) 0 := …  -- left out, as it's much like another proof
def kin (ψ : Cfg → ℝ) (i : Fin 10) (x : Cfg) := ∑ k, dd (ee i k) ψ x^2
lemma kin_nn (ψ i x) : 0 ≤ kin ψ i x := by unfold kin; /-> ⊢ 0 ≤ ∑ k, dd (ee i k) ψ x ^ 2 -/ positivity
def Rel (i : Fin 10) (l : Cfg → Space) := ContDiff ℝ ∞ l ∧ ∀ x k (t : ℝ), l (x+t•ee i k) = l x+t•ek k
lemma rel0 (i) : Rel i fun x => x i := ⟨by fun_prop, by simp [ee]⟩
lemma rel1 (i c) : Rel i fun x => x i-c := ⟨by fun_prop, by intros; simp [ee]; /-> x✝ : Cfg;  k✝ : Fin 3;  t✝ : ℝ  ⊢ x✝ i + t✝ • ek k✝ - c = x✝ i - c + t✝ • ek k✝ -/ abel⟩
lemma rel2 {i j} (h : j ≠ i) : Rel i fun x => x i-x j := ⟨by fun_prop, by intros; simp [ee,h]; /-> x✝ : Cfg;  k✝ : Fin 3;  t✝ : ℝ  ⊢ x✝ i + t✝ • ek k✝ - x✝ j = x✝ i - x✝ j + t✝ • ek k✝ -/ abel⟩
variable {ψ : Cfg → ℝ} {i : Fin 10} {l : Cfg → Space}
lemma flux (s : ContDiff ℝ ∞ ψ) (c : HasCompactSupport ψ) (h : Rel i l) (f : Fin 3 → Space → ℝ) (hf : ∀ k, ContDiff ℝ ∞ (f k)) :
    Ge (fun x => ∑ k, (dd (ek k) (f k) (l x)*ψ x^2+2*f k (l x)*ψ x*dd (ee i k) ψ x)) 0 := Ge.sum fun k => by
  --> ⊢ Ge (fun x => dd (ek k) (f k) (l x) * ψ x ^ 2 + 2 * f k (l x) * ψ x * dd (ee i k) ψ x) 0
  simpa only [dd_aff (hf k) l h.1 _ (h.2 _ k)] using ibp (f := fun x => f k (l x)) s c ((hf k).comp h.1) (ee i k)
lemma hardy0 (s : ContDiff ℝ ∞ ψ) (c : HasCompactSupport ψ) (h : Rel i l) {a : ℝ} (ha : 0 < a) :
    Integrable (fun x => ψ x^2/(‖l x‖^2+a)) ∧ ∫ x, ψ x^2/(‖l x‖^2+a) ≤ 4*∫ x, kin ψ i x := by
  have lc := h.1.continuous
  --> lc : Continuous l
  have : Continuous (fun x => ψ x^2/(‖l x‖^2+a)) := by fun_prop (disch := intros; /-> x✝ : Cfg  ⊢ ‖l x✝‖ ^ 2 + a ≠ 0 -/ positivity)
  have i1 : Integrable (fun x => ψ x^2/(‖l x‖^2+a)) := int_of c (.ct this) (by simp +contextual)
  have i2 : Integrable (kin ψ i) := by unfold kin; /-> ⊢ Integrable (fun x => ∑ k, dd (ee i k) ψ x ^ 2) volume -/ intg c
  have sm (k) : ContDiff ℝ ∞ fun y : Space => -2*y k/(‖y‖^2+a) := ContDiff.div (by fun_prop) ((contDiff_norm_sq ℝ).add contDiff_const) (by intros; /-> k : Fin 3;  x✝ : Space  ⊢ ‖x✝‖ ^ 2 + a ≠ 0 -/ positivity)
  have d (k y) : dd (ek k) (fun y : Space => -2*y k/(‖y‖^2+a)) y = -2*(‖y‖^2+a)⁻¹+4*y k^2*(‖y‖^2+a)⁻¹^2 := by
    have : HasDerivAt (fun t : ℝ => (y+t•ek k) k) 1 0 := by simp [ek]; /-> ⊢ HasDerivAt (fun t => y.ofLp k + t) 1 0 -/ exact (hasDerivAt_id' (0:ℝ)).const_add _
    rw [dd_eq (sm k) ((this.const_mul (-2)).div ((nsq_line y k).add_const a) (by positivity))]
    --> ⊢ (-2 * 1 * (‖y + 0 • ek k‖ ^ 2 + a) - -2 * (y + 0 • ek k).ofLp k * (2 * y.ofLp k)) / (‖y + 0 • ek k‖ ^ 2 + a) ^ 2 = …
    simp; field_simp; /-> ⊢ 2 * (-(‖y‖ ^ 2 + a) + 2 * y.ofLp k ^ 2) = -(2 * (‖y‖ ^ 2 + a)) + y.ofLp k ^ 2 * 4 -/ ring
  refine ⟨i1, ?_⟩
  --> ⊢ ∫ (x : Cfg), ψ x ^ 2 / (‖l x‖ ^ 2 + a) ≤ 4 * ∫ (x : Cfg), kin ψ i x
  have := (((flux s c h _ sm).add (.of i1 1)).add (.of i2 (-4))).fin (ae_of_all _ fun x => by
    --> x : Cfg
    --> ⊢ ∑ k, (dd (ek k) (fun y => -2 * y.ofLp k / (‖y‖ ^ 2 + a)) (l x) * ψ x ^ 2 + 2 * (-2 * (l x).ofLp k / (‖l x‖ ^ 2 + a)) * ψ x * dd (ee i k) ψ x) + 1 * (ψ x ^ 2 / (‖l x‖ ^ 2 + a)) + -4 * kin ψ i x ≤ 0
    simp only [d]
    --> ⊢ ∑ x_1, ((-2 * (‖l x‖ ^ 2 + a)⁻¹ + 4 * (l x).ofLp x_1 ^ 2 * (‖l x‖ ^ 2 + a)⁻¹ ^ 2) * ψ x ^ 2 + 2 * (-2 * (l x).ofLp x_1 / (‖l x‖ ^ 2 + a)) * ψ x * dd (ee i x_1) ψ x) + 1 * (ψ x ^ 2 / (‖l x‖ ^ 2 + a)) + -4 * kin ψ i x ≤ 0
    simp only [kin, Fin.sum_univ_three, div_eq_mul_inv]
    have : (‖l x‖^2+a)*(‖l x‖^2+a)⁻¹^2*ψ x^2 = (‖l x‖^2+a)⁻¹*ψ x^2 := by field_simp
    generalize (‖l x‖^2+a)⁻¹ = w at *
    --> w : ℝ;  this : (‖l x‖ ^ 2 + a) * w ^ 2 * ψ x ^ 2 = w * ψ x ^ 2
    --> ⊢ (-2 * w + 4 * (l x).ofLp 0 ^ 2 * w ^ 2) * ψ x ^ 2 + 2 * (-2 * (l x).ofLp 0 * w) * ψ x * dd (ee i 0) ψ x + ((-2 * w + 4 * (l x).ofLp 1 ^ 2 * w ^ 2) * ψ x ^ 2 + 2 * (-2 * (l x).ofLp 1 * w) * ψ x * dd (ee i 1) ψ x) + ((-2 * w + 4 * (l x).ofLp 2 ^ 2 * w ^ 2) * ψ x ^ 2 + 2 * (-2 * (l x).ofLp 2 * w) * ψ x * dd (ee i 2) ψ x) + 1 * (ψ x ^ 2 * w) + -4 * (dd (ee i 0) ψ x ^ 2 + dd (ee i 1) ψ x ^ 2 + dd (ee i 2) ψ x ^ 2) ≤ 0
    rw [nsq] at this
    --> this : ((l x).ofLp 0 ^ 2 + (l x).ofLp 1 ^ 2 + (l x).ofLp 2 ^ 2 + a) * w ^ 2 * ψ x ^ 2 = w * ψ x ^ 2
    have q (k) := sq_nonneg (2*dd (ee i k) ψ x+l x k*w*ψ x)
    --> q : ∀ (k : Fin 3), 0 ≤ (2 * dd (ee i k) ψ x + (l x).ofLp k * w * ψ x) ^ 2
    linarith [q 0,q 1,q 2, show 0 ≤ a*w^2*ψ x^2 by positivity])
  --> this : (0 + 1 * ∫ (x : Cfg), ψ x ^ 2 / (‖l x‖ ^ 2 + a)) + -4 * ∫ (x : Cfg), kin ψ i x ≤ 0
  linarith
lemma hardy (s : ContDiff ℝ ∞ ψ) (c : HasCompactSupport ψ) (h : Rel i l) (ne : ∀ᵐ x, l x ≠ 0) :
    Ge (fun x => 4*kin ψ i x-‖l x‖⁻¹^2*ψ x^2) 0 := by
  have H (n : ℕ) := hardy0 s c h (a := 1/(n+1)) (by positivity)
  --> H : ∀ (n : ℕ), Integrable (fun x => ψ x ^ 2 / (‖l x‖ ^ 2 + 1 / (↑n + 1))) volume ∧ ∫ (x : Cfg), ψ x ^ 2 / (‖l x‖ ^ 2 + 1 / (↑n + 1)) ≤ 4 * ∫ (x : Cfg), kin ψ i x
  have lc := h.1.continuous.measurable
  --> lc : Measurable l
  have sc := s.continuous.measurable
  --> sc : Measurable ψ
  have m : AEStronglyMeasurable (fun x => ‖l x‖⁻¹^2*ψ x^2) volume := Measurable.aestronglyMeasurable (by fun_prop)
  have nn : 0 ≤ᵐ[volume] (fun x => ‖l x‖⁻¹^2*ψ x^2) := ae_of_all _ fun x => by simp only [Pi.zero_apply]; /-> x : Cfg  ⊢ 0 ≤ ‖l x‖⁻¹ ^ 2 * ψ x ^ 2 -/ positivity
  have L : ∫⁻ x, ENNReal.ofReal (‖l x‖⁻¹^2*ψ x^2) ≤ ENNReal.ofReal (4*∫ x, kin ψ i x) := by
    refine le_trans (le_of_eq ?_) ((lintegral_liminf_le' (u := atTop) fun n => (H n).1.aemeasurable.ennreal_ofReal).trans ?_)
    --> ⊢ … = ∫⁻ (a : Cfg), liminf (fun i => ENNReal.ofReal (ψ a ^ 2 / (‖l a‖ ^ 2 + 1 / (↑i + 1)))) atTop
    · apply lintegral_congr_ae; filter_upwards [ne] with x hx
      --> x : Cfg;  hx : l x ≠ 0
      --> ⊢ … = liminf (fun i => ENNReal.ofReal (ψ x ^ 2 / (‖l x‖ ^ 2 + 1 / (↑i + 1)))) atTop
      refine (Tendsto.liminf_eq (ENNReal.tendsto_ofReal ?_)).symm
      --> ⊢ Tendsto (fun i => ψ x ^ 2 / (‖l x‖ ^ 2 + 1 / (↑i + 1))) atTop (𝓝 (‖l x‖⁻¹ ^ 2 * ψ x ^ 2))
      rw [show ‖l x‖⁻¹^2*ψ x^2 = ψ x^2/(‖l x‖^2+0) by ring]
      --> ⊢ Tendsto (fun i => ψ x ^ 2 / (‖l x‖ ^ 2 + 1 / (↑i + 1))) atTop (𝓝 (ψ x ^ 2 / (‖l x‖ ^ 2 + 0)))
      exact tendsto_const_nhds.div (tendsto_const_nhds.add tendsto_one_div_add_atTop_nhds_zero_nat) (by simpa)
    --> ⊢ liminf (fun i => ∫⁻ (a : Cfg), ENNReal.ofReal (ψ a ^ 2 / (‖l a‖ ^ 2 + 1 / (↑i + 1)))) atTop ≤ …
    · refine liminf_le_of_frequently_le' (.of_forall fun n => ?_)
      --> n : ℕ  ⊢ ∫⁻ (a : Cfg), ENNReal.ofReal (ψ a ^ 2 / (‖l a‖ ^ 2 + 1 / (↑n + 1))) ≤ …
      rw [← ofReal_integral_eq_lintegral_ofReal (H n).1 (ae_of_all _ fun x => by simp only [Pi.zero_apply]; /-> x : Cfg  ⊢ 0 ≤ ψ x ^ 2 / (‖l x‖ ^ 2 + 1 / (↑n + 1)) -/ positivity)]
      --> ⊢ ENNReal.ofReal (∫ (x : Cfg), ψ x ^ 2 / (‖l x‖ ^ 2 + 1 / (↑n + 1))) ≤ …
      exact ENNReal.ofReal_le_ofReal (H n).2
  have i1 : Integrable (fun x => ‖l x‖⁻¹^2*ψ x^2) := ⟨m, (hasFiniteIntegral_iff_ofReal nn).2 (L.trans_lt ENNReal.ofReal_lt_top)⟩
  have i2 : Integrable fun x => 4*kin ψ i x := by unfold kin; /-> ⊢ Integrable (fun x => 4 * ∑ k, dd (ee i k) ψ x ^ 2) volume -/ intg c
  rw [← ofReal_integral_eq_lintegral_ofReal i1 nn, ENNReal.ofReal_le_ofReal_iff (by unfold kin; positivity)] at L
  --> L : ∫ (x : Cfg), ‖l x‖⁻¹ ^ 2 * ψ x ^ 2 ≤ 4 * ∫ (x : Cfg), kin ψ i x
  exact ⟨i2.sub i1, by rw [integral_sub i2 i1, integral_const_mul]; /-> ⊢ 0 ≤ (4 * ∫ (a : Cfg), kin ψ i a) - ∫ (a : Cfg), ‖l a‖⁻¹ ^ 2 * ψ a ^ 2 -/ linarith⟩
lemma ne1 (i) (c : Space) : ∀ᵐ x : Cfg, x i-c ≠ 0 := by
  simp only [sub_ne_zero]; /-> ⊢ ∀ᵐ (x : Cfg), x i ≠ c -/ exact Measure.ae_eval_ne (fun _ : Fin 10 => (volume : Measure Space)) i c
lemma ne2 {i j} (h : j ≠ i) : ∀ᵐ x : Cfg, x i-x j ≠ 0 := by
  let L : Cfg →ₗ[ℝ] Space := LinearMap.proj (R := ℝ) (φ := fun _ : Fin 10 => Space) i-LinearMap.proj (R := ℝ) (φ := fun _ : Fin 10 => Space) j
  refine measure_eq_zero_iff_ae_notMem.1 (Measure.addHaar_submodule volume (LinearMap.ker L) fun H => ?_)
  --> H : L.ker = ⊤  ⊢ False
  have : ee i 0 ∈ LinearMap.ker L := by rw [H]; /-> ⊢ ee i 0 ∈ ⊤ -/ trivial
  simp [L,ee,h,ek] at this
lemma loc_sq (h : Rel i l) (ne : ∀ᵐ x, l x ≠ 0) : Loc fun x => ‖l x‖⁻¹^2 := ⟨fun K c => by
  --> ⊢ IntegrableOn (fun x => ‖l x‖⁻¹ ^ 2) K volume
  obtain ⟨R,r,H⟩ := c.isBounded.subset_closedBall_lt 0 0
  --> R : ℝ;  r : 0 < R;  H : K ⊆ Metric.closedBall 0 R
  let f : ContDiffBump (0:Cfg) := ⟨R,R+1,r,by linarith⟩
  have s : ContDiff ℝ ∞ f := f.contDiff
  have i2 : Integrable fun x => 4*kin f i x := by unfold kin; /-> ⊢ Integrable (fun x => 4 * ∑ k, dd (ee i k) (↑f) x ^ 2) volume -/ intg f.hasCompactSupport
  refine (i2.sub (hardy s f.hasCompactSupport h ne).1).integrableOn.congr_fun (fun x hx => ?_) c.measurableSet
  --> x : Cfg;  hx : x ∈ K
  --> ⊢ ((fun x => 4 * kin (↑f) i x) - fun x => 4 * kin (↑f) i x - ‖l x‖⁻¹ ^ 2 * ↑f x ^ 2) x = ‖l x‖⁻¹ ^ 2
  simp [f.one_of_mem_closedBall (H hx)]⟩
lemma loc_inv (h : Rel i l) (ne : ∀ᵐ x, l x ≠ 0) : Loc fun x => ‖l x‖⁻¹ :=
  ((loc_sq h ne).add (.ct (continuous_const (y := 1)))).mono h.1.continuous.measurable.norm.inv fun x => by
    --> ⊢ |‖l x‖⁻¹| ≤ ‖l x‖⁻¹ ^ 2 + 1
    rw [abs_of_nonneg (by positivity)]; /-> ⊢ ‖l x‖⁻¹ ≤ ‖l x‖⁻¹ ^ 2 + 1 -/ nlinarith [sq_nonneg (‖l x‖⁻¹-1)]
lemma loc1 (i) (c : Space) : Loc fun x : Cfg => ‖x i-c‖⁻¹ := loc_inv (rel1 i c) (ne1 i c)
lemma loc2 (i j) : Loc fun x : Cfg => ‖x i-x j‖⁻¹ := by
  by_cases h : j = i
  --> h : j = i
  · simp [h]; /-> ⊢ Loc fun x => 0 -/ loc
  --> h : ¬j = i
  · exact loc_inv (rel2 h) (ne2 h)
def ax (c : ℝ) : Space := !₂[0,0,c]
def Vn (y : Space) := 6*‖y-ax (-1.274)‖⁻¹+6*‖y-ax 1.274‖⁻¹
def Ve (i : Fin 10) (x : Cfg) := ∑ j, ‖x i-x j‖⁻¹
lemma Vn_nn (y) : 0 ≤ Vn y := by unfold Vn; /-> ⊢ 0 ≤ 6 * ‖y - ax (-1.274)‖⁻¹ + 6 * ‖y - ax 1.274‖⁻¹ -/ positivity
lemma Ve_nn (i x) : 0 ≤ Ve i x := by unfold Ve; /-> ⊢ 0 ≤ ∑ j, ‖x i - x j‖⁻¹ -/ positivity
abbrev Mol := molecule 10 5 nuclei
def E0 := Mol.groundEnergy-nuclearRepulsion nuclei
def VV (x : Cfg) := ∑ i, (Ve i x/2-Vn (x i))
def dens (e : ℝ) (ψ : Cfg → ℝ) (x : Cfg) := (∑ i, kin ψ i x)/2+(VV x-e)*ψ x^2
def nd (ψ : Cfg → ℝ) (x : Cfg) := ∑ i, (kin ψ i x+(Ve i x+Vn (x i))*ψ x^2)+ψ x^2
lemma locn (i) : Loc fun x : Cfg => Vn (x i) := by have := loc1; unfold Vn; /-> this : ∀ (i : Fin 10) (c : Space), Loc fun x => ‖x i - c‖⁻¹  ⊢ Loc fun x => 6 * ‖x i - ax (-1.274)‖⁻¹ + 6 * ‖x i - ax 1.274‖⁻¹ -/ loc
lemma loce (i) : Loc (Ve i) := .sum (loc2 i)
lemma locV : Loc VV := .sum fun i => (loce i).dv.sub (locn i)
lemma dens_int (s : ContDiff ℝ ∞ ψ) (c : HasCompactSupport ψ) (e) : Integrable (dens e ψ) := by
  have := locV; unfold dens kin; /-> this : Loc VV  ⊢ Integrable (fun x => (∑ i, ∑ k, dd (ee i k) ψ x ^ 2) / 2 + (VV x - e) * ψ x ^ 2) volume -/ intg c
lemma nd_int (s : ContDiff ℝ ∞ ψ) (c : HasCompactSupport ψ) : Integrable (nd ψ) := by
  have := locn; have := loce; unfold nd kin; /-> this✝ : ∀ (i : Fin 10), Loc fun x => Vn (x i);  this : ∀ (i : Fin 10), Loc (Ve i)  ⊢ Integrable (fun x => ∑ i, (∑ k, dd (ee i k) ψ x ^ 2 + (Ve i x + Vn (x i)) * ψ x ^ 2) + ψ x ^ 2) volume -/ intg c
lemma coul (x : Cfg) : coulomb nuclei x = VV x := by
  have h (i j : Fin 10) : ‖x i-x j‖⁻¹ = (if j < i then 1/‖x i-x j‖ else 0)+(if i < j then 1/‖x j-x i‖ else 0) := by
    rcases lt_trichotomy i j with h|h|h
    --> h : i < j
    · simp [h,h.not_gt,norm_sub_rev]
    --> h : i = j
    · simp [h]
    --> h : j < i
    · simp [h,h.not_gt]
  unfold coulomb VV; rw [Finset.sum_sub_distrib,Finset.sum_sub_distrib]; congr 1
  --> ⊢ ∑ x_1, ∑ j < x_1, 1 / ‖x x_1 - x j‖ = ∑ x_1, Ve x_1 x / 2
  · simp only [← Finset.sum_div, Ve, h, Finset.sum_add_distrib]
    --> ⊢ ∑ x_1, ∑ j < x_1, 1 / ‖x x_1 - x j‖ = ((∑ x_1, ∑ x_2, if x_2 < x_1 then 1 / ‖x x_1 - x x_2‖ else 0) + ∑ x_1, ∑ x_2, if x_1 < x_2 then 1 / ‖x x_2 - x x_1‖ else 0) / 2
    rw [Finset.sum_comm (f := fun i j : Fin 10 => if i < j then 1/‖x j-x i‖ else 0)]
    --> ⊢ ∑ x_1, ∑ j < x_1, 1 / ‖x x_1 - x j‖ = (… + ∑ y, ∑ x_1, if x_1 < y then 1 / ‖x y - x x_1‖ else 0) / 2
    simp only [← Finset.sum_filter, Finset.filter_gt_eq_Iio]; /-> ⊢ ∑ x_1, ∑ j < x_1, 1 / ‖x x_1 - x j‖ = (∑ x_1, ∑ j < x_1, 1 / ‖x x_1 - x j‖ + ∑ x_1, ∑ j < x_1, 1 / ‖x x_1 - x j‖) / 2 -/ ring
  --> ⊢ ∑ x_1, (List.map (fun n => n.1 / ‖x x_1 - n.2‖) nuclei).sum = ∑ x_1, Vn (x x_1)
  · simp [nuclei,Vn,ax,div_eq_mul_inv]
lemma en_eq (h : Mol.IsState ψ) (e) : ∫ x, dens e ψ x = Mol.energy ψ-nuclearRepulsion nuclei-e := by
  obtain ⟨s,c,-,n⟩ := h
  --> s : ContDiff ℝ ∞ ψ;  c : HasCompactSupport ψ;  n : ∫ (x : Fin 10 → Space), ψ x ^ 2 = 1
  have : Mol.energy ψ = ∫ x, (dens e ψ x+(nuclearRepulsion nuclei+e)*ψ x^2) := by
    unfold Particles.energy; congr 1; ext x
    --> x : Fin 10 → Space
    --> ⊢ kinetic Mol.mass ψ x + Mol.potential x * ψ x ^ 2 = dens e ψ x + (nuclearRepulsion nuclei + e) * ψ x ^ 2
    simp only [Mol,molecule,kinetic,dens,kin,dd,ee,ek,coul,← Finset.sum_div]; /-> ⊢ (∑ i, ∑ i_1, (fderiv ℝ ψ x) (Pi.single i (EuclideanSpace.single i_1 1)) ^ 2) / (2 * 1) + (VV x + nuclearRepulsion nuclei) * ψ x ^ 2 = (∑ i, ∑ k, (fderiv ℝ ψ x) (Pi.single i (EuclideanSpace.single k 1)) ^ 2) / 2 + (VV x - e) * ψ x ^ 2 + … -/ ring
  rw [this, integral_add (dens_int s c e) (by intg c), integral_const_mul,n]; /-> ⊢ ∫ (x : Cfg), dens e ψ x = (∫ (a : Cfg), dens e ψ a) + (nuclearRepulsion nuclei + e) * 1 - nuclearRepulsion nuclei - e -/ ring
lemma nd_le (h : Mol.IsState ψ) : ∫ x, nd ψ x ≤ 4*(∫ x, dens 0 ψ x)+100000 := by
  obtain ⟨s,c,-,n⟩ := h
  --> s : ContDiff ℝ ∞ ψ;  c : HasCompactSupport ψ;  n : ∫ (x : Fin 10 → Space), ψ x ^ 2 = 1
  have h1 (i a) := hardy s c (rel1 i (ax a)) (ne1 i _)
  --> h1 : ∀ (i : Fin 10) (a : ℝ), Ge (fun x => 4 * kin ψ i x - ‖x i - ax a‖⁻¹ ^ 2 * ψ x ^ 2) 0
  have h2 (i j) : Ge (fun x => 4*kin ψ i x-‖x i-x j‖⁻¹^2*ψ x^2) 0 := by
    by_cases h : j = i
    --> h : j = i
    · simp [h,kin]; /-> ⊢ Ge (fun x => 4 * ∑ k, dd (ee i k) ψ x ^ 2) 0 -/ exact ⟨by intg c, by positivity⟩
    --> h : ¬j = i
    · exact hardy s c (rel2 h) (ne2 h)
  have h3 (i) := (((h1 i (-1.274)).add (h1 i 1.274)).mul (b := 0.075) (by norm_num))
  --> h3 : ∀ (i : Fin 10), Ge (fun x => 75e-3 * (4 * kin ψ i x - ‖x i - ax (-1.274)‖⁻¹ ^ 2 * ψ x ^ 2 + (4 * kin ψ i x - ‖x i - ax 1.274‖⁻¹ ^ 2 * ψ x ^ 2))) (75e-3 * (0 + 0))
  simp only [add_zero,mul_zero] at h3
  --> h3 : ∀ (i : Fin 10), Ge … 0
  have := ((((Ge.sum h3).add (.of (nd_int s c) 1)).add (.of (dens_int s c 0) (-4))).add (.of (f := fun x => ψ x^2) (by intg c) (-100000))).fin (ae_of_all _ fun x => by
    --> x : Cfg
    --> ⊢ ∑ i, 75e-3 * (4 * kin ψ i x - ‖x i - ax (-1.274)‖⁻¹ ^ 2 * ψ x ^ 2 + (4 * kin ψ i x - ‖x i - ax 1.274‖⁻¹ ^ 2 * ψ x ^ 2)) + 1 * nd ψ x + -4 * dens 0 ψ x + -100000 * ψ x ^ 2 ≤ 0
    have : ∑ i, (0.075*(4*kin ψ i x-‖x i-ax (-1.274)‖⁻¹^2*ψ x^2+(4*kin ψ i x-‖x i-ax 1.274‖⁻¹^2*ψ x^2))+(kin ψ i x+(Ve i x+Vn (x i))*ψ x^2)) ≤ ∑ i, (2*kin ψ i x+4*(Ve i x/2-Vn (x i))*ψ x^2+6000*ψ x^2) := Finset.sum_le_sum fun i _ => by
      --> i : Fin 10;  x✝ : i ∈ Finset.univ
      --> ⊢ … + (kin ψ i x + (Ve i x + Vn (x i)) * ψ x ^ 2) ≤ 2 * kin ψ i x + 4 * (Ve i x / 2 - Vn (x i)) * ψ x ^ 2 + 6000 * ψ x ^ 2
      have q (a) := sq_nonneg ((‖x i-ax a‖⁻¹-200)*ψ x)
      --> q : ∀ (a : ℝ), 0 ≤ ((‖x i - ax a‖⁻¹ - 200) * ψ x) ^ 2
      unfold Vn; /-> ⊢ … + (kin ψ i x + (Ve i x + (6 * ‖x i - ax (-1.274)‖⁻¹ + 6 * ‖x i - ax 1.274‖⁻¹)) * ψ x ^ 2) ≤ 2 * kin ψ i x + 4 * (Ve i x / 2 - (6 * ‖x i - ax (-1.274)‖⁻¹ + 6 * ‖x i - ax 1.274‖⁻¹)) * ψ x ^ 2 + 6000 * ψ x ^ 2 -/ linarith [q 1.274,q (-1.274),kin_nn ψ i x,mul_nonneg (Ve_nn i x) (sq_nonneg (ψ x))]
    unfold nd dens VV
    --> ⊢ … + 1 * (∑ i, (kin ψ i x + (Ve i x + Vn (x i)) * ψ x ^ 2) + ψ x ^ 2) + -4 * ((∑ i, kin ψ i x) / 2 + (∑ i, (Ve i x / 2 - Vn (x i)) - 0) * ψ x ^ 2) + -100000 * ψ x ^ 2 ≤ 0
    simp only [Finset.sum_add_distrib, ← Finset.mul_sum, ← Finset.sum_mul, Finset.sum_const, Finset.card_univ, Fintype.card_fin, nsmul_eq_mul, Nat.cast_ofNat] at this ⊢
    --> this : 75e-3 * (∑ x_1, (4 * kin ψ x_1 x - ‖x x_1 - ax (-1.274)‖⁻¹ ^ 2 * ψ x ^ 2) + ∑ x_1, (4 * kin ψ x_1 x - ‖x x_1 - ax 1.274‖⁻¹ ^ 2 * ψ x ^ 2)) + (∑ x_1, kin ψ x_1 x + (∑ x_1, Ve x_1 x + ∑ x_1, Vn (x x_1)) * ψ x ^ 2) ≤ 2 * ∑ x_1, kin ψ x_1 x + (4 * ∑ i, (Ve i x / 2 - Vn (x i))) * ψ x ^ 2 + 6000 * (10 * ψ x ^ 2)
    --> ⊢ 75e-3 * (∑ x_1, (4 * kin ψ x_1 x - ‖x x_1 - ax (-1.274)‖⁻¹ ^ 2 * ψ x ^ 2) + ∑ x_1, (4 * kin ψ x_1 x - ‖x x_1 - ax 1.274‖⁻¹ ^ 2 * ψ x ^ 2)) + 1 * (∑ x_1, kin ψ x_1 x + (∑ x_1, Ve x_1 x + ∑ x_1, Vn (x x_1)) * ψ x ^ 2 + ψ x ^ 2) + -4 * ((∑ x_1, kin ψ x_1 x) / 2 + …) + -100000 * ψ x ^ 2 ≤ 0
    linarith [sq_nonneg (ψ x)])
  --> this : ((0 + 1 * ∫ (x : Cfg), nd ψ x) + -4 * ∫ (x : Cfg), dens 0 ψ x) + -100000 * ∫ (x : Cfg), ψ x ^ 2 ≤ 0
  linarith
lemma bdd : BddBelow (Mol.energy '' {ψ | Mol.IsState ψ}) := ⟨nuclearRepulsion nuclei-100000, by
  --> ⊢ nuclearRepulsion nuclei - 100000 ∈ lowerBounds (Mol.energy '' {ψ | Mol.IsState ψ})
  rintro _ ⟨ψ,h,rfl⟩
  --> ψ : (Fin 10 → Space) → ℝ;  h : ψ ∈ {ψ | Mol.IsState ψ}
  --> ⊢ nuclearRepulsion nuclei - 100000 ≤ Mol.energy ψ
  have : 0 ≤ ∫ x, nd ψ x := by unfold nd kin Ve Vn; /-> ⊢ 0 ≤ ∫ (x : Cfg), ∑ i, (∑ k, dd (ee i k) ψ x ^ 2 + (∑ j, ‖x i - x j‖⁻¹ + (6 * ‖x i - ax (-1.274)‖⁻¹ + 6 * ‖x i - ax 1.274‖⁻¹)) * ψ x ^ 2) + ψ x ^ 2 -/ positivity
  linarith [nd_le h,en_eq h 0]⟩
lemma normalize (s : ContDiff ℝ ∞ ψ) (c : HasCompactSupport ψ) (p : Pauli 5 ψ) (h : ψ ≠ fun _ => 0) : ∃ a > 0, Mol.IsState fun x => a*ψ x := by
  obtain ⟨x,hx⟩ := Function.ne_iff.1 h
  --> x : Cfg;  hx : ψ x ≠ 0
  have : 0 < ∫ x, ψ x^2 := integral_pos_of_integrable_nonneg_nonzero (x := x) (by fun_prop) (by intg c) (fun x => sq_nonneg _) (by simpa)
  refine ⟨(√(∫ x, ψ x^2))⁻¹, by positivity, by fun_prop, c.mul_left, fun i j a b x => by simp [p i j a b x], ?_⟩
  --> ⊢ ∫ (x : Fin 10 → Space), (fun x => (√(∫ (x : Cfg), ψ x ^ 2))⁻¹ * ψ x) x ^ 2 = 1
  simp only [mul_pow,integral_const_mul,inv_pow,sq_sqrt this.le]; /-> ⊢ (∫ (x : Cfg), ψ x ^ 2)⁻¹ * ∫ (a : Fin 10 → Space), ψ a ^ 2 = 1 -/ field_simp
lemma Qnn (s : ContDiff ℝ ∞ ψ) (c : HasCompactSupport ψ) (p : Pauli 5 ψ) : 0 ≤ ∫ x, dens E0 ψ x := by
  by_cases h : ψ = fun _ => 0
  --> h : ψ = fun x => 0
  · simp [h,dens,kin]
  --> h : ¬ψ = fun x => 0
  obtain ⟨a,ha,H⟩ := normalize s c p h
  --> a : ℝ;  ha : a > 0;  H : Mol.IsState fun x => a * ψ x
  have h1 := en_eq H E0
  --> h1 : ∫ (x : Cfg), dens E0 (fun x => a * ψ x) x = (Mol.energy fun x => a * ψ x) - nuclearRepulsion nuclei - E0
  have h2 : Mol.groundEnergy ≤ _ := csInf_le bdd ⟨_,H,rfl⟩
  --> h2 : Mol.groundEnergy ≤ Mol.energy fun x => a * ψ x
  have (x : Cfg) : dens E0 (fun x => a*ψ x) x = a^2*dens E0 ψ x := by
    simp [dens,kin,dd_mul contDiff_const s,mul_pow,← Finset.mul_sum]; /-> ⊢ (a ^ 2 * ∑ i, ∑ i_1, dd (ee i i_1) ψ x ^ 2) / 2 + (VV x - E0) * (a ^ 2 * ψ x ^ 2) = a ^ 2 * ((∑ i, ∑ k, dd (ee i k) ψ x ^ 2) / 2 + (VV x - E0) * ψ x ^ 2) -/ ring
  simp only [this,integral_const_mul] at h1
  --> h1 : a ^ 2 * ∫ (a : Cfg), dens E0 ψ a = (Mol.energy fun x => a * ψ x) - nuclearRepulsion nuclei - E0
  exact nonneg_of_mul_nonneg_right (a := a^2) (by rw [h1,E0]; linarith) (by positivity)
abbrev Rest := Fin 9 → Space
def ins (i : Fin 10) (y : Space) (z : Rest) : Cfg := Fin.insertNth (α := fun _ => Space) i y z
@[simp] lemma ins_i (i y z) : ins i y z i = y := by simp [ins]
@[simp] lemma upd_ins (i y z w) : update (ins i y z) i w = ins i w z := by simp [ins]
lemma ins_int (i) (f : Cfg → ℝ) : Integrable (fun p : Space × Rest => f (ins i p.1 p.2)) (volume.prod volume) ↔ Integrable f :=
  (volume_preserving_piFinSuccAbove (fun _ : Fin 10 => Space) i).symm.integrable_comp_emb (MeasurableEquiv.measurableEmbedding _)
lemma ins_eq (i) (f : Cfg → ℝ) : ∫ p : Space × Rest, f (ins i p.1 p.2) ∂(volume.prod volume) = ∫ x, f x :=
  (volume_preserving_piFinSuccAbove (fun _ : Fin 10 => Space) i).symm.integral_comp' f
lemma slice (i) {f : Cfg → ℝ} (h : Integrable f) (H : ∀ x, 0 ≤ ∫ y, f (update x i y)) : Ge f 0 := ⟨h, by
  --> ⊢ 0 ≤ ∫ (x : Cfg), f x
  rw [← ins_eq i, integral_prod_symm _ ((ins_int i f).2 h)]
  --> ⊢ 0 ≤ ∫ (y : Rest) (x : Space), f (ins i (x, y).1 (x, y).2)
  exact integral_nonneg fun z => by simpa using H (ins i 0 z)⟩
lemma dd_ev {f : Space → ℝ} (h : ContDiff ℝ ∞ f) (i j k) (x : Cfg) : dd (ee j k) (fun x => f (x i)) x = if j = i then dd (ek k) f (x i) else 0 := by
  rw [dd_aff h (fun x : Cfg => x i) (by fun_prop) (ee j k i) (by simp)]
  --> ⊢ dd (ee j k i) f (x i) = if j = i then dd (ek k) f (x i) else 0
  by_cases h : j = i <;> simp [ee,h,Ne.symm]
end
noncomputable section
variable {ψ : Cfg → ℝ}
def Wi (i : Fin 10) (x : Cfg) := VV x-E0+Vn (x i)-Ve i x
lemma Wi_upd (i x y) : Wi i (update x i y) = Wi i x := by
  have (x : Cfg) : Wi i x = ∑ j : Fin 9, ((∑ k : Fin 9, ‖x (i.succAbove j)-x (i.succAbove k)‖⁻¹)/2-Vn (x (i.succAbove j)))-E0 := by
    simp only [Wi,VV,Ve,Fin.sum_univ_succAbove _ i,norm_sub_rev (x i) (x (i.succAbove _))]
    --> ⊢ (‖x i - x i‖⁻¹ + ∑ x_1, ‖x (i.succAbove x_1) - x i‖⁻¹) / 2 - Vn (x i) + ∑ i_1, ((‖x (i.succAbove i_1) - x i‖⁻¹ + ∑ i_2, ‖x (i.succAbove i_1) - x (i.succAbove i_2)‖⁻¹) / 2 - Vn (x (i.succAbove i_1))) - E0 + Vn (x i) - (‖x i - x i‖⁻¹ + ∑ x_1, ‖x (i.succAbove x_1) - x i‖⁻¹) = …
    simp [Finset.sum_add_distrib,← Finset.sum_div]; /-> ⊢ (∑ x_1, ‖x (i.succAbove x_1) - x i‖⁻¹) / 2 - Vn (x i) + ((… + ∑ x_1, ∑ i_1, ‖x (i.succAbove x_1) - x (i.succAbove i_1)‖⁻¹) / 2 - ∑ x_1, Vn (x (i.succAbove x_1))) - E0 + Vn (x i) - … = (∑ x_1, ∑ i_1, ‖x (i.succAbove x_1) - x (i.succAbove i_1)‖⁻¹) / 2 - ∑ x_1, Vn (x (i.succAbove x_1)) - E0 -/ ring
  simp [this]
def RR (ψ : Cfg → ℝ) (i : Fin 10) (x : Cfg) := ((∑ j, kin ψ j x)-kin ψ i x)/2+Wi i x*ψ x^2
lemma RR_int (s : ContDiff ℝ ∞ ψ) (c : HasCompactSupport ψ) {b : Space → ℝ} (hb : Continuous b) (i) : Integrable fun x => b (x i)*RR ψ i x := by
  have := locV; have := locn; have := loce; unfold RR Wi kin; /-> this✝¹ : Loc VV;  this✝ : ∀ (i : Fin 10), Loc fun x => Vn (x i);  this : ∀ (i : Fin 10), Loc (Ve i)  ⊢ Integrable (fun x => b (x i) * ((∑ j, ∑ k, dd (ee j k) ψ x ^ 2 - ∑ k, dd (ee i k) ψ x ^ 2) / 2 + (VV x - E0 + Vn (x i) - Ve i x) * ψ x ^ 2)) volume -/ intg c
lemma far_bump (R : ℝ) {d : ℝ} (hd : 0 < d) : ∃ η : Space → ℝ, ContDiff ℝ ∞ η ∧ HasCompactSupport η ∧ (∀ y, ‖y‖ < R → η y = 0) ∧ 0 < ∫ y, η y^2 ∧ ∫ y, ∑ k, dd (ek k) η y^2 ≤ d*∫ y, η y^2 := by
  let f : ContDiffBump ((3:ℝ)•ek 0) := ⟨1,2,by norm_num,by norm_num⟩
  have s : ContDiff ℝ ∞ f := f.contDiff
  have p : 0 < ∫ y, f y^2 := integral_pos_of_integrable_nonneg_nonzero (x := (3:ℝ)•ek 0) (by fun_prop) (by intg f.hasCompactSupport) (fun x => sq_nonneg _) (by rw [f.one_of_mem_closedBall (by simp [f])]; /-> ⊢ 1 ^ 2 ≠ 0 -/ simp)
  obtain ⟨L,h0,h1,h2⟩ := ((eventually_gt_atTop (0:ℝ)).and ((eventually_gt_atTop R).and (((tendsto_inv_atTop_zero.pow 2).mul_const (∫ y, ∑ k, dd (ek k) f y^2)).eventually_le_const (u := d*∫ y, f y^2) (by simpa using mul_pos hd p)))).exists
  --> L : ℝ;  h0 : 0 < L;  h1 : R < L
  --> h2 : L⁻¹ ^ 2 * ∫ (y : Space), ∑ k, dd (ek k) (↑f) y ^ 2 ≤ d * ∫ (y : Space), ↑f y ^ 2
  have e (g : Space → ℝ) := Measure.integral_comp_inv_smul_of_nonneg volume g h0.le
  --> e : ∀ (g : Space → ℝ), ∫ (x : Space), g (L⁻¹ • x) = L ^ Module.finrank ℝ Space • ∫ (x : Space), g x
  refine ⟨fun y => f (L⁻¹•y), s.comp (by fun_prop), f.hasCompactSupport.comp_smul (by positivity), fun y hy => f.zero_of_le_dist ?_, ?_, ?_⟩
  --> y : Space;  hy : ‖y‖ < R  ⊢ f.rOut ≤ dist (L⁻¹ • y) (3 • ek 0)
  · have : ‖L⁻¹•y‖ ≤ 1 := by rw [norm_smul,norm_inv,norm_of_nonneg h0.le,inv_mul_le_iff₀ h0]; /-> ⊢ ‖y‖ ≤ L * 1 -/ linarith
    have : ‖(3:ℝ)•ek 0‖ = 3 := by simp [norm_smul,ek]
    rw [dist_eq_norm']; /-> ⊢ f.rOut ≤ ‖3 • ek 0 - L⁻¹ • y‖ -/ linarith [norm_sub_norm_le ((3:ℝ)•ek 0) (L⁻¹•y)]
  --> ⊢ 0 < ∫ (y : Space), (fun y => ↑f (L⁻¹ • y)) y ^ 2
  · rw [e (fun y => f y^2)]; /-> ⊢ 0 < L ^ Module.finrank ℝ Space • ∫ (x : Space), ↑f x ^ 2 -/ positivity
  --> ⊢ ∫ (y : Space), ∑ k, dd (ek k) (fun y => ↑f (L⁻¹ • y)) y ^ 2 ≤ d * ∫ (y : Space), (fun y => ↑f (L⁻¹ • y)) y ^ 2
  · have this (k y) := dd_aff (v := ek k) (x := y) s (fun y : Space => L⁻¹•y) (by fun_prop) (L⁻¹•ek k) (fun t => by module)
    --> this : ∀ (k : Fin 3) (y : Space), dd (ek k) (fun x => ↑f (L⁻¹ • x)) y = dd (L⁻¹ • ek k) (↑f) (L⁻¹ • y)
    simp only [this,dd_smul,mul_pow,← Finset.mul_sum,integral_const_mul]
    --> ⊢ L⁻¹ ^ 2 * ∫ (a : Space), ∑ i, dd (ek i) (↑f) (L⁻¹ • a) ^ 2 ≤ d * ∫ (y : Space), ↑f (L⁻¹ • y) ^ 2
    rw [e (fun y => f y^2),e (fun y => ∑ k, dd (ek k) f y^2),smul_eq_mul,smul_eq_mul,mul_left_comm,mul_left_comm d]
    --> ⊢ L ^ Module.finrank ℝ Space * (L⁻¹ ^ 2 * ∫ (x : Space), ∑ k, dd (ek k) (↑f) x ^ 2) ≤ L ^ Module.finrank ℝ Space * (d * ∫ (x : Space), ↑f x ^ 2)
    exact mul_le_mul_of_nonneg_left h2 (by positivity)
lemma sq_disj (a : Fin 10 → ℝ) (h : ∀ i j, j ≠ i → a i = 0 ∨ a j = 0) : (∑ i, a i)^2 = ∑ i, a i^2 := by
  simp only [sq,Finset.sum_mul_sum]
  --> ⊢ ∑ i, ∑ j, a i * a j = ∑ x, a x * a x
  exact Finset.sum_congr rfl fun i _ => Fintype.sum_eq_single i fun j k => mul_eq_zero.2 (h i j k)
lemma ge_prod (i y) {f : Space → ℝ} (g : Cfg → ℝ) (hf : Integrable f) (hg : Integrable fun z => g (ins i y z)) :
    Integrable (fun x : Cfg => f (x i)*g (update x i y)) ∧ ∫ x : Cfg, f (x i)*g (update x i y) = (∫ y, f y)*∫ z, g (ins i y z) := by
  rw [← ins_int i,← ins_eq i]; simp only [ins_i,upd_ins]
  --> ⊢ Integrable (fun p => f p.1 * g (ins i y p.2)) (volume.prod volume) ∧ ∫ (p : Space × Rest), f p.1 * g (ins i y p.2) ∂volume.prod volume = …
  exact ⟨hf.mul_prod hg,integral_prod_mul f fun z => g (ins i y z)⟩
lemma hvz0 (s : ContDiff ℝ ∞ ψ) (c : HasCompactSupport ψ) (p : Pauli 5 ψ) (y : Space)
    (i1 : ∀ i, Integrable fun z => RR ψ i (ins i y z)) (i2 : ∀ i, Integrable fun z => ψ (ins i y z)^2) {d : ℝ} (hd : 0 < d) :
    0 ≤ ∑ i, ((∫ z, RR ψ i (ins i y z))+11*d*∫ z, ψ (ins i y z)^2) := by
  obtain ⟨R,r,hR⟩ := c.exists_pos_le_norm
  --> R : ℝ;  r : 0 < R;  hR : ∀ (x : Cfg), R ≤ ‖x‖ → ψ x = 0
  have z (x : Cfg) (i j) (h : j ≠ i) (H : R < ‖x j‖) : ψ (update x i y) = 0 := hR _ (H.le.trans (by simpa [h] using norm_le_pi_norm (update x i y) j))
  have di := inv_pos.2 hd
  --> di : 0 < d⁻¹
  obtain ⟨η,se,ce,ze,pe,ke⟩ := far_bump (R+d⁻¹) hd
  --> η : Space → ℝ;  se : ContDiff ℝ ∞ η;  ce : HasCompactSupport η
  --> ze : ∀ (y : Space), ‖y‖ < R + d⁻¹ → η y = 0;  pe : 0 < ∫ (y : Space), η y ^ 2
  --> ke : ∫ (y : Space), ∑ k, dd (ek k) η y ^ 2 ≤ d * ∫ (y : Space), η y ^ 2
  have su (i) : ContDiff ℝ ∞ fun x : Cfg => update x i y := contDiff_pi.2 fun j => by by_cases h : j = i <;> simp [h] <;> fun_prop
  let T (i) (x : Cfg) := η (x i)*ψ (update x i y)
  have s1 (i) : ContDiff ℝ ∞ fun x : Cfg => η (x i) := by fun_prop
  have s2 (i) : ContDiff ℝ ∞ fun x : Cfg => ψ (update x i y) := s.comp (su i)
  have sT (i) : ContDiff ℝ ∞ (T i) := (s1 i).mul (s2 i)
  have cT (i) : HasCompactSupport (T i) := by
    obtain ⟨S,r',hS⟩ := ce.exists_pos_le_norm
    --> S : ℝ;  r' : 0 < S;  hS : ∀ (x : Space), S ≤ ‖x‖ → η x = 0
    refine .intro (isCompact_closedBall 0 (R+S)) fun x hx => ?_
    --> x : Cfg;  hx : x ∉ Metric.closedBall 0 (R + S)  ⊢ T i x = 0
    rw [mem_closedBall_zero_iff,pi_norm_le_iff_of_nonneg (by positivity)] at hx
    --> hx : ¬∀ (i : Fin 10), ‖x i‖ ≤ R + S
    push Not at hx; obtain ⟨j,hj⟩ := hx
    --> j : Fin 10;  hj : R + S < ‖x j‖
    by_cases h : j = i
    --> h : j = i
    · subst h; /-> ⊢ T j x = 0 -/ simp [T,hS (x j) (by linarith)]
    --> h : ¬j = i
    · simp [T,z x i j h (by linarith)]
  have Q := Qnn (ψ := fun x => ∑ i, T i x) (ContDiff.sum fun i _ => sT i) (by
    --> ⊢ HasCompactSupport fun x => ∑ i, T i x
    rw [← Finset.sum_fn]; exact Finset.sum_induction _ HasCompactSupport (fun _ _ => .add) .zero fun i _ => cT i) (fun i j a b x => by
    --> i j : Fin 10;  a : i ≠ j;  b : ↑i < 5 ↔ ↑j < 5;  x : Fin 10 → Space
    --> ⊢ (fun x => ∑ i, T i x) (x ∘ ⇑(Equiv.swap i j)) = -(fun x => ∑ i, T i x) x
    dsimp only
    --> ⊢ ∑ i_1, T i_1 (x ∘ ⇑(Equiv.swap i j)) = -∑ i, T i x
    rw [← Equiv.sum_comp (Equiv.swap i j) (fun k => T k x),← Finset.sum_neg_distrib]
    --> ⊢ ∑ i_1, T i_1 (x ∘ ⇑(Equiv.swap i j)) = ∑ x_1, -T ((Equiv.swap i j) x_1) x
    refine Finset.sum_congr rfl fun k _ => ?_
    --> k : Fin 10;  x✝ : k ∈ Finset.univ  ⊢ T k (x ∘ ⇑(Equiv.swap i j)) = -T ((Equiv.swap i j) k) x
    simp only [T]; rw [← mul_neg,← p i j a b,update_comp_equiv]; /-> ⊢ η ((x ∘ ⇑(Equiv.swap i j)) k) * ψ (update (x ∘ ⇑(Equiv.swap i j)) k y) = η (x ((Equiv.swap i j) k)) * ψ (update (x ∘ ⇑(Equiv.swap i j)) ((Equiv.symm (Equiv.swap i j)) ((Equiv.swap i j) k)) y) -/ simp)
  --> Q : 0 ≤ ∫ (x : Cfg), dens E0 (fun x => ∑ i, T i x) x
  have dj (x : Cfg) (i j) (h : j ≠ i) : x ∉ tsupport (T i) ∨ x ∉ tsupport (T j) := by
    have ct : Continuous fun x : Cfg => ‖x i‖ := by fun_prop
    simp only [notMem_tsupport_iff_eventuallyEq]
    --> ⊢ T i =ᶠ[𝓝 x] 0 ∨ T j =ᶠ[𝓝 x] 0
    by_cases H : R < ‖x i‖
    --> H : R < ‖x i‖
    · right; filter_upwards [(ct.tendsto x).eventually_const_lt H] with x hx; /-> H : R < ‖x✝ i‖;  hx : R < ‖x i‖  ⊢ T j x = 0 x -/ simp [T,z x j i h.symm hx]
    --> H : ¬R < ‖x i‖
    · left; filter_upwards [(ct.tendsto x).eventually_lt_const (u := R+d⁻¹) (by linarith)] with x hx; /-> H : ¬R < ‖x✝ i‖;  hx : ‖x i‖ < R + d⁻¹  ⊢ T i x = 0 x -/ simp [T,ze _ hx]
  have e (x) : dens E0 (fun x => ∑ i, T i x) x = ∑ i, dens E0 (T i) x := by
    have a := sq_disj (fun i => T i x) fun i j h => (dj x i j h).imp (out_supp · |>.1) (out_supp · |>.1)
    --> a : (∑ i, T i x) ^ 2 = ∑ i, T i x ^ 2
    have b (v) := sq_disj (fun i => dd v (T i) x) fun i j h => (dj x i j h).imp (out_supp · |>.2 v) (out_supp · |>.2 v)
    --> b : ∀ (v : Cfg), (∑ i, dd v (T i) x) ^ 2 = ∑ i, dd v (T i) x ^ 2
    simp only [dens,kin,dd_sum _ sT,a,b,Finset.sum_add_distrib,← Finset.sum_div,← Finset.mul_sum]
    --> ⊢ (∑ i, ∑ x_1, ∑ i_1, dd (ee i x_1) (T i_1) x ^ 2) / 2 + (VV x - E0) * ∑ i, T i x ^ 2 = (∑ i, ∑ i_1, ∑ k, dd (ee i_1 k) (T i) x ^ 2) / 2 + (VV x - E0) * ∑ i, T i x ^ 2
    congr 2; /-> ⊢ ∑ i, ∑ x_1, ∑ i_1, dd (ee i x_1) (T i_1) x ^ 2 = ∑ i, ∑ i_1, ∑ k, dd (ee i_1 k) (T i) x ^ 2 -/ exact Finset.sum_comm_cycle
  simp only [e] at Q
  --> Q : 0 ≤ ∫ (x : Cfg), ∑ i, dens E0 (T i) x
  rw [integral_finset_sum _ fun i _ => dens_int (sT i) (cT i) _] at Q
  --> Q : 0 ≤ ∑ i, ∫ (a : Cfg), dens E0 (T i) a
  refine nonneg_of_mul_nonneg_right (Q.trans ?_) pe
  --> ⊢ ∑ i, ∫ (a : Cfg), dens E0 (T i) a ≤ (∫ (y : Space), η y ^ 2) * …
  rw [Finset.mul_sum]; refine Finset.sum_le_sum fun i _ => ?_
  --> i : Fin 10;  x✝ : i ∈ Finset.univ  ⊢ ∫ (a : Cfg), dens E0 (T i) a ≤ (∫ (y : Space), η y ^ 2) * …
  have a := ge_prod i y (f := fun y => η y^2) _ (by intg ce) (i1 i)
  --> a : Integrable (fun x => η (x i) ^ 2 * RR ψ i (update x i y)) volume ∧ ∫ (x : Cfg), η (x i) ^ 2 * RR ψ i (update x i y) = (∫ (y : Space), η y ^ 2) * ∫ (z : Rest), RR ψ i (ins i y z)
  have b := ge_prod i y (f := fun y => η y^2) (fun x => ψ x^2) (by intg ce) (i2 i)
  --> b : Integrable (fun x => η (x i) ^ 2 * ψ (update x i y) ^ 2) volume ∧ ∫ (x : Cfg), η (x i) ^ 2 * ψ (update x i y) ^ 2 = (∫ (y : Space), η y ^ 2) * ∫ (z : Rest), ψ (ins i y z) ^ 2
  have k := ge_prod i y (f := fun y => ∑ k, dd (ek k) η y^2) (fun x => ψ x^2) (by intg ce) (i2 i)
  --> k : Integrable (fun x => (∑ k, dd (ek k) η (x i) ^ 2) * ψ (update x i y) ^ 2) volume ∧ ∫ (x : Cfg), (∑ k, dd (ek k) η (x i) ^ 2) * ψ (update x i y) ^ 2 = (∫ (y : Space), ∑ k, dd (ek k) η y ^ 2) * ∫ (z : Rest), ψ (ins i y z) ^ 2
  have := ((((Ge.of (dens_int (sT i) (cT i) E0) 1).add (.of a.1 (-1))).add (.of b.1 (-10*d))).add (.of k.1 (-1))).fin (ae_of_all _ fun x => by
    --> x : Cfg
    --> ⊢ 1 * dens E0 (T i) x + -1 * (η (x i) ^ 2 * RR ψ i (update x i y)) + -10 * d * (η (x i) ^ 2 * ψ (update x i y) ^ 2) + -1 * ((∑ k, dd (ek k) η (x i) ^ 2) * ψ (update x i y) ^ 2) ≤ 0
    have kk (j) : kin (T i) j x = kin ψ j (update x i y)*η (x i)^2+if j = i then (∑ k, dd (ek k) η (x i)^2)*ψ (update x i y)^2-kin ψ i (update x i y)*η (x i)^2 else 0 := by
      have this (k) := dd_aff (v := ee j k) (x := x) s _ (su i) (if j = i then 0 else ee j k) (fun t => by
        --> k : Fin 3;  t : ℝ  ⊢ update (x + t • ee j k) i y = update x i y + t • if j = i then 0 else ee j k
        funext m; /-> m : Fin 10  ⊢ update (x + t • ee j k) i y m = (update x i y + t • if j = i then 0 else ee j k) m -/ by_cases h : j = i <;> by_cases g : m = i <;> simp [h,g,ee,Ne.symm])
      --> this : ∀ (k : Fin 3), dd (ee j k) (fun x => ψ (update x i y)) x = dd (if j = i then 0 else ee j k) ψ (update x i y)
      simp only [kin,T,dd_mul (s1 i) (s2 i),dd_ev se,this,Fin.sum_univ_three]
      by_cases h : j = i <;> simp [h] <;> ring
    have v : Ve i x*T i x^2 ≤ 10*d*T i x^2 := by
      by_cases h : T i x = 0
      --> h : T i x = 0
      · simp [h]
      --> h : ¬T i x = 0
      gcongr
      --> ⊢ Ve i x ≤ 10 * d
      refine (Finset.sum_le_card_nsmul _ _ d fun j _ => ?_).trans (by simp)
      --> j : Fin 10;  x✝ : j ∈ Finset.univ  ⊢ ‖x i - x j‖⁻¹ ≤ d
      by_cases g : j = i
      --> g : j = i
      · simp [g,hd.le]
      --> g : ¬j = i
      have h1 := mt (ze (x i)) (mul_ne_zero_iff.1 h).1
      --> h1 : ¬‖x i‖ < R + d⁻¹
      have h2 := mt (z x i j g) (mul_ne_zero_iff.1 h).2
      --> h2 : ¬R < ‖x j‖
      exact inv_le_of_inv_le₀ hd (by linarith [norm_sub_norm_le (x i) (x j)])
    simp only [dens,RR,Wi_upd,kk,Finset.sum_add_distrib,← Finset.sum_mul,Finset.sum_ite_eq',Finset.mem_univ,if_true]
    --> ⊢ 1 * (((∑ i_1, kin ψ i_1 (update x i y)) * η (x i) ^ 2 + ((∑ k, dd (ek k) η (x i) ^ 2) * ψ (update x i y) ^ 2 - kin ψ i (update x i y) * η (x i) ^ 2)) / 2 + (VV x - E0) * T i x ^ 2) + -1 * (η (x i) ^ 2 * ((∑ i_1, kin ψ i_1 (update x i y) - kin ψ i (update x i y)) / 2 + Wi i x * ψ (update x i y) ^ 2)) + … + … ≤ 0
    have w := mul_nonneg (Vn_nn (x i)) (sq_nonneg (T i x))
    --> w : 0 ≤ Vn (x i) * T i x ^ 2
    simp only [T,Wi] at v w ⊢
    --> v : Ve i x * (η (x i) * ψ (update x i y)) ^ 2 ≤ 10 * d * (η (x i) * ψ (update x i y)) ^ 2
    --> w : 0 ≤ Vn (x i) * (η (x i) * ψ (update x i y)) ^ 2
    --> ⊢ 1 * (… + (VV x - E0) * (η (x i) * ψ (update x i y)) ^ 2) + -1 * (η (x i) ^ 2 * (… + (VV x - E0 + Vn (x i) - Ve i x) * ψ (update x i y) ^ 2)) + … + … ≤ 0
    linarith [show 0 ≤ (∑ k, dd (ek k) η (x i)^2)*ψ (update x i y)^2 by positivity])
  --> this : (((1 * ∫ (x : Cfg), dens E0 (T i) x) + -1 * ∫ (x : Cfg), η (x i) ^ 2 * RR ψ i (update x i y)) + -10 * d * ∫ (x : Cfg), η (x i) ^ 2 * ψ (update x i y) ^ 2) + -1 * ∫ (x : Cfg), (∑ k, dd (ek k) η (x i) ^ 2) * ψ (update x i y) ^ 2 ≤ 0
  rw [a.2,b.2,k.2] at this
  --> this : (1 * ∫ (x : Cfg), dens E0 (T i) x) + -1 * ((∫ (y : Space), η y ^ 2) * ∫ (z : Rest), RR ψ i (ins i y z)) + -10 * d * ((∫ (y : Space), η y ^ 2) * ∫ (z : Rest), ψ (ins i y z) ^ 2) + -1 * ((∫ (y : Space), ∑ k, dd (ek k) η y ^ 2) * ∫ (z : Rest), ψ (ins i y z) ^ 2) ≤ 0
  linarith [mul_le_mul_of_nonneg_right ke (show 0 ≤ ∫ z, ψ (ins i y z)^2 by positivity)]
lemma hvz (s : ContDiff ℝ ∞ ψ) (c : HasCompactSupport ψ) (p : Pauli 5 ψ) {b : Space → ℝ} (hb : Continuous b) (b0 : ∀ y, 0 ≤ b y) :
    Ge (fun x => ∑ i, b (x i)*RR ψ i x) 0 := by
  have I := RR_int s c hb
  --> I : ∀ (i : Fin 10), Integrable (fun x => b (x i) * RR ψ i x) volume
  have J (i) := (ins_int i _).2 (I i)
  --> J : ∀ (i : Fin 10), Integrable (fun p => b (ins i p.1 p.2 i) * RR ψ i (ins i p.1 p.2)) (volume.prod volume)
  refine ⟨integrable_finset_sum _ fun i _ => I i, ?_⟩
  --> ⊢ 0 ≤ ∫ (x : Cfg), (fun x => ∑ i, b (x i) * RR ψ i x) x
  have this (i) := (ins_eq i _).symm.trans (integral_prod _ (J i)) |> @id (∫ x, b (x i)*RR ψ i x = _)
  --> this : ∀ (i : Fin 10), ∫ (x : Cfg), b (x i) * RR ψ i x = ∫ (x : Space) (y : Rest), b (ins i (x, y).1 (x, y).2 i) * RR ψ i (ins i (x, y).1 (x, y).2)
  rw [integral_finset_sum _ fun i _ => I i]; simp only [this]
  --> ⊢ 0 ≤ ∑ x, ∫ (x_1 : Space) (y : Rest), b (ins x x_1 y x) * RR ψ x (ins x x_1 y)
  rw [← integral_finset_sum _ fun i _ => (J i).integral_prod_left]
  --> ⊢ 0 ≤ ∫ (a : Space), ∑ i, ∫ (y : Rest), b (ins i (a, y).1 (a, y).2 i) * RR ψ i (ins i (a, y).1 (a, y).2)
  apply integral_nonneg_of_ae
  --> ⊢ 0 ≤ᵐ[volume] fun x => ∑ i, ∫ (y : Rest), b (ins i (x, y).1 (x, y).2 i) * RR ψ i (ins i (x, y).1 (x, y).2)
  filter_upwards [ae_all_iff.2 fun i => ((ins_int i _).2 (RR_int s c (continuous_const (y := 1)) i)).prod_right_ae, ae_all_iff.2 fun i => ((ins_int i (fun x => ψ x^2)).2 (by intg c)).prod_right_ae] with y h1 h2
  --> y : Space;  h1 : ∀ (i : Fin 10), Integrable (fun y_1 => 1 * RR ψ i (ins i y y_1)) volume
  --> h2 : ∀ (i : Fin 10), Integrable (fun y_1 => ψ (ins i y y_1) ^ 2) volume
  --> ⊢ 0 y ≤ ∑ i, ∫ (y_1 : Rest), b (ins i y y_1 i) * RR ψ i (ins i y y_1)
  simp only [ins_i,integral_const_mul,← Finset.mul_sum,one_mul] at h1 ⊢
  --> h1 : ∀ (i : Fin 10), Integrable (fun y_1 => RR ψ i (ins i y y_1)) volume
  --> ⊢ 0 y ≤ b y * ∑ i, ∫ (a : Rest), RR ψ i (ins i y a)
  refine mul_nonneg (b0 y) ?_
  --> ⊢ 0 ≤ ∑ i, ∫ (a : Rest), RR ψ i (ins i y a)
  have ct : Continuous fun d : ℝ => ∑ i, ((∫ z, RR ψ i (ins i y z))+11*d*∫ z, ψ (ins i y z)^2) := by fun_prop
  simpa using ge_of_tendsto (ct.continuousWithinAt (s := Set.Ioi 0) (x := 0)) (eventually_nhdsWithin_of_forall fun d hd => hvz0 s c p y h1 h2 hd)
lemma sl_sm (s : ContDiff ℝ ∞ ψ) (x i) : ContDiff ℝ ∞ fun y => ψ (update x i y) := s.comp (contDiff_update _ _ _)
lemma sl_cs (c : HasCompactSupport ψ) (x : Cfg) (i) : HasCompactSupport fun y => ψ (update x i y) := c.comp_isClosedEmbedding (isClosedEmbedding_update x i)
lemma sl_dd (s : ContDiff ℝ ∞ ψ) (x i k y) : dd (ek k) (fun y => ψ (update x i y)) y = dd (ee i k) ψ (update x i y) :=
  dd_aff s _ (contDiff_update _ _ _) _ fun t => by funext j; /-> j : Fin 10  ⊢ update x i (y + t • ek k) j = (update x i y + t • ee i k) j -/ by_cases h : j = i <;> simp [h,ee]
def amp (G : Space → ℝ) (ψ : Cfg → ℝ) (i : Fin 10) (x : Cfg) := ∫ y, G y*ψ (update x i y)
@[simp] lemma amp_upd (G i x y) : amp G ψ i (update x i y) = amp G ψ i x := by simp [amp]
variable {G : Space → ℝ}
lemma amp_L2 (s : ContDiff ℝ ∞ ψ) (c : HasCompactSupport ψ) (m : Measurable G) (g : MemLp G 2) (i) : MemLp (fun x => G (x i)*amp G ψ i x) 2 := by
  have sm := s.continuous.measurable
  --> sm : Measurable ψ
  have ma : Measurable (amp G ψ i) := (StronglyMeasurable.integral_prod_right' (f := fun p : Cfg × Space => G p.2*ψ (update p.1 i p.2)) (Measurable.stronglyMeasurable (by fun_prop))).measurable
  rw [memLp_two_iff_integrable_sq (Measurable.aestronglyMeasurable (by fun_prop))]
  --> ⊢ Integrable (fun x => (G (x i) * amp G ψ i x) ^ 2) volume
  have I := ((ins_int i (fun x => ψ x^2)).2 (by intg c)).integral_prod_right
  --> I : Integrable (fun y => ∫ (x : Space), ψ (ins i (x, y).1 (x, y).2) ^ 2) volume
  have n0 : 0 ≤ ∫ y, G y^2 := by positivity
  have mi : Measurable (ins i 0) := Continuous.measurable (by unfold ins; /-> ⊢ Continuous fun z => i.insertNth 0 z -/ fun_prop)
  have := (ge_prod i 0 (fun x => amp G ψ i x^2) g.integrable_sq ((I.const_mul (((∫ y, G y^2)+1)^2)).mono' (Measurable.aestronglyMeasurable (by fun_prop)) (ae_of_all _ fun z => by
    --> z : Rest
    --> ⊢ ‖amp G ψ i (ins i 0 z) ^ 2‖ ≤ ((∫ (y : Space), G y ^ 2) + 1) ^ 2 * ∫ (x : Space), ψ (ins i (x, z).1 (x, z).2) ^ 2
    have u : MemLp (fun y => ψ (ins i y z)) 2 := by simpa using (sl_sm s (ins i 0 z) i).continuous.memLp_of_hasCompactSupport (p := 2) (μ := volume) (sl_cs c _ i)
    simp only [amp,upd_ins,norm_pow,norm_eq_abs,sq_abs]
    --> ⊢ (∫ (y : Space), G y * ψ (ins i y z)) ^ 2 ≤ ((∫ (y : Space), G y ^ 2) + 1) ^ 2 * ∫ (x : Space), ψ (ins i x z) ^ 2
    set a := ∫ y, G y*ψ (ins i y z)
    --> ⊢ a ^ 2 ≤ ((∫ (y : Space), G y ^ 2) + 1) ^ 2 * ∫ (x : Space), ψ (ins i x z) ^ 2
    set n := ∫ y, G y^2
    --> ⊢ a ^ 2 ≤ (n + 1) ^ 2 * ∫ (x : Space), ψ (ins i x z) ^ 2
    have : -a^2*n+2*a*(n+1)*a+ -(n+1)^2*_ ≤ 0 := (((Ge.of g.integrable_sq (-a^2)).add (.of (g.integrable_mul u) (2*a*(n+1)))).add (.of u.integrable_sq (-(n+1)^2))).fin (ae_of_all _ fun y => by simp only [Pi.mul_apply]; /-> y : Space  ⊢ -a ^ 2 * G y ^ 2 + 2 * a * (n + 1) * (G y * ψ (ins i y z)) + -(n + 1) ^ 2 * ψ (ins i y z) ^ 2 ≤ 0 -/ linarith [sq_nonneg (a*G y-(n+1)*ψ (ins i y z))])
    --> this : -a ^ 2 * n + 2 * a * (n + 1) * a + -(n + 1) ^ 2 * ∫ (x : Space), ψ (ins i x z) ^ 2 ≤ 0
    linarith [mul_nonneg n0 (sq_nonneg a),sq_nonneg a]))).1
  --> this : Integrable (fun x => G (x i) ^ 2 * amp G ψ i (update x i 0) ^ 2) volume
  simpa [mul_pow] using this
lemma pauli (s : ContDiff ℝ ∞ ψ) (c : HasCompactSupport ψ) (p : Pauli 5 ψ) (m : Measurable G) (g : MemLp G 2) (g1 : Integrable G) :
    Ge (fun x => 2*(∫ y, G y^2)^2*ψ x^2-∑ i, (G (x i)*amp G ψ i x)^2) 0 := by
  have L := amp_L2 s c m g
  --> L : ∀ (i : Fin 10), MemLp (fun x => G (x i) * amp G ψ i x) 2 volume
  have u : MemLp ψ 2 := s.continuous.memLp_of_hasCompactSupport c
  set n := ∫ y, G y^2
  --> ⊢ Ge (fun x => 2 * n ^ 2 * ψ x ^ 2 - ∑ i, (G (x i) * amp G ψ i x) ^ 2) 0
  let P (i) (x : Cfg) := G (x i)*amp G ψ i x
  have a (i) : Ge (fun x => n*(P i x*ψ x)-P i x^2) 0 := slice i ((((L i).integrable_mul u).const_mul n).sub (L i).integrable_sq) fun x => by
    --> i : Fin 10;  x : Fin 10 → Space
    --> ⊢ 0 ≤ ∫ (y : Space), n * (P i (update x i y) * ψ (update x i y)) - P i (update x i y) ^ 2
    have : Integrable fun y => G y*ψ (update x i y) := g.integrable_mul ((sl_sm s x i).continuous.memLp_of_hasCompactSupport (p := 2) (sl_cs c _ i))
    simp only [P,amp_upd,update_self,mul_pow,mul_right_comm _ (amp G ψ i x)]
    --> ⊢ 0 ≤ ∫ (y : Space), n * (G y * ψ (update x i y) * amp G ψ i x) - G y ^ 2 * amp G ψ i x ^ 2
    rw [integral_sub ((this.mul_const _).const_mul _) (g.integrable_sq.mul_const _),integral_const_mul,integral_mul_const,integral_mul_const]
    --> ⊢ 0 ≤ n * ((∫ (a : Space), G a * ψ (update x i a)) * amp G ψ i x) - (∫ (a : Space), G a ^ 2) * amp G ψ i x ^ 2
    simp [n,amp,sq]
  have b (i j : Fin 10) : Ge (fun x => if i ≠ j ∧ (i.val < 5 ↔ j.val < 5) then -(P i x*P j x) else 0) 0 := by
    split_ifs with h
    swap; /-> h : ¬(i ≠ j ∧ (↑i < 5 ↔ ↑j < 5))  ⊢ Ge (fun x => 0) 0 -/ simp [Ge]
    --> h : i ≠ j ∧ (↑i < 5 ↔ ↑j < 5)  ⊢ Ge (fun x => -(P i x * P j x)) 0
    refine slice i ((L i).integrable_mul (L j)).neg fun x => ?_
    --> x : Fin 10 → Space  ⊢ 0 ≤ ∫ (y : Space), -(P i (update x i y) * P j (update x i y))
    let F (y z) := ψ (update (update x i y) j z)*(G y*G z)
    obtain ⟨C,hC⟩ := c.exists_bound_of_continuous s.continuous
    --> C : ℝ;  hC : ∀ (x : Cfg), ‖ψ x‖ ≤ C
    have sw := integral_integral_swap (f := F) (μ := volume) (ν := volume) ((g1.mul_prod g1).bdd_mul (c := C) (f := fun p : Space × Space => ψ (update (update x i p.1) j p.2)) (Continuous.aestronglyMeasurable (by fun_prop)) (ae_of_all _ fun _ => hC _))
    --> sw : ∫ (x : Space) (y : Space), F x y = ∫ (y : Space) (x : Space), F x y
    have an (y z) : F z y = -F y z := by
      have : update (update x i z) j y = update (update x i y) j z ∘ Equiv.swap i j := by
        have := h.1; funext k; simp only [comp,update_apply,Equiv.swap_apply_def]; /-> this : i ≠ j;  k : Fin 10  ⊢ (if k = j then y else if k = i then z else x k) = if (if k = i then j else if k = j then i else k) = j then z else if (if k = i then j else if k = j then i else k) = i then y else x (if k = i then j else if k = j then i else k) -/ split_ifs <;> first | rfl | omega
      simp only [F]; rw [this,p i j h.1 h.2]; /-> ⊢ -ψ (update (update x i y) j z) * (G z * G y) = -(ψ (update (update x i y) j z) * (G y * G z)) -/ ring
    have z : ∫ y, ∫ z, F y z = 0 := by
      conv_rhs at sw => enter [2,y,2,z]; rw [an y z]
      --> sw : ∫ (x : Space) (y : Space), F x y = ∫ (y : Space) (z : Space), -F y z
      simp only [integral_neg] at sw; /-> sw : ∫ (x : Space) (y : Space), F x y = -∫ (x : Space) (y : Space), F x y -/ linarith
    have this (y) : P i (update x i y)*P j (update x i y) = amp G ψ i x*G (x j)*∫ z, F y z := by
      have : ∫ z, F y z = G y*amp G ψ j (update x i y) := by rw [amp,← integral_const_mul]; congr 1; ext; simp only [F]; /-> ⊢ ψ (update (update x i y) j x✝) * (G y * G x✝) = G y * (G x✝ * ψ (update (update x i y) j x✝)) -/ ring
      simp [P,this,h.1.symm]; /-> ⊢ G y * amp G ψ i x * (G (x j) * amp G ψ j (update x i y)) = amp G ψ i x * G (x j) * (G y * amp G ψ j (update x i y)) -/ ring
    simp [this,integral_neg,integral_const_mul,z]
  have := ((Ge.sum a).mul zero_le_two).add (Ge.sum fun i => Ge.sum (b i))
  --> this : Ge (fun x => 2 * ∑ i, (n * (P i x * ψ x) - P i x ^ 2) + ∑ i, ∑ i_1, if i ≠ i_1 ∧ (↑i < 5 ↔ ↑i_1 < 5) then -(P i x * P i_1 x) else 0) (2 * 0 + 0)
  rw [mul_zero,add_zero] at this
  --> this : Ge (fun x => 2 * ∑ i, (n * (P i x * ψ x) - P i x ^ 2) + ∑ i, ∑ i_1, if i ≠ i_1 ∧ (↑i < 5 ↔ ↑i_1 < 5) then -(P i x * P i_1 x) else 0) 0
  refine this.mono ((u.integrable_sq.const_mul _).sub (integrable_finset_sum _ fun i _ => (L i).integrable_sq)) fun x => ?_
  --> x : Cfg
  --> ⊢ (2 * ∑ i, (n * (P i x * ψ x) - P i x ^ 2) + ∑ i, ∑ i_1, if i ≠ i_1 ∧ (↑i < 5 ↔ ↑i_1 < 5) then -(P i x * P i_1 x) else 0) ≤ …
  change _ ≤ _-∑ i, P i x^2
  --> ⊢ … ≤ 2 * n ^ 2 * ψ x ^ 2 - ∑ i, P i x ^ 2
  clear_value P
  simp [Fin.sum_univ_succ,-Finset.sum_sub_distrib]
  linarith [sq_nonneg (n*ψ x-P 0 x-P 1 x-P 2 x-P 3 x-P 4 x),sq_nonneg (n*ψ x-P 5 x-P 6 x-P 7 x-P 8 x-P 9 x)]
end
noncomputable section
section
variable {ι : Type} {t m n f f0 f1 g g0 g1 : ι → ℝ}
abbrev fl (t : ι → ℝ) := comap t (𝓝 0)
structure Ex (t m f f0 f1 : ι → ℝ) : Prop where
  a : f0 =O[fl t] m
  b : f1 =O[fl t] m
  c : (fun s => f s-f0 s-t s*f1 s) =o[fl t] fun s => t s*m s
lemma tsm (h : f =O[fl t] m) : (fun s => t s*f s) =o[fl t] m := by
  simpa using ((isLittleO_one_iff ℝ).2 (tendsto_comap (f := t))).mul_isBigO h
lemma Ex.const (h : f =O[fl t] m) : Ex t m f f fun _ => 0 := ⟨h,isBigO_zero _ _,by simp⟩
lemma Ex.add (h : Ex t m f f0 f1) (k : Ex t m g g0 g1) : Ex t m (fun s => f s+g s) (fun s => f0 s+g0 s) (fun s => f1 s+g1 s) :=
  ⟨h.a.add k.a,h.b.add k.b,(h.c.add k.c).congr_left fun s => by ring⟩
lemma Ex.cm (h : Ex t m f f0 f1) (c : ℝ) : Ex t m (fun s => c*f s) (fun s => c*f0 s) (fun s => c*f1 s) :=
  ⟨h.a.const_mul_left c,h.b.const_mul_left c,(h.c.const_mul_left c).congr_left fun s => by ring⟩
lemma Ex.mono (h : Ex t m f f0 f1) (k : m =O[fl t] n) : Ex t n f f0 f1 := ⟨h.a.trans k,h.b.trans k,h.c.trans_isBigO ((isBigO_refl _ _).mul k)⟩
lemma Ex.mul (h : Ex t m f f0 f1) (k : Ex t n g g0 g1) : Ex t (fun s => m s*n s) (fun s => f s*g s) (fun s => f0 s*g0 s) (fun s => f0 s*g1 s+f1 s*g0 s) := by
  have d : (fun s => g s-g0 s) =o[fl t] n := ((k.c.trans (tsm (isBigO_refl _ _))).add (tsm k.b)).congr_left fun s => by ring
  have a := (h.c.mul_isBigO (d.isBigO.add k.a)).congr_right fun s => mul_assoc _ _ _
  --> a : (fun x => (f x - f0 x - t x * f1 x) * (g x - g0 x + g0 x)) =o[fl t] fun s => t s * (m s * n s)
  have b := (h.a.mul_isLittleO k.c).congr_right fun s => mul_left_comm _ _ _
  --> b : (fun x => f0 x * (g x - g0 x - t x * g1 x)) =o[fl t] fun s => t s * (m s * n s)
  have c := (((isBigO_refl t _).mul h.b).mul_isLittleO d).congr_right fun s => mul_assoc _ _ _
  --> c : (fun x => t x * f1 x * (g x - g0 x)) =o[fl t] fun s => t s * (m s * n s)
  exact ⟨h.a.mul k.a,(h.a.mul k.b).add (h.b.mul k.a),((a.add b).add c).congr_left fun s => by ring⟩
lemma Ex.sum {κ : Type} {f f0 f1 : κ → ι → ℝ} (h : ∀ i, Ex t m (f i) (f0 i) (f1 i)) (S : Finset κ) : Ex t m (fun s => ∑ i ∈ S, f i s) (fun s => ∑ i ∈ S, f0 i s) (fun s => ∑ i ∈ S, f1 i s) := by
  induction S using Finset.cons_induction with
  --> ⊢ Ex t m (fun s => ∑ i ∈ ∅, f i s) (fun s => ∑ i ∈ ∅, f0 i s) fun s => ∑ i ∈ ∅, f1 i s
  | empty => exact .const (isBigO_zero _ _)
  --> a : κ;  h✝ : a ∉ S
  --> ih : Ex t m (fun s => ∑ i ∈ S, f i s) (fun s => ∑ i ∈ S, f0 i s) fun s => ∑ i ∈ S, f1 i s
  --> ⊢ Ex t m (fun s => ∑ i ∈ Finset.cons a S h✝, f i s) (fun s => ∑ i ∈ Finset.cons a S h✝, f0 i s) fun s => ∑ i ∈ Finset.cons a S h✝, f1 i s
  | cons a S _ ih => simp only [Finset.sum_cons]; /-> ⊢ Ex t m (fun s => f a s + ∑ i ∈ S, f i s) (fun s => f0 a s + ∑ i ∈ S, f0 i s) fun s => f1 a s + ∑ i ∈ S, f1 i s -/ exact (h a).add ih
lemma Ex.comp {E : Type} [NormedAddCommGroup E] [NormedSpace ℝ E] {φ : E → ℝ} {L : E →L[ℝ] ℝ} (h : HasFDerivAt φ L 0) {k k1 : ι → E}
    (a : k =O[fl t] fun _ => (1:ℝ)) (b : k1 =o[fl t] fun _ => (1:ℝ)) : Ex t (fun _ => 1) (fun s => φ (t s•(k s+k1 s))) (fun _ => φ 0) fun s => L (k s) := by
  have c : (fun s => t s•(k s+k1 s)) =O[fl t] fun s => t s*1 := (isBigO_refl t _).smul (a.add b.isBigO)
  have d := (h.isLittleO.comp_tendsto (c.trans_tendsto (by simpa using tendsto_comap (f := t) (x := 𝓝 0))))
  --> d : ((fun x' => φ x' - φ 0 - L (x' - 0)) ∘ fun s => t s • (k s + k1 s)) =o[fl t] ((fun x' => x' - 0) ∘ fun s => t s • (k s + k1 s))
  simp only [comp_def,sub_zero] at d
  --> d : (fun x => φ (t x • (k x + k1 x)) - φ 0 - L (t x • (k x + k1 x))) =o[fl t] fun s => t s • (k s + k1 s)
  exact ⟨isBigO_const_one _ _ _,(L.isBigO_comp _ _).trans a,((d.trans_isBigO c).add ((isBigO_refl t _).mul_isLittleO ((L.isBigO_comp _ _).trans_isLittleO b))).congr_left fun s => by simp; /-> s : ι  ⊢ φ (t s • k s + t s • k1 s) - φ 0 - (t s * L (k s) + t s * L (k1 s)) + t s * L (k1 s) = φ (t s • k s + t s • k1 s) - φ 0 - t s * L (k s) -/ ring⟩
lemma bO {l : Filter ι} (C : ℝ) (h : ∀ s, |f s| ≤ C) : f =O[l] fun _ => (1:ℝ) := .of_bound C (.of_forall (by simpa using h))
lemma lO {l : Filter ι} (h : ∀ s, |f s| ≤ m s) : f =O[l] m := isBigO_of_le _ fun s => (h s).trans (le_abs_self _)
def frc (y v : Space) := inner ℝ y v*‖y‖⁻¹^3
lemma ex_coul (t : ι → ℝ) (y v : ι → Space) (K : NNReal) (h : ∀ s, ‖v s‖ ≤ K*‖y s‖) :
    Ex t (fun s => ‖y s‖⁻¹) (fun s => ‖y s-t s•v s‖⁻¹) (fun s => ‖y s‖⁻¹) fun s => frc (y s) (v s) := by
  have d : HasDerivAt (fun x : ℝ => (√(1+x))⁻¹) (-1/2) 0 := ((((hasDerivAt_id' (0:ℝ)).const_add 1).sqrt (by simp)).inv (by simp)).congr_deriv (by norm_num)
  have a : (fun s => inner ℝ (y s) (v s)/‖y s‖^2) =O[fl t] fun _ => (1:ℝ) := bO K fun s => by
    --> s : ι  ⊢ |inner ℝ (y s) (v s) / ‖y s‖ ^ 2| ≤ ↑K
    rw [abs_div,abs_sq]; /-> ⊢ |inner ℝ (y s) (v s)| / ‖y s‖ ^ 2 ≤ ↑K -/ exact div_le_of_le_mul₀ (by positivity) K.2 (by nlinarith [abs_real_inner_le_norm (y s) (v s),h s,norm_nonneg (y s)])
  --> a : (fun s => inner ℝ (y s) (v s) / ‖y s‖ ^ 2) =O[fl t] fun x => 1
  have b : (fun s => (‖v s‖/‖y s‖)^2) =O[fl t] fun _ => (1:ℝ) := bO (K^2) fun s => by
    --> s : ι  ⊢ |(‖v s‖ / ‖y s‖) ^ 2| ≤ ↑K ^ 2
    rw [abs_sq]; gcongr; /-> ⊢ ‖v s‖ / ‖y s‖ ≤ ↑K -/ exact div_le_of_le_mul₀ (by positivity) K.2 (h s)
  --> b : (fun s => (‖v s‖ / ‖y s‖) ^ 2) =O[fl t] fun x => 1
  convert (Ex.const (isBigO_refl (fun s => ‖y s‖⁻¹) _)).mul (Ex.comp d.hasFDerivAt (a.const_mul_left (-2)) (tsm b)) using 2 with s s s s
  --> s : ι  ⊢ ‖y s‖⁻¹ = ‖y s‖⁻¹ * 1
  · simp
  --> s : ι
  --> ⊢ ‖y s - t s • v s‖⁻¹ = ‖y s‖⁻¹ * (√(1 + t s • (-2 * (inner ℝ (y s) (v s) / ‖y s‖ ^ 2) + t s * (‖v s‖ / ‖y s‖) ^ 2)))⁻¹
  · by_cases z : y s = 0
    --> z : y s = 0
    · have := h s; simp [z] at this; /-> this : v s = 0 -/ simp [z,this]
    --> z : ¬y s = 0
    have z := norm_pos_iff.2 z
    --> z : 0 < ‖y s‖
    rw [← mul_inv]; congr 1
    --> ⊢ ‖y s - t s • v s‖ = ‖y s‖ * √(1 + t s • (-2 * (inner ℝ (y s) (v s) / ‖y s‖ ^ 2) + t s * (‖v s‖ / ‖y s‖) ^ 2))
    conv_rhs => arg 1; rw [← sqrt_sq z.le]
    --> ⊢ ‖y s - t s • v s‖ = √(‖y s‖ ^ 2) * …
    rw [← sqrt_mul (by positivity),← sqrt_sq (norm_nonneg (y s-_))]; congr 1
    --> ⊢ ‖y s - t s • v s‖ ^ 2 = ‖y s‖ ^ 2 * …
    simp [norm_sub_sq_real,inner_smul_right,norm_smul,mul_pow]; field_simp; /-> ⊢ ‖y s‖ ^ 2 - 2 * t s * inner ℝ (y s) (v s) + t s ^ 2 * ‖v s‖ ^ 2 = ‖y s‖ ^ 2 + t s * (-(2 * inner ℝ (y s) (v s)) + t s * ‖v s‖ ^ 2) -/ ring
  --> s : ι  ⊢ ‖y s‖⁻¹ = ‖y s‖⁻¹ * (√(1 + 0))⁻¹
  · simp
  --> s : ι
  --> ⊢ frc (y s) (v s) = ‖y s‖⁻¹ * (ContinuousLinearMap.toSpanSingleton ℝ (-1 / 2)) (-2 * (inner ℝ (y s) (v s) / ‖y s‖ ^ 2)) + 0 * (√(1 + 0))⁻¹
  · simp [frc]; /-> ⊢ inner ℝ (y s) (v s) * (‖y s‖ ^ 3)⁻¹ = -(‖y s‖⁻¹ * (2 * (inner ℝ (y s) (v s) / ‖y s‖ ^ 2) * (-1 / 2))) -/ ring
lemma ex_det (t : ι → ℝ) (A : ι → Cfg →L[ℝ] Cfg) (h : A =O[fl t] fun _ => (1:ℝ)) :
    Ex t (fun _ => 1) (fun s => (1+t s•A s).det) (fun _ => 1) fun s => ∑ i, ∑ k, A s (ee i k) i k := by
  let b := Pi.basis fun _ : Fin 10 => (EuclideanSpace.basisFun (Fin 3) ℝ).toBasis
  have e (A : Cfg →L[ℝ] Cfg) (p q) : LinearMap.toMatrix b b A.toLinearMap p q = A (ee q.1 q.2) p.1 p.2 := by
    simp [LinearMap.toMatrix_apply,b,ee,ek]
  have e2 (A : Cfg →L[ℝ] Cfg) : A.det = (LinearMap.toMatrix b b A.toLinearMap).det := (LinearMap.det_toMatrix b _).symm
  have gen {κ : Type} [Fintype κ] [DecidableEq κ] (M : (Cfg →L[ℝ] Cfg) → Matrix κ κ ℝ) (h : ∀ p q, ContDiff ℝ ∞ fun A => M A p q) : ContDiff ℝ ∞ fun A => (M A).det := by
    simp only [Matrix.det_apply']; /-> ⊢ ContDiff ℝ ∞ fun A => ∑ σ, ↑↑(Equiv.Perm.sign σ) * ∏ i, M A (σ i) i -/ exact ContDiff.sum fun _ _ => contDiff_const.mul (contDiff_prod fun _ _ => h _ _)
  have s : ContDiff ℝ ∞ fun A : Cfg →L[ℝ] Cfg => (1+A).det := by
    simp only [e2]; apply gen; intro p q; simp only [e]
    --> p q : (_ : Fin 10) × Fin 3  ⊢ ContDiff ℝ ∞ fun A => ((1 + A) (ee q.fst q.snd) p.fst).ofLp p.snd
    exact (co_sm _).comp (contDiff_pi.1 ((contDiff_const.add contDiff_id).clm_apply contDiff_const) _)
  have g2 {κ : Type} [Fintype κ] [DecidableEq κ] (M : Matrix κ κ ℝ) : HasDerivAt (fun t : ℝ => (1+t•M).det) M.trace 0 := by
    rw [funext fun r => Matrix.det_one_add_smul r M]
    --> ⊢ HasDerivAt (fun r => 1 + M.trace * r + Polynomial.eval r (1 + Polynomial.X • M.map ⇑Polynomial.C).det.divX.divX * r ^ 2) M.trace 0
    exact ((((hasDerivAt_id' (0:ℝ)).const_mul _).const_add 1).add ((Polynomial.hasDerivAt _ _).mul (hasDerivAt_pow 2 _))).congr_deriv (by simp)
  have d (B) : fderiv ℝ (fun A : Cfg →L[ℝ] Cfg => (1+A).det) 0 B = (LinearMap.toMatrix b b B.toLinearMap).trace := dd_eq s (by
    --> B : Cfg →L[ℝ] Cfg
    --> ⊢ HasDerivAt (fun t => (1 + (0 + t • B)).det) ((LinearMap.toMatrix b b) ↑B).trace 0
    simpa only [e2,zero_add,ContinuousLinearMap.toLinearMap_add,ContinuousLinearMap.toLinearMap_smul,ContinuousLinearMap.toLinearMap_one,map_add,map_smul,LinearMap.toMatrix_one] using g2 (LinearMap.toMatrix b b B.toLinearMap))
  have o : (1 : Cfg →L[ℝ] Cfg).det = 1 := LinearMap.det_id
  simpa only [d,add_zero,o,Matrix.trace,Matrix.diag,e,Fintype.sum_sigma] using Ex.comp (s.differentiable (by simp) 0).hasFDerivAt h (isLittleO_zero _ _)
lemma ex_grad (p g r : Fin 3 → ι → ℝ) (A : Fin 3 → Fin 3 → ι → ℝ) (hA : ∀ k l, A k l =O[fl t] fun _ => (1:ℝ)) (hg : ∀ k, g k =O[fl t] m) (hr : ∀ k, r k =O[fl t] m)
    (e : ∀ k s, p k s = g k s+t s*(r k s+∑ l, A k l s*p l s)) (k) : Ex t m (p k) (g k) fun s => r k s+∑ l, A k l s*g l s := by
  have L {q : Fin 3 → ι → ℝ} {n : ι → ℝ} (h : ∀ l, q l =O[fl t] n) (k) : (fun s => ∑ l, A k l s*q l s) =O[fl t] n := by
    have this (l) := (hA k l).mul (h l)
    --> this : ∀ (l : Fin 3), (fun x => A k l x * q l x) =O[fl t] fun x => 1 * n x
    simpa [Fin.sum_univ_three] using ((this 0).add (this 1)).add (this 2)
  have a : (fun s k => t s*∑ l, A k l s*p l s) =o[fl t] fun s k => p k s := isLittleO_pi.2 fun k =>
    (tsm (L (fun l => lO fun s => norm_le_pi_norm (fun k => p k s) l) k)).of_norm_right
  have b : ∀ k, p k =O[fl t] m := isBigO_pi.1 (a.right_isBigO_sub.trans (isBigO_pi.2 fun k => by first | exact ((hg k).add (tsm (hr k)).isBigO).congr_left fun s => by (simp only [Pi.sub_apply]; linarith [e k s])))
  refine ⟨hg k,(hr k).add (L hg k),((isBigO_refl t _).mul_isLittleO (tsm (L (fun l => (hr l).add (L b l)) k))).congr_left fun s => ?_⟩
  --> s : ι
  --> ⊢ t s * (t s * ∑ l, A k l s * (r l s + ∑ l_1, A l l_1 s * p l_1 s)) = p k s - g k s - t s * (r k s + ∑ l, A k l s * g l s)
  simp only [Fin.sum_univ_three] at e ⊢
  --> e : ∀ (k : Fin 3) (s : ι), p k s = g k s + t s * (r k s + (A k 0 s * p 0 s + A k 1 s * p 1 s + A k 2 s * p 2 s))
  --> ⊢ t s * (t s * (A k 0 s * (r 0 s + (A 0 0 s * p 0 s + A 0 1 s * p 1 s + A 0 2 s * p 2 s)) + A k 1 s * (r 1 s + (A 1 0 s * p 0 s + A 1 1 s * p 1 s + A 1 2 s * p 2 s)) + A k 2 s * (r 2 s + (A 2 0 s * p 0 s + A 2 1 s * p 1 s + A 2 2 s * p 2 s)))) = p k s - g k s - t s * (r k s + (A k 0 s * g 0 s + A k 1 s * g 1 s + A k 2 s * g 2 s))
  linear_combination -e k s-t s*(A k 0 s*e 0 s+A k 1 s*e 1 s+A k 2 s*e 2 s)
end
@[fun_prop] def Bd {α : Type} (f : α → ℝ) := ∃ C, ∀ x, |f x| ≤ C
def DX (X : Space → Space) (k l : Fin 3) (y : Space) := dd (ek k) (fun y => X y l) y
structure Vf (X : Space → Space) : Prop where
  s : ContDiff ℝ ∞ X
  b : ∀ k l, Bd (DX X k l)
  z1 : X (ax (-1.274)) = 0
  z2 : X (ax 1.274) = 0
variable {X : Space → Space} {f : Space → ℝ} {ψ : Cfg → ℝ}
lemma ek_sum (v : Space) : v = ∑ k, v k•ek k := by ext l; fin_cases l <;> simp [Fin.sum_univ_three,ek]
lemma dd_ek (v y : Space) (f) : dd v f y = ∑ k, v k*dd (ek k) f y := by
  conv_lhs => rw [ek_sum v]
  --> ⊢ dd (∑ k, v.ofLp k • ek k) f y = ∑ k, v.ofLp k * dd (ek k) f y
  simp [dd]
lemma fd_co (s : ContDiff ℝ ∞ X) (y v l) : fderiv ℝ X y v l = dd v (fun y => X y l) y :=
  (congrArg (· v) ((EuclideanSpace.proj l : Space →L[ℝ] ℝ).hasFDerivAt.comp y (s.differentiable (by simp) y).hasFDerivAt).fderiv).symm
lemma Vf.lip (h : Vf X) : ∃ K, LipschitzWith K X := by
  choose C hC using h.b
  --> C : Fin 3 → Fin 3 → ℝ;  hC : ∀ (k l : Fin 3) (x : Space), |DX X k l x| ≤ C k l
  refine ⟨⟨∑ l, ∑ k, |C k l|,by positivity⟩,lipschitzWith_of_nnnorm_fderiv_le (h.s.differentiable (by simp)) fun y => ?_⟩
  --> y : Space  ⊢ ‖fderiv ℝ X y‖₊ ≤ ⟨∑ l, ∑ k, |C k l|, ⋯⟩
  change ‖fderiv ℝ X y‖ ≤ ∑ l, ∑ k, |C k l|
  refine ContinuousLinearMap.opNorm_le_bound _ (by positivity) fun v => ?_
  --> v : Space  ⊢ ‖(fderiv ℝ X y) v‖ ≤ (∑ l, ∑ k, |C k l|) * ‖v‖
  rw [ek_sum (fderiv ℝ X y v),Finset.sum_mul]; refine norm_sum_le_of_le _ fun l _ => ?_
  --> l : Fin 3;  x✝ : l ∈ Finset.univ  ⊢ ‖((fderiv ℝ X y) v).ofLp l • ek l‖ ≤ (∑ k, |C k l|) * ‖v‖
  rw [norm_smul,show ‖ek l‖ = 1 by simp [ek],mul_one,fd_co h.s,dd_ek,Finset.sum_mul]; refine norm_sum_le_of_le _ fun k _ => ?_
  --> k : Fin 3;  x✝ : k ∈ Finset.univ  ⊢ ‖v.ofLp k * dd (ek k) (fun y => (X y).ofLp l) y‖ ≤ |C k l| * ‖v‖
  rw [norm_mul,mul_comm]; /-> ⊢ ‖dd (ek k) (fun y => (X y).ofLp l) y‖ * ‖v.ofLp k‖ ≤ |C k l| * ‖v‖ -/ exact mul_le_mul ((hC k l y).trans (le_abs_self _)) (PiLp.norm_apply_le v k) (by positivity) (by positivity)
def Fn (X : Space → Space) (y : Space) := 6*frc (y-ax (-1.274)) (X y)+6*frc (y-ax 1.274) (X y)
def vir (X : Space → Space) (f : Space → ℝ) (ψ : Cfg → ℝ) (x : Cfg) := ∑ i, ((2*f (x i)-∑ k, DX X k k (x i))*dens E0 ψ x+∑ k, dd (ee i k) ψ x*(dd (ek k) f (x i)*ψ x+∑ l, DX X k l (x i)*dd (ee i l) ψ x)+((∑ j, frc (x i-x j) (X (x i)-X (x j)))/2-Fn X (x i))*ψ x^2)
def YY (X : Space → Space) (x : Cfg) : Cfg := fun i => -X (x i)
lemma YY_sm (h : Vf X) : ContDiff ℝ ∞ (YY X) := by have := h.s; unfold YY; /-> this : ContDiff ℝ ∞ X  ⊢ ContDiff ℝ ∞ fun x i => -X (x i) -/ fun_prop
lemma YY_d (h : Vf X) (x i k) : fderiv ℝ (YY X) x (ee i k) = -∑ l, DX X k l (x i)•ee i l := by
  have : HasFDerivAt (YY X) _ x := hasFDerivAt_pi.2 fun j => ((h.s.differentiable (by simp) (x j)).hasFDerivAt.comp x (hasFDerivAt_apply (𝕜 := ℝ) j x)).neg
  --> this : HasFDerivAt (YY X) (ContinuousLinearMap.pi fun j => -fderiv ℝ X (x j) ∘SL ContinuousLinearMap.proj j) x
  rw [this.fderiv]; funext j
  --> j : Fin 10
  --> ⊢ (ContinuousLinearMap.pi fun j => -fderiv ℝ X (x j) ∘SL ContinuousLinearMap.proj j) (ee i k) j = (-∑ l, DX X k l (x i) • ee i l) j
  by_cases e : j = i
  --> e : j = i
  · simp [e,ee,DX,← fd_co h.s]; /-> ⊢ (fderiv ℝ X (x i)) (ek k) = ∑ x_1, ((fderiv ℝ X (x i)) (ek k)).ofLp x_1 • ek x_1 -/ exact ek_sum _
  --> e : ¬j = i
  · simp [e,ee]
structure Sit (X : Space → Space) (f : Space → ℝ) where
  t : ℝ
  x : Cfg
  ψ : Cfg → ℝ
  χ : Cfg → ℝ
  s : ContDiff ℝ ∞ ψ
  s' : ContDiff ℝ ∞ χ
  e : ∀ x, χ (x+t•YY X x) = (1+t*∑ i, f (x i))*ψ x
lemma flow_d (h : Vf X) (t : ℝ) (x) : HasFDerivAt (fun x => x+t•YY X x) (1+t•fderiv ℝ (YY X) x) x :=
  (hasFDerivAt_id x).add (((YY_sm h).differentiable (by simp) x).hasFDerivAt.const_smul t)
lemma YY_lip (h : Vf X) : ∃ K, LipschitzWith K (YY X) := h.lip.imp fun K k => .of_dist_le_mul fun x y =>
  (dist_pi_le_iff (by positivity)).2 fun i => by simp only [YY,dist_neg_neg]; /-> ⊢ dist (X (x i)) (X (y i)) ≤ ↑K * dist x y -/ exact k.dist_le_mul_of_le (dist_le_pi_dist x y i)
lemma nd_ge (ψ x i) : kin ψ i x+(Ve i x+Vn (x i))*ψ x^2+ψ x^2 ≤ nd ψ x := by
  unfold nd; gcongr
  --> ⊢ kin ψ i x + (Ve i x + Vn (x i)) * ψ x ^ 2 ≤ ∑ i, (kin ψ i x + (Ve i x + Vn (x i)) * ψ x ^ 2)
  exact Finset.single_le_sum (f := fun i => kin ψ i x+(Ve i x+Vn (x i))*ψ x^2) (fun i _ => by unfold kin Ve Vn; positivity) (Finset.mem_univ i)
lemma vir_pt (h : Vf X) (sf : ContDiff ℝ ∞ f) (b0 : Bd f) (b1 : ∀ k, Bd (dd (ek k) f)) {d : ℝ} (hd : 0 < d) :
    ∀ᶠ s : Sit X f in fl Sit.t, |(1+s.t•fderiv ℝ (YY X) s.x).det| *dens E0 s.χ (s.x+s.t•YY X s.x) ≤ dens E0 s.ψ s.x+s.t*vir X f s.ψ s.x+d*|s.t| *nd s.ψ s.x := by
  let t : Sit X f → ℝ := Sit.t
  have B {g : Space → ℝ} (b : Bd g) (i) : (fun s : Sit X f => g (s.x i)) =O[fl t] fun _ => (1:ℝ) := b.elim fun C c => bO C fun _ => c _
  --> B : ∀ {g : Space → ℝ}, Bd g → ∀ (i : Fin 10), (fun s => g (s.x i)) =O[fl t] fun x => 1
  obtain ⟨K,hK⟩ := h.lip
  --> K : NNReal;  hK : LipschitzWith K X
  obtain ⟨K',hK'⟩ := YY_lip h
  --> K' : NNReal;  hK' : LipschitzWith K' (YY X)
  have J := ex_det t (fun s => fderiv ℝ (YY X) s.x) (.of_bound K' (.of_forall fun s => by simpa using norm_fderiv_le_of_lipschitz ℝ hK'))
  --> J : Ex t (fun x => 1) (fun s => (1 + t s • fderiv ℝ (YY X) s.x).det) (fun x => 1) fun s => ∑ i, ∑ k, ((fderiv ℝ (YY X) s.x) (ee i k) i).ofLp k
  have F := (Ex.sum (fun i => Ex.const (B b0 i)) Finset.univ).a
  --> F : (fun s => ∑ i, f (s.x i)) =O[fl t] fun x => 1
  have N (ψ x i) : kin ψ i x ≤ nd ψ x ∧ Ve i x*ψ x^2 ≤ nd ψ x ∧ Vn (x i)*ψ x^2 ≤ nd ψ x ∧ ψ x^2 ≤ nd ψ x := by
    have q := sq_nonneg (ψ x)
    --> q : 0 ≤ ψ x ^ 2
    refine ⟨?_,?_,?_,?_⟩ <;> linarith [nd_ge ψ x i,kin_nn ψ i x,mul_nonneg (Ve_nn i x) q,mul_nonneg (Vn_nn (x i)) q]
  have N0 (ψ x) : 0 ≤ nd ψ x := (sq_nonneg _).trans (N ψ x 0).2.2.2
  have g (i k) : (fun s : Sit X f => dd (ee i k) s.ψ s.x) =O[fl t] fun s => √(nd s.ψ s.x) := lO fun s => abs_le_sqrt (le_trans (Finset.single_le_sum (f := fun k => dd (ee i k) s.ψ s.x^2) (fun _ _ => sq_nonneg _) (Finset.mem_univ k)) (N _ _ i).1)
  have u : (fun s : Sit X f => s.ψ s.x) =O[fl t] fun s => √(nd s.ψ s.x) := lO fun s => abs_le_sqrt (N _ _ 0).2.2.2
  have G (i) := ex_grad (t := t) (fun k s => dd (ee i k) s.χ (s.x+s.t•YY X s.x)) _ _ _ (fun k l => B (h.b k l) i) (g i) (fun k => ((F.mul (g i k)).add ((B (b1 k) i).mul u)).congr_right fun _ => one_mul _) fun k s => by
    --> i : Fin 10;  k : Fin 3;  s : Sit X f
    --> ⊢ dd (ee i k) s.χ (s.x + s.t • YY X s.x) = dd (ee i k) s.ψ s.x + t s * ((∑ i, f (s.x i)) * dd (ee i k) s.ψ s.x + dd (ek k) f (s.x i) * s.ψ s.x + ∑ l, DX X k l (s.x i) * dd (ee i l) s.χ (s.x + s.t • YY X s.x))
    have a : dd (ee i k) (fun x => s.χ (x+s.t•YY X x)) s.x = _ := congrArg (· (ee i k)) ((s.s'.differentiable (by simp) _).hasFDerivAt.comp s.x (flow_d h s.t s.x)).fderiv
    --> a : dd (ee i k) (fun x => s.χ (x + s.t • YY X x)) s.x = (fderiv ℝ s.χ (s.x + s.t • YY X s.x) ∘SL (1 + s.t • fderiv ℝ (YY X) s.x)) (ee i k)
    simp only [s.e] at a
    --> a : dd (ee i k) (fun x => (1 + s.t * ∑ i, f (x i)) * s.ψ x) s.x = …
    rw [dd_mul (by fun_prop) s.s,dd_add (by fun_prop) (by fun_prop),dd_mul (by fun_prop) (by fun_prop),dd_sum _ (by intro; fun_prop)] at a
    --> a : (dd (ee i k) (fun x => 1) s.x + (dd (ee i k) (fun x => s.t) s.x * ∑ i, f (s.x i) + s.t * ∑ i_1, dd (ee i k) (fun x => f (x i_1)) s.x)) * s.ψ s.x + (1 + s.t * ∑ i, f (s.x i)) * dd (ee i k) s.ψ s.x = …
    simp [dd_ev sf,YY_d h] at a
    --> a : s.t * dd (ek k) f (s.x i) * s.ψ s.x + … = (fderiv ℝ s.χ (s.x + s.t • YY X s.x)) (ee i k) + -(s.t * ∑ x, DX X k x (s.x i) * (fderiv ℝ s.χ (s.x + s.t • YY X s.x)) (ee i x))
    simp only [dd,t] at a ⊢; /-> a : s.t * (fderiv ℝ f (s.x i)) (ek k) * s.ψ s.x + (1 + s.t * ∑ i, f (s.x i)) * (fderiv ℝ s.ψ s.x) (ee i k) = …  ⊢ (fderiv ℝ s.χ (s.x + s.t • YY X s.x)) (ee i k) = (fderiv ℝ s.ψ s.x) (ee i k) + s.t * ((∑ i, f (s.x i)) * (fderiv ℝ s.ψ s.x) (ee i k) + (fderiv ℝ f (s.x i)) (ek k) * s.ψ s.x + ∑ l, DX X k l (s.x i) * (fderiv ℝ s.χ (s.x + s.t • YY X s.x)) (ee i l)) -/ linarith
  --> G : ∀ (i : Fin 10) (k : Fin 3), Ex t (fun s => √(nd s.ψ s.x)) (fun s => dd (ee i k) s.χ (s.x + s.t • YY X s.x)) (fun s => dd (ee i k) s.ψ s.x) fun s => (∑ i, f (s.x i)) * dd (ee i k) s.ψ s.x + dd (ek k) f (s.x i) * s.ψ s.x + ∑ l, DX X k l (s.x i) * dd (ee i l) s.ψ s.x
  have KK := (Ex.sum (fun i => Ex.sum (fun k => (G i k).mul (G i k)) .univ) .univ).mono (n := fun s => nd s.ψ s.x) (lO fun s => by rw [mul_self_sqrt (N0 _ _),abs_of_nonneg (N0 _ _)])
  have U : Ex t (fun s => s.ψ s.x) (fun s => s.χ (s.x+s.t•YY X s.x)) (fun s => s.ψ s.x) (fun s => (∑ i, f (s.x i))*s.ψ s.x) :=
    ⟨isBigO_refl _ _,(F.mul (isBigO_refl _ _)).congr_right fun _ => one_mul _,(isLittleO_zero _ _).congr_left fun s => by simp only [s.e,t]; /-> s : Sit X f  ⊢ 0 = (1 + s.t * ∑ i, f (s.x i)) * s.ψ s.x - s.ψ s.x - s.t * ((∑ i, f (s.x i)) * s.ψ s.x) -/ ring⟩
  have U2 := U.mul U
  --> U2 : Ex t (fun s => s.ψ s.x * s.ψ s.x) (fun s => s.χ (s.x + s.t • YY X s.x) * s.χ (s.x + s.t • YY X s.x)) (fun s => s.ψ s.x * s.ψ s.x) fun s => s.ψ s.x * ((∑ i, f (s.x i)) * s.ψ s.x) + (∑ i, f (s.x i)) * s.ψ s.x * s.ψ s.x
  have EE (i j) := ((ex_coul t (fun s => s.x i-s.x j) (fun s => X (s.x i)-X (s.x j)) K fun s => hK.norm_sub_le _ _).mul U2).mono (n := fun s => nd s.ψ s.x) (lO fun s => by
    --> i j : Fin 10;  s : Sit X f  ⊢ |‖s.x i - s.x j‖⁻¹ * (s.ψ s.x * s.ψ s.x)| ≤ nd s.ψ s.x
    rw [← sq,abs_of_nonneg (by positivity)]; refine le_trans ?_ (N _ _ i).2.1; gcongr
    --> ⊢ ‖s.x i - s.x j‖⁻¹ ≤ Ve i s.x
    exact Finset.single_le_sum (f := fun j => ‖s.x i-s.x j‖⁻¹) (fun _ _ => by positivity) (Finset.mem_univ j))
  --> EE : ∀ (i j : Fin 10), Ex t (fun s => nd s.ψ s.x) (fun s => ‖s.x i - s.x j - t s • (X (s.x i) - X (s.x j))‖⁻¹ * (s.χ (s.x + s.t • YY X s.x) * s.χ (s.x + s.t • YY X s.x))) (fun s => ‖s.x i - s.x j‖⁻¹ * (s.ψ s.x * s.ψ s.x)) fun s => ‖s.x i - s.x j‖⁻¹ * (s.ψ s.x * ((∑ i, f (s.x i)) * s.ψ s.x) + (∑ i, f (s.x i)) * s.ψ s.x * s.ψ s.x) + frc (s.x i - s.x j) (X (s.x i) - X (s.x j)) * (s.ψ s.x * s.ψ s.x)
  have EN (c) (z : X c = 0) (le : ∀ y, ‖y-c‖⁻¹ ≤ Vn y) (i) := ((ex_coul t (fun s => s.x i-c) (fun s => X (s.x i)) K fun s => by simpa [z] using hK.norm_sub_le (s.x i) c).mul U2).mono (n := fun s => nd s.ψ s.x) (lO fun s => by
    --> c : Space;  z : X c = 0;  le : ∀ (y : Space), ‖y - c‖⁻¹ ≤ Vn y;  i : Fin 10;  s : Sit X f
    --> ⊢ |‖s.x i - c‖⁻¹ * (s.ψ s.x * s.ψ s.x)| ≤ nd s.ψ s.x
    rw [← sq,abs_of_nonneg (by positivity)]; refine le_trans ?_ (N _ _ i).2.2.1; gcongr; /-> ⊢ ‖s.x i - c‖⁻¹ ≤ Vn (s.x i) -/ exact le _)
  --> EN : ∀ (c : Space), X c = 0 → (∀ (y : Space), ‖y - c‖⁻¹ ≤ Vn y) → ∀ (i : Fin 10), Ex t (fun s => nd s.ψ s.x) (fun s => ‖s.x i - c - t s • X (s.x i)‖⁻¹ * (s.χ (s.x + s.t • YY X s.x) * s.χ (s.x + s.t • YY X s.x))) (fun s => ‖s.x i - c‖⁻¹ * (s.ψ s.x * s.ψ s.x)) fun s => ‖s.x i - c‖⁻¹ * (s.ψ s.x * ((∑ i, f (s.x i)) * s.ψ s.x) + (∑ i, f (s.x i)) * s.ψ s.x * s.ψ s.x) + frc (s.x i - c) (X (s.x i)) * (s.ψ s.x * s.ψ s.x)
  have p (y : Space) (c) : 0 ≤ ‖y-ax c‖⁻¹ := by positivity
  have E1 := EN _ h.z1 fun y => by unfold Vn; /-> y : Space  ⊢ ‖y - ax (-1.274)‖⁻¹ ≤ 6 * ‖y - ax (-1.274)‖⁻¹ + 6 * ‖y - ax 1.274‖⁻¹ -/ linarith [p y 1.274,p y (-1.274)]
  --> E1 : ∀ (i : Fin 10), Ex t (fun s => nd s.ψ s.x) (fun s => ‖s.x i - ax (-1.274) - t s • X (s.x i)‖⁻¹ * (s.χ (s.x + s.t • YY X s.x) * s.χ (s.x + s.t • YY X s.x))) (fun s => ‖s.x i - ax (-1.274)‖⁻¹ * (s.ψ s.x * s.ψ s.x)) fun s => ‖s.x i - ax (-1.274)‖⁻¹ * (s.ψ s.x * ((∑ i, f (s.x i)) * s.ψ s.x) + (∑ i, f (s.x i)) * s.ψ s.x * s.ψ s.x) + frc (s.x i - ax (-1.274)) (X (s.x i)) * (s.ψ s.x * s.ψ s.x)
  have E2 := EN _ h.z2 fun y => by unfold Vn; /-> y : Space  ⊢ ‖y - ax 1.274‖⁻¹ ≤ 6 * ‖y - ax (-1.274)‖⁻¹ + 6 * ‖y - ax 1.274‖⁻¹ -/ linarith [p y 1.274,p y (-1.274)]
  --> E2 : ∀ (i : Fin 10), Ex t (fun s => nd s.ψ s.x) (fun s => ‖s.x i - ax 1.274 - t s • X (s.x i)‖⁻¹ * (s.χ (s.x + s.t • YY X s.x) * s.χ (s.x + s.t • YY X s.x))) (fun s => ‖s.x i - ax 1.274‖⁻¹ * (s.ψ s.x * s.ψ s.x)) fun s => ‖s.x i - ax 1.274‖⁻¹ * (s.ψ s.x * ((∑ i, f (s.x i)) * s.ψ s.x) + (∑ i, f (s.x i)) * s.ψ s.x * s.ψ s.x) + frc (s.x i - ax 1.274) (X (s.x i)) * (s.ψ s.x * s.ψ s.x)
  have T := J.mul (((KK.cm (1/2)).add (Ex.sum (fun i => ((Ex.sum (EE i) .univ).cm (1/2)).add (((E1 i).add (E2 i)).cm (-6))) .univ)).add ((U2.mono (lO fun s => by rw [← sq,abs_sq]; exact (N _ _ 0).2.2.2)).cm (-E0)))
  have J1 := (J.c.trans (tsm (isBigO_refl _ _))).add (tsm J.b)
  --> J1 : (fun x => (1 + t x • fderiv ℝ (YY X) x.x).det - 1 - t x * ∑ i, ∑ k, ((fderiv ℝ (YY X) x.x) (ee i k) i).ofLp k + t x * ∑ i, ∑ k, ((fderiv ℝ (YY X) x.x) (ee i k) i).ofLp k) =o[fl t] fun s => 1
  filter_upwards [T.c.bound hd,J1.bound one_pos] with s a b
  --> s : Sit X f
  --> b : ‖(1 + t s • fderiv ℝ (YY X) s.x).det - 1 - t s * ∑ i, ∑ k, ((fderiv ℝ (YY X) s.x) (ee i k) i).ofLp k + t s * ∑ i, ∑ k, ((fderiv ℝ (YY X) s.x) (ee i k) i).ofLp k‖ ≤ 1 * ‖1‖
  clear T J1 E1 E2 EN EE U2 U KK G
  simp only [norm_eq_abs,one_mul,abs_mul,abs_one,abs_of_nonneg (N0 _ _),t] at a b
  --> b : |(1 + s.t • fderiv ℝ (YY X) s.x).det - 1 - s.t * … + s.t * …| ≤ 1
  rw [abs_of_nonneg (by linarith [(abs_le.1 b).1])]
  --> ⊢ (1 + s.t • fderiv ℝ (YY X) s.x).det * dens E0 s.χ (s.x + s.t • YY X s.x) ≤ …
  have a := (abs_le.1 a).2
  have e1 (i j) : (s.x+s.t•YY X s.x) i-(s.x+s.t•YY X s.x) j = s.x i-s.x j-s.t•(X (s.x i)-X (s.x j)) := by simp [YY]; /-> ⊢ s.x i + -(s.t • X (s.x i)) - (s.x j + -(s.t • X (s.x j))) = s.x i - s.x j - s.t • (X (s.x i) - X (s.x j)) -/ module
  have e2 (i c) : (s.x+s.t•YY X s.x) i-ax c = s.x i-ax c-s.t•X (s.x i) := by simp [YY]; /-> ⊢ s.x i + -(s.t • X (s.x i)) - ax c = s.x i - ax c - s.t • X (s.x i) -/ module
  have e3 (i k) : fderiv ℝ (YY X) s.x (ee i k) i k = -DX X k k (s.x i) := by rw [YY_d h]; /-> ⊢ ((-∑ l, DX X k l (s.x i) • ee i l) i).ofLp k = -DX X k k (s.x i) -/ fin_cases k <;> simp [ee,ek,Fin.sum_univ_three]
  have e4 (g F a b : ℝ) : g*(F*g+a+b)+(F*g+a+b)*g = 2*F*g^2+2*(g*(a+b)) := by ring
  simp only [e3,e4,← sq] at a
  simp only [vir,dens,kin,VV,Ve,Vn,Fn,e1,e2]
  simp only [Finset.sum_add_distrib,Finset.sum_sub_distrib,Finset.sum_neg_distrib,← Finset.sum_mul,← Finset.mul_sum,← Finset.sum_div] at a ⊢
  linarith
lemma loc_frc {l v : Cfg → Space} (h : Loc fun x => ‖l x‖⁻¹^2) (a : Continuous l) (b : Continuous v) : Loc fun x => frc (l x) (v x) :=
  (h.ml b.norm).mono ((a.inner b).measurable.mul (a.measurable.norm.inv.pow_const 3)) fun x => by
    --> ⊢ |frc (l x) (v x)| ≤ ‖v x‖ * ‖l x‖⁻¹ ^ 2
    by_cases z : l x = 0
    --> z : l x = 0
    · simp [z,frc]
    --> z : ¬l x = 0
    have z := norm_pos_iff.2 z
    --> z : 0 < ‖l x‖
    rw [frc,abs_mul,abs_of_nonneg (a := _^3) (by positivity)]
    --> ⊢ |inner ℝ (l x) (v x)| * ‖l x‖⁻¹ ^ 3 ≤ ‖v x‖ * ‖l x‖⁻¹ ^ 2
    grw [abs_real_inner_le_norm]; apply le_of_eq; /-> ⊢ ‖l x‖ * ‖v x‖ * ‖l x‖⁻¹ ^ 3 = ‖v x‖ * ‖l x‖⁻¹ ^ 2 -/ field_simp
lemma locF (s : Continuous X) (i) : Loc fun x : Cfg => Fn X (x i) := by
  have this (c) : Loc fun x : Cfg => frc (x i-c) (X (x i)) := loc_frc (loc_sq (rel1 i c) (ne1 i c)) (by fun_prop) (by fun_prop)
  unfold Fn; /-> ⊢ Loc fun x => 6 * frc (x i - ax (-1.274)) (X (x i)) + 6 * frc (x i - ax 1.274) (X (x i)) -/ loc
lemma DX_ct (h : Vf X) (k l) : Continuous (DX X k l) := dd_ct ((co_sm l).comp h.s)
lemma virial (h : Vf X) (sf : ContDiff ℝ ∞ f) (b0 : Bd f) (b1 : ∀ k, Bd (dd (ek k) f)) {d : ℝ} (hd : 0 < d) :
    ∃ ε > 0, ∀ ψ, Mol.IsState ψ → ∫ x, dens E0 ψ x ≤ ε → Ge (fun x => -vir X f ψ x) (-(2*d)) := by
  obtain ⟨K,hK⟩ := YY_lip h
  --> K : NNReal;  hK : LipschitzWith K (YY X)
  let C := 4*|E0|+100004
  have hC : 0 < C := by positivity
  have ev := eventually_comap.1 (vir_pt h sf b0 b1 (div_pos hd hC))
  --> ev : ∀ᶠ (b : ℝ) in 𝓝 0, ∀ (a : Sit X f), a.t = b → |(1 + a.t • fderiv ℝ (YY X) a.x).det| * dens E0 a.χ (a.x + a.t • YY X a.x) ≤ dens E0 a.ψ a.x + a.t * vir X f a.ψ a.x + d / C * |a.t| * nd a.ψ a.x
  have e2 : ∀ᶠ t : ℝ in 𝓝 0, ‖t‖*K < 1 := ((continuous_norm.tendsto (0:ℝ)).mul_const _).eventually_lt_const (by simp)
  obtain ⟨t,t0,ht,tK⟩ := (ev.and e2).exists_lt
  --> t : ℝ;  t0 : t < 0
  --> ht : ∀ (a : Sit X f), a.t = t → |(1 + a.t • fderiv ℝ (YY X) a.x).det| * dens E0 a.χ (a.x + a.t • YY X a.x) ≤ dens E0 a.ψ a.x + a.t * vir X f a.ψ a.x + d / C * |a.t| * nd a.ψ a.x
  --> tK : ‖t‖ * ↑K < 1
  refine ⟨min 1 (-t*d),lt_min one_pos (by nlinarith),fun ψ st q => ?_⟩
  --> ψ : (Fin 10 → Space) → ℝ;  st : Mol.IsState ψ;  q : ∫ (x : Cfg), dens E0 ψ x ≤ min 1 (-t * d)
  have nl : ∫ x, nd ψ x ≤ C := by linarith [nd_le st,en_eq st 0,en_eq st E0,le_abs_self E0,q.trans (min_le_left _ _)]
  obtain ⟨s,c,p,-⟩ := st
  --> s : ContDiff ℝ ∞ ψ;  c : HasCompactSupport ψ;  p : Mol.Allowed ψ
  have I : Integrable (vir X f ψ) := by
    have ct := h.s.continuous
    --> ct : Continuous X
    have := locF ct; have := locV; have := DX_ct h
    --> this✝¹ : ∀ (i : Fin 10), Loc fun x => Fn X (x i);  this✝ : Loc VV
    --> this : ∀ (k l : Fin 3), Continuous (DX X k l)
    have this (i j) : Loc fun x : Cfg => frc (x i-x j) (X (x i)-X (x j)) := by
      by_cases e : j = i
      --> e : j = i
      · simp [e]; /-> ⊢ Loc fun x => frc 0 0 -/ exact .ct continuous_const
      --> e : ¬j = i
      · exact loc_frc (loc_sq (rel2 e) (ne2 e)) (by fun_prop) (by fun_prop)
    unfold vir dens kin; /-> ⊢ Integrable (fun x => ∑ i, ((2 * f (x i) - ∑ k, DX X k k (x i)) * ((∑ i, ∑ k, dd (ee i k) ψ x ^ 2) / 2 + (VV x - E0) * ψ x ^ 2) + ∑ k, dd (ee i k) ψ x * (dd (ek k) f (x i) * ψ x + ∑ l, DX X k l (x i) * dd (ee i l) ψ x) + ((∑ j, frc (x i - x j) (X (x i) - X (x j))) / 2 - Fn X (x i)) * ψ x ^ 2)) volume -/ intg c
  have ap : ApproximatesLinearOn (fun x => x+t•YY X x) (ContinuousLinearEquiv.refl ℝ Cfg : Cfg →L[ℝ] Cfg) .univ (‖t‖₊*K) := fun x _ y _ => by
    --> x : Cfg;  x✝¹ : x ∈ Set.univ;  y : Cfg;  x✝ : y ∈ Set.univ
    --> ⊢ ‖(fun x => x + t • YY X x) x - (fun x => x + t • YY X x) y - ↑(ContinuousLinearEquiv.refl ℝ Cfg) (x - y)‖ ≤ ↑(‖t‖₊ * K) * ‖x - y‖
    rw [show x+t•YY X x-(y+t•YY X y)-(ContinuousLinearEquiv.refl ℝ Cfg : Cfg →L[ℝ] Cfg) (x-y) = t•(YY X x-YY X y) by simp; module,norm_smul]
    --> ⊢ ‖t‖ * ‖YY X x - YY X y‖ ≤ ↑(‖t‖₊ * K) * ‖x - y‖
    push_cast; grw [hK.norm_sub_le]; /-> ⊢ ‖t‖ * (↑K * ‖x - y‖) ≤ ‖t‖ * ↑K * ‖x - y‖ -/ rw [mul_assoc]
  obtain ⟨Φ,hΦ⟩ : ∃ Φ : Cfg ≃ₜ Cfg, ⇑Φ = fun x => x+t•YY X x := ⟨ap.toHomeomorph _ (.inr (by simp; exact tK)),rfl⟩
  have si : ContDiff ℝ ∞ Φ.symm := Φ.contDiff_symm (f₀' := fun x => ContinuousLinearEquiv.ofUnit (Units.oneSub (-(t•fderiv ℝ (YY X) x)) (by rw [norm_neg,norm_smul]; grw [norm_fderiv_le_of_lipschitz ℝ hK]; /-> x : Cfg  ⊢ ‖t‖ * ↑K < 1 -/ exact tK)))
    (fun x => by rw [hΦ]; exact (flow_d h t x).congr_fderiv (sub_neg_eq_add _ _).symm) (by rw [hΦ]; have := YY_sm h; /-> this : ContDiff ℝ ∞ (YY X)  ⊢ ContDiff ℝ ∞ fun x => x + t • YY X x -/ fun_prop)
  let u (x : Cfg) := (1+t*∑ i, f (x i))*ψ x
  have su : ContDiff ℝ ∞ (u ∘ Φ.symm) := ContDiff.comp (by fun_prop) si
  have cu : HasCompactSupport (u ∘ Φ.symm) := HasCompactSupport.comp_homeomorph c.mul_left _
  have Q := Qnn su cu fun i j a b x => by
    --> i j : Fin 10;  a : i ≠ j;  b : ↑i < 5 ↔ ↑j < 5;  x : Fin 10 → Space
    --> ⊢ (u ∘ ⇑Φ.symm) (x ∘ ⇑(Equiv.swap i j)) = -(u ∘ ⇑Φ.symm) x
    obtain ⟨x,rfl⟩ := Φ.surjective x
    --> x : Cfg  ⊢ (u ∘ ⇑Φ.symm) (Φ x ∘ ⇑(Equiv.swap i j)) = -(u ∘ ⇑Φ.symm) (Φ x)
    rw [show Φ x ∘ Equiv.swap i j = Φ (x ∘ Equiv.swap i j) by rw [hΦ]; /-> ⊢ (fun x => x + t • YY X x) x ∘ ⇑(Equiv.swap i j) = (fun x => x + t • YY X x) (x ∘ ⇑(Equiv.swap i j)) -/ rfl]
    --> ⊢ (u ∘ ⇑Φ.symm) (Φ (x ∘ ⇑(Equiv.swap i j))) = -(u ∘ ⇑Φ.symm) (Φ x)
    simp [u,p i j a b x,Equiv.sum_comp (Equiv.swap i j) fun k => f (x k)]
  --> Q : 0 ≤ ∫ (x : Cfg), dens E0 (u ∘ ⇑Φ.symm) x
  have D (x) (_ : x ∈ Set.univ) : HasFDerivWithinAt Φ (1+t•fderiv ℝ (YY X) x) .univ x := by rw [hΦ]; /-> ⊢ HasFDerivWithinAt (fun x => x + t • YY X x) (1 + t • fderiv ℝ (YY X) x) Set.univ x -/ exact (flow_d h t x).hasFDerivWithinAt
  have c1 := integral_image_eq_integral_abs_det_fderiv_smul volume .univ D Φ.injective.injOn (dens E0 (u ∘ Φ.symm))
  --> c1 : ∫ (x : Cfg) in ⇑Φ '' Set.univ, dens E0 (u ∘ ⇑Φ.symm) x = ∫ (x : Cfg) in Set.univ, |(1 + t • fderiv ℝ (YY X) x).det| • dens E0 (u ∘ ⇑Φ.symm) (Φ x)
  have c2 := (integrableOn_image_iff_integrableOn_abs_det_fderiv_smul volume .univ D Φ.injective.injOn _).1 (dens_int su cu E0).integrableOn
  --> c2 : IntegrableOn (fun x => |(1 + t • fderiv ℝ (YY X) x).det| • dens E0 (u ∘ ⇑Φ.symm) (Φ x)) Set.univ volume
  simp only [Set.image_univ,Φ.range_coe,Measure.restrict_univ,integrableOn_univ] at c1 c2
  --> c1 : ∫ (x : Cfg), dens E0 (u ∘ ⇑Φ.symm) x = ∫ (x : Cfg), …
  --> c2 : Integrable (fun x => |(1 + t • fderiv ℝ (YY X) x).det| • dens E0 (u ∘ ⇑Φ.symm) (Φ x)) volume
  have := (((Ge.add ⟨c2,Q.trans c1.le⟩ (.of (dens_int s c E0) (-1))).add (.of I (-t))).add (.of (nd_int s c) (d/C*t))).fin (ae_of_all _ fun x => by
    --> x : Cfg
    --> ⊢ |(1 + t • fderiv ℝ (YY X) x).det| • dens E0 (u ∘ ⇑Φ.symm) (Φ x) + -1 * dens E0 ψ x + -t * vir X f ψ x + d / C * t * nd ψ x ≤ 0
    have := ht ⟨t,x,ψ,_,s,su,fun x => by rw [← congrFun hΦ x]; simp [u]⟩ rfl
    simp only [abs_of_neg t0,hΦ,smul_eq_mul] at this ⊢; /-> this : |(1 + t • fderiv ℝ (YY X) x).det| * dens E0 (u ∘ ⇑Φ.symm) (x + t • YY X x) ≤ dens E0 ψ x + t * vir X f ψ x + d / C * -t * nd ψ x  ⊢ |(1 + t • fderiv ℝ (YY X) x).det| * dens E0 (u ∘ ⇑Φ.symm) (x + t • YY X x) + -1 * dens E0 ψ x + -t * vir X f ψ x + d / C * t * nd ψ x ≤ 0 -/ linarith)
  --> this : ((0 + -1 * ∫ (x : Cfg), dens E0 ψ x) + -t * ∫ (x : Cfg), vir X f ψ x) + d / C * t * ∫ (x : Cfg), nd ψ x ≤ 0
  refine ⟨I.neg,?_⟩
  --> ⊢ -(2 * d) ≤ ∫ (x : Cfg), (fun x => -vir X f ψ x) x
  have k : d/C*∫ x, nd ψ x ≤ d := by grw [nl]; /-> ⊢ d / C * C ≤ d -/ rw [div_mul_cancel₀ _ hC.ne']
  rw [integral_neg]; /-> ⊢ -(2 * d) ≤ -∫ (a : Cfg), vir X f ψ a -/ nlinarith [q.trans (min_le_right _ _)]
end
noncomputable section
section
variable {α β : Type} [MeasureSpace α] [MeasureSpace β] {f g : α → ℝ} {a b : ℝ}
structure HI (f : α → ℝ) (a : ℝ) : Prop where
  i : Integrable f
  e : ∫ x, f x = a
lemma HI.add (h : HI f a) (k : HI g b) : HI (fun x => f x+g x) (a+b) := ⟨h.1.add k.1,by rw [integral_add h.1 k.1,h.2,k.2]⟩
lemma HI.mul (h : HI f a) (c : ℝ) : HI (fun x => c*f x) (c*a) := ⟨h.1.const_mul c,by rw [integral_const_mul,h.2]⟩
lemma HI.cg (h : HI f a) (e : ∀ x, g x = f x) (k : b = a) : HI g b := by rwa [funext e,k]
lemma HI.sum {ι} {s : Finset ι} {f : ι → α → ℝ} {a : ι → ℝ} (h : ∀ i ∈ s, HI (f i) (a i)) : HI (fun x => ∑ i ∈ s, f i x) (∑ i ∈ s, a i) := …  -- left out, as it's much like another proof
lemma HI.prod [SFinite (volume : Measure α)] [SFinite (volume : Measure β)] {g : β → ℝ} (h : HI f a) (k : HI g b) : HI (fun p : α × β => f p.1*g p.2) (a*b) :=
  ⟨h.1.mul_prod k.1,by rw [← h.2,← k.2]; exact integral_prod_mul f g⟩
lemma HI.map (e : β ≃ᵐ α) (m : MeasurePreserving e) (h : HI (fun x => f (e x)) a) : HI f a :=
  ⟨(m.integrable_comp_emb e.measurableEmbedding).1 h.1,(m.integral_comp' f).symm.trans h.2⟩
lemma HI.pi [SigmaFinite (volume : Measure α)] {n} {f : Fin n → α → ℝ} {a : Fin n → ℝ} (h : ∀ i, HI (f i) (a i)) : HI (fun x : Fin n → α => ∏ i, f i (x i)) (∏ i, a i) := …  -- left out, as it's much like another proof
end
variable {ψ : Cfg → ℝ}
lemma cutoff (s : ContDiff ℝ ∞ ψ) (p : Pauli 5 ψ) (i0 : Integrable fun x => ψ x^2) (i1 : Integrable fun x => ∑ i, kin ψ i x) (i2 : Integrable fun x => (VV x-E0)*ψ x^2) :
    0 ≤ ∫ x, dens E0 ψ x ∧ ((ψ ≠ fun _ => 0) → ∃ χ, Mol.IsState χ) := by
  let b : ContDiffBump (0:Space) := ⟨1,2,by norm_num,by norm_num⟩
  have sb : ContDiff ℝ ∞ b := b.contDiff
  obtain ⟨f,sf,cf,f0,fp⟩ : ∃ f : Cfg → ℝ, ContDiff ℝ ∞ f ∧ HasCompactSupport f ∧ f 0 = 1 ∧ ∀ (t : ℝ) (x : Cfg) i j, f (t•(x ∘ Equiv.swap i j)) = f (t•x) := by
    refine ⟨fun x => ∏ i, b (x i),contDiff_prod fun i _ => by fun_prop,.intro (isCompact_closedBall 0 2) fun x hx => ?_,by simp [b.one_of_mem_closedBall (x := 0) (by simp [b])],fun t x i j => Equiv.prod_comp (Equiv.swap i j) fun k => b (t•x k)⟩
    --> x : Cfg;  hx : x ∉ Metric.closedBall 0 2  ⊢ ∏ i, ↑b (x i) = 0
    rw [mem_closedBall_zero_iff,pi_norm_le_iff_of_nonneg (by positivity)] at hx
    --> hx : ¬∀ (i : Fin 10), ‖x i‖ ≤ 2
    push Not at hx; obtain ⟨j,hj⟩ := hx
    --> j : Fin 10;  hj : 2 < ‖x j‖
    exact Finset.prod_eq_zero (Finset.mem_univ j) (b.zero_of_le_dist (by simpa [b] using hj.le))
  let u (t : ℝ) (x : Cfg) := f (t•x)*ψ x
  have su (t) : ContDiff ℝ ∞ (u t) := by fun_prop
  have cu (t) (h : 0 < t) : HasCompactSupport (u t) := (cf.comp_smul h.ne').mul_right
  have pu (t) : Pauli 5 (u t) := fun i j a b x => by simp only [u,fp,p i j a b x,mul_neg]
  have du (t x v) : dd v (u t) x = t*dd v f (t•x)*ψ x+f (t•x)*dd v ψ x := by
    simp only [u]; /-> ⊢ dd v (fun x => f (t • x) * ψ x) x = t * dd v f (t • x) * ψ x + f (t • x) * dd v ψ x -/ rw [dd_mul (by fun_prop) s,dd_aff sf (fun x : Cfg => t•x) (by fun_prop) (t•v) (fun _ => by module),dd_smul]
  constructor
  --> ⊢ 0 ≤ ∫ (x : Cfg), dens E0 ψ x
  · obtain ⟨C,hC⟩ := HasCompactSupport.exists_bound_of_continuous (f := fun x => f x^2+∑ i, kin f i x) (.intro cf fun x hx => by simp [kin,out_supp hx]) (by unfold kin; /-> ⊢ Continuous fun x => f x ^ 2 + ∑ i, ∑ k, dd (ee i k) f x ^ 2 -/ fun_prop)
    --> C : ℝ;  hC : ∀ (x : Cfg), ‖f x ^ 2 + ∑ i, kin f i x‖ ≤ C
    refine ge_of_tendsto (x := 𝓝[>] (0:ℝ)) (f := fun t => ∫ x, dens E0 (u t) x) ?_ (eventually_nhdsWithin_of_forall fun t h => Qnn (su t) (cu t h) (pu t))
    --> ⊢ Tendsto (fun t => ∫ (x : Cfg), dens E0 (u t) x) (𝓝[>] 0) (𝓝 (∫ (x : Cfg), dens E0 ψ x))
    refine tendsto_integral_filter_of_dominated_convergence _ (eventually_nhdsWithin_of_forall fun t h => (dens_int (su t) (cu t h) _).1) ?_ (((i0.add i1).add i2.abs).const_mul C) (ae_of_all _ fun x => ?_)
    --> ⊢ ∀ᶠ (n : ℝ) in 𝓝[>] 0, ∀ᵐ (a : Cfg), ‖dens E0 (u n) a‖ ≤ C * (((fun x => ψ x ^ 2) + fun x => ∑ i, kin ψ i x) + fun a => |(VV a - E0) * ψ a ^ 2|) a
    · filter_upwards [Ioo_mem_nhdsGT one_pos] with t ht; refine ae_of_all _ fun x => ?_
      --> t : ℝ;  ht : t ∈ Set.Ioo 0 1;  x : Cfg
      --> ⊢ ‖dens E0 (u t) x‖ ≤ C * (((fun x => ψ x ^ 2) + fun x => ∑ i, kin ψ i x) + fun a => |(VV a - E0) * ψ a ^ 2|) x
      have k (f x) : 0 ≤ ∑ i, kin f i x := Finset.sum_nonneg fun _ _ => kin_nn _ _ _
      have c := (le_abs_self _).trans (hC (t•x))
      --> c : f (t • x) ^ 2 + ∑ i, kin f i (t • x) ≤ C
      have c1 : f (t•x)^2 ≤ C := by linarith [k f (t•x)]
      have c2 : ∑ i, kin f i (t•x) ≤ C := by linarith [sq_nonneg (f (t•x))]
      have : ∑ i, kin (u t) i x ≤ 2*ψ x^2*∑ i, kin f i (t•x)+2*f (t•x)^2*∑ i, kin ψ i x := by
        simp only [kin,du,Finset.mul_sum,← Finset.sum_add_distrib]; gcongr with i _ k _
        --> i : Fin 10;  a✝¹ : i ∈ Finset.univ;  k : Fin 3;  a✝ : k ∈ Finset.univ
        --> ⊢ (t * dd (ee i k) f (t • x) * ψ x + f (t • x) * dd (ee i k) ψ x) ^ 2 ≤ 2 * ψ x ^ 2 * dd (ee i k) f (t • x) ^ 2 + 2 * f (t • x) ^ 2 * dd (ee i k) ψ x ^ 2
        have : t^2 ≤ 1 := pow_le_one₀ ht.1.le ht.2.le
        linarith [sq_nonneg (t*dd (ee i k) f (t•x)*ψ x-f (t•x)*dd (ee i k) ψ x),mul_le_mul_of_nonneg_right this (sq_nonneg (dd (ee i k) f (t•x)*ψ x))]
      rw [dens,show (VV x-E0)*u t x^2 = f (t•x)^2*((VV x-E0)*ψ x^2) by simp only [u]; /-> ⊢ (VV x - E0) * (f (t • x) * ψ x) ^ 2 = f (t • x) ^ 2 * ((VV x - E0) * ψ x ^ 2) -/ ring]
      --> ⊢ ‖(∑ i, kin (u t) i x) / 2 + f (t • x) ^ 2 * ((VV x - E0) * ψ x ^ 2)‖ ≤ …
      refine (abs_add_le _ _).trans ?_
      --> ⊢ |(∑ i, kin (u t) i x) / 2| + |…| ≤ …
      rw [abs_mul,abs_sq,abs_of_nonneg (div_nonneg (k _ _) zero_le_two)]; simp only [Pi.add_apply]
      --> ⊢ (∑ i, kin (u t) i x) / 2 + f (t • x) ^ 2 * |(VV x - E0) * ψ x ^ 2| ≤ C * (ψ x ^ 2 + ∑ i, kin ψ i x + |(VV x - E0) * ψ x ^ 2|)
      linarith [mul_le_mul_of_nonneg_right c1 (k ψ x),mul_le_mul_of_nonneg_right c2 (sq_nonneg (ψ x)),mul_le_mul_of_nonneg_right c1 (abs_nonneg ((VV x-E0)*ψ x^2))]
    --> x : Cfg  ⊢ Tendsto (fun n => dens E0 (u n) x) (𝓝[>] 0) (𝓝 (dens E0 ψ x))
    · refine (Continuous.tendsto' ?_ 0 _ ?_).mono_left nhdsWithin_le_nhds
      --> ⊢ Continuous fun n => dens E0 (u n) x
      · have := sf.continuous; have h (v) := dd_ct (v := v) sf
        --> this : Continuous f;  h : ∀ (v : Cfg), Continuous fun x => dd v f x
        simp only [dens,kin,du]; simp only [u]; /-> ⊢ Continuous fun n => (∑ i, ∑ x_1, (n * dd (ee i x_1) f (n • x) * ψ x + f (n • x) * dd (ee i x_1) ψ x) ^ 2) / 2 + (VV x - E0) * (f (n • x) * ψ x) ^ 2 -/ fun_prop
      --> ⊢ dens E0 (u 0) x = dens E0 ψ x
      · simp only [dens,kin,du]; /-> ⊢ (∑ i, ∑ x_1, (0 * dd (ee i x_1) f (0 • x) * ψ x + f (0 • x) * dd (ee i x_1) ψ x) ^ 2) / 2 + (VV x - E0) * u 0 x ^ 2 = (∑ i, ∑ k, dd (ee i k) ψ x ^ 2) / 2 + (VV x - E0) * ψ x ^ 2 -/ simp [u,f0]
  --> ⊢ (ψ ≠ fun x => 0) → ∃ χ, Mol.IsState χ
  · intro h; obtain ⟨x,hx⟩ := Function.ne_iff.1 h
    --> h : ψ ≠ fun x => 0;  x : Cfg;  hx : ψ x ≠ 0
    have := sf.continuous
    --> this : Continuous f
    have : Continuous fun t => u t x := by simp only [u]; /-> ⊢ Continuous fun t => f (t • x) * ψ x -/ fun_prop
    obtain ⟨t,ht,h⟩ := ((this.tendsto 0).eventually_ne (b₂ := 0) (by simpa [u,f0])).exists_gt
    --> t : ℝ;  ht : 0 < t;  h : u t x ≠ 0
    obtain ⟨a,-,h⟩ := normalize (su t) (cu t ht) (pu t) (Function.ne_iff.2 ⟨x,h⟩)
    --> a : ℝ;  h : Mol.IsState fun x => a * u t x
    exact ⟨_,h⟩
lemma hi1 {f : Fin 10 → Space → ℝ} {a : Fin 10 → ℝ} (h : ∀ i, HI (f i) (a i)) {g : Space → ℝ} {b} (k : HI g b) (i : Fin 10) :
    HI (fun x : Cfg => g (x i)*∏ k, if k = i then 1 else f k (x k)) (b*∏ k, if k = i then 1 else a k) := by
  refine .map _ (volume_preserving_piFinSuccAbove (fun _ : Fin 10 => Space) i).symm ((k.prod (HI.pi fun j => h (i.succAbove j))).cg (fun x => ?_) ?_) <;>
  simp [Fin.prod_univ_succAbove _ i,Fin.insertNthEquiv]
lemma hi2 {f : Fin 10 → Space → ℝ} {a : Fin 10 → ℝ} (h : ∀ i, HI (f i) (a i)) {g : Space × Space → ℝ} {b} (k : HI g b) {i j : Fin 10} (ne : j ≠ i) :
    HI (fun x : Cfg => g (x i,x j)*∏ k, if k = i ∨ k = j then 1 else f k (x k)) (b*∏ k, if k = i ∨ k = j then 1 else a k) := by
  obtain ⟨j,rfl⟩ := Fin.exists_succAbove_eq ne
  --> j : Fin 9;  ne : i.succAbove j ≠ i
  --> ⊢ HI (fun x => g (x i, x (i.succAbove j)) * ∏ k, if k = i ∨ k = i.succAbove j then 1 else f k (x k)) (b * ∏ k, if k = i ∨ k = i.succAbove j then 1 else a k)
  refine .map _ (volume_preserving_piFinSuccAbove (fun _ : Fin 10 => Space) i).symm ?_
  --> ⊢ HI (fun x => g ((MeasurableEquiv.piFinSuccAbove (fun x => Space) i).symm x i, (MeasurableEquiv.piFinSuccAbove (fun x => Space) i).symm x (i.succAbove j)) * ∏ k, if k = i ∨ k = i.succAbove j then 1 else f k ((MeasurableEquiv.piFinSuccAbove (fun x => Space) i).symm x k)) …
  refine .map (.prodCongr (.refl Space) (MeasurableEquiv.piFinSuccAbove (fun _ : Fin 9 => Space) j).symm) ((MeasurePreserving.id volume).prod (volume_preserving_piFinSuccAbove (fun _ : Fin 9 => Space) j).symm) ?_
  --> ⊢ HI (fun x => g (… (((MeasurableEquiv.refl Space).prodCongr (MeasurableEquiv.piFinSuccAbove (fun x => Space) j).symm) x) i, … (((MeasurableEquiv.refl Space).prodCongr (MeasurableEquiv.piFinSuccAbove (fun x => Space) j).symm) x) (i.succAbove j)) * ∏ k, if k = i ∨ k = i.succAbove j then 1 else f k (… (((MeasurableEquiv.refl Space).prodCongr (MeasurableEquiv.piFinSuccAbove (fun x => Space) j).symm) x) k)) …
  refine .map _ volume_preserving_prodAssoc ((k.prod (HI.pi fun m => h (i.succAbove (j.succAbove m)))).cg (fun x => ?_) ?_) <;>
  simp [Fin.prod_univ_succAbove _ i,Fin.prod_univ_succAbove _ j,Fin.insertNthEquiv,MeasurableEquiv.prodCongr,MeasurableEquiv.prodAssoc]
abbrev Pm := Equiv.Perm (Fin 10)
abbrev same (i j : Fin 10) := i.val/5 = j.val/5
def sg (σ : Pm) : ℝ := ((Equiv.Perm.sign σ : ℤ) : ℝ)
lemma sg_sq (σ) : sg σ*sg σ = 1 := by unfold sg; rcases Int.units_eq_one_or (Equiv.Perm.sign σ) with h|h <;> simp [h]
lemma sg_sw (σ) {i j} (h : i ≠ j) : sg (σ*Equiv.swap i j) = -sg σ := by simp [sg,h]
lemma pr1 (f : Fin 10 → ℝ) (i) : ∏ k, f k = f i*∏ k, if k = i then 1 else f k := by simp [Fin.prod_univ_succAbove _ i]
lemma pr2 (f : Fin 10 → ℝ) {i j} (h : j ≠ i) : ∏ k, f k = f i*f j*∏ k, if k = i ∨ k = j then 1 else f k := by
  obtain ⟨j,rfl⟩ := Fin.exists_succAbove_eq h
  --> j : Fin 9;  h : i.succAbove j ≠ i
  --> ⊢ ∏ k, f k = f i * f (i.succAbove j) * ∏ k, if k = i ∨ k = i.succAbove j then 1 else f k
  simp [Fin.prod_univ_succAbove _ i,Fin.prod_univ_succAbove _ j,mul_assoc]
lemma perm2 {σ τ : Pm} {i j} (h : ∀ k, ¬(k = i ∨ k = j) → σ k = τ k) : τ = σ ∨ τ = σ*Equiv.swap i j := …  -- left out, as it's proved elsewhere
lemma slater (φ : Fin 10 → Space → ℝ) (s : ∀ a, ContDiff ℝ ∞ (φ a)) (S T U : Fin 10 → Fin 10 → ℝ) (R : Fin 10 → Fin 10 → Fin 10 → Fin 10 → ℝ)
    (hS : ∀ a b, HI (fun y => φ a y*φ b y) (S a b)) (hT : ∀ a b, HI (fun y => ∑ k, dd (ek k) (φ a) y*dd (ek k) (φ b) y) (T a b))
    (hU : ∀ a b, HI (fun y => Vn y*(φ a y*φ b y)) (U a b))
    (hR : ∀ a b c d, HI (fun p : Space × Space => ‖p.1-p.2‖⁻¹*((φ a p.1*φ b p.1)*(φ c p.2*φ d p.2))) (R a b c d))
    (o : ∀ a b, same a b → S a b = if a = b then 1 else 0) :
    E0 ≤ ∑ a, (T a a/2-U a a+(∑ b, if a = b then 0 else R a a b b-if same a b then R a b b a else 0)/2) ∧ ∃ χ, Mol.IsState χ := by
  obtain ⟨G,hG⟩ : ∃ G : Finset Pm, ∀ σ, σ ∈ G ↔ ∀ i, (σ i).val/5 = i.val/5 := (Set.toFinite {σ : Pm | ∀ i, same (σ i) i}).exists_finset
  have sw (σ i j) (h : σ ∈ G) : σ*Equiv.swap i j ∈ G ↔ same i j := by
    simp only [hG,Equiv.Perm.mul_apply,(hG σ).1 h,same]
    --> ⊢ (∀ (i_1 : Fin 10), ↑((Equiv.swap i j) i_1) / 5 = ↑i_1 / 5) ↔ ↑i / 5 = ↑j / 5
    exact ⟨fun h => by simpa using h j,fun h k => by rw [Equiv.swap_apply_def]; /-> h : ↑i / 5 = ↑j / 5;  k : Fin 10  ⊢ ↑(if k = i then j else if k = j then i else k) / 5 = ↑k / 5 -/ split_ifs <;> omega⟩
  have z {σ τ} (a : σ ∈ G) (b : τ ∈ G) (p : Fin 10 → Prop) [DecidablePred p] : (∏ k, if p k then 1 else S (σ k) (τ k)) = if ∀ k, ¬p k → σ k = τ k then 1 else 0 := by
    refine Eq.trans (b := ∏ k, if ¬p k → σ k = τ k then (1:ℝ) else 0) (Finset.prod_congr rfl fun k _ => ?_) (by rw [Fintype.prod_boole]; /-> ⊢ (if ∀ (i : Fin 10), ¬p i → σ i = τ i then 1 else 0) = if ∀ (k : Fin 10), ¬p k → σ k = τ k then 1 else 0 -/ congr)
    --> k : Fin 10;  x✝ : k ∈ Finset.univ
    --> ⊢ (if p k then 1 else S (σ k) (τ k)) = if ¬p k → σ k = τ k then 1 else 0
    rw [o _ _ (((hG σ).1 a k).trans ((hG τ).1 b k).symm)]; /-> ⊢ (if p k then 1 else if σ k = τ k then 1 else 0) = if ¬p k → σ k = τ k then 1 else 0 -/ by_cases h : p k <;> simp [h]
  let P (σ : Pm) (x : Cfg) := ∏ k, φ (σ k) (x k)
  have sP (σ) : ContDiff ℝ ∞ (P σ) := contDiff_prod fun k _ => by fun_prop
  let ψ (x : Cfg) := ∑ σ ∈ G, sg σ*P σ x
  have sψ : ContDiff ℝ ∞ ψ := ContDiff.sum fun σ _ => contDiff_const.mul (sP σ)
  have pψ : Pauli 5 ψ := fun i j a b x => by
    --> i j : Fin 10;  a : i ≠ j;  b : ↑i < 5 ↔ ↑j < 5;  x : Fin 10 → Space
    --> ⊢ ψ (x ∘ ⇑(Equiv.swap i j)) = -ψ x
    have b : same i j := by unfold same; /-> ⊢ ↑i / 5 = ↑j / 5 -/ omega
    simp only [ψ]; rw [← Finset.sum_neg_distrib]
    --> ⊢ ∑ σ ∈ G, sg σ * P σ (x ∘ ⇑(Equiv.swap i j)) = ∑ x_1 ∈ G, -(sg x_1 * P x_1 x)
    refine Finset.sum_nbij' (·*Equiv.swap i j) (·*Equiv.swap i j) (fun σ h => (sw σ i j h).2 b) (fun σ h => (sw σ i j h).2 b) (by simp) (by simp) fun σ _ => ?_
    --> σ : Pm;  x✝ : σ ∈ G
    --> ⊢ sg σ * P σ (x ∘ ⇑(Equiv.swap i j)) = -(sg (σ * Equiv.swap i j) * P (σ * Equiv.swap i j) x)
    simp only [sg_sw σ a,neg_mul,neg_neg,P]; rw [← Equiv.prod_comp (Equiv.swap i j)]; /-> ⊢ sg σ * ∏ i_1, φ (σ ((Equiv.swap i j) i_1)) ((x ∘ ⇑(Equiv.swap i j)) ((Equiv.swap i j) i_1)) = sg σ * ∏ k, φ ((σ * Equiv.swap i j) k) (x k) -/ simp
  have ex (w : ℝ) (f : Pm → ℝ) : w*(∑ σ ∈ G, sg σ*f σ)^2 = ∑ σ ∈ G, ∑ τ ∈ G, sg σ*sg τ*(w*(f σ*f τ)) := by
    rw [sq,Finset.sum_mul_sum]; simp only [Finset.mul_sum]; /-> ⊢ ∑ x ∈ G, ∑ i ∈ G, w * (sg x * f x * (sg i * f i)) = ∑ σ ∈ G, ∑ τ ∈ G, sg σ * sg τ * (w * (f σ * f τ)) -/ exact Finset.sum_congr rfl fun _ _ => Finset.sum_congr rfl fun _ _ => by ring
  have one {g : Fin 10 → Fin 10 → Space → ℝ} {v : Fin 10 → Fin 10 → ℝ} (h : ∀ a b, HI (g a b) (v a b)) (i) :=
    (HI.sum fun σ (_ : σ ∈ G) => HI.sum fun τ (_ : τ ∈ G) => (hi1 (fun k => hS (σ k) (τ k)) (h (σ i) (τ i)) i).mul (sg σ*sg τ)).cg (b := ∑ σ ∈ G, v (σ i) (σ i)) (fun _ => rfl) (Finset.sum_congr rfl fun σ a => by
      --> g : Fin 10 → Fin 10 → Space → ℝ;  v : Fin 10 → Fin 10 → ℝ;  h : ∀ (a b : Fin 10), HI (g a b) (v a b)
      --> i : Fin 10;  σ : Pm;  a : σ ∈ G
      --> ⊢ v (σ i) (σ i) = ∑ i_1 ∈ G, sg σ * sg i_1 * (v (σ i) (i_1 i) * ∏ k, if k = i then 1 else S (σ k) (i_1 k))
      rw [Finset.sum_eq_single_of_mem σ a,z a a]; /-> ⊢ v (σ i) (σ i) = sg σ * sg σ * (v (σ i) (σ i) * if ∀ (k : Fin 10), ¬k = i → σ k = σ k then 1 else 0) -/ simp [sg_sq]
      --> ⊢ ∀ b ∈ G, b ≠ σ → sg σ * sg b * (v (σ i) (b i) * ∏ k, if k = i then 1 else S (σ k) (b k)) = 0
      intro τ b ne; rw [z a b,if_neg]; /-> τ : Pm;  b : τ ∈ G;  ne : τ ≠ σ  ⊢ sg σ * sg τ * (v (σ i) (τ i) * 0) = 0 -/ simp
      --> τ : Pm;  b : τ ∈ G;  ne : τ ≠ σ  ⊢ ¬∀ (k : Fin 10), ¬k = i → σ k = τ k
      intro h; have := perm2 (σ := σ) (τ := τ) (i := i) (j := i) (by simpa using h)
      --> h : ∀ (k : Fin 10), ¬k = i → σ k = τ k;  this : τ = σ ∨ τ = σ * Equiv.swap i i  ⊢ False
      simp [ne,← Equiv.Perm.one_def] at this)
  --> one : ∀ {g : Fin 10 → Fin 10 → Space → ℝ} {v : Fin 10 → Fin 10 → ℝ}, (∀ (a b : Fin 10), HI (g a b) (v a b)) → ∀ (i : Fin 10), HI (fun x => ∑ i_1 ∈ G, ∑ i_2 ∈ G, sg i_1 * sg i_2 * (g (i_1 i) (i_2 i) (x i) * ∏ k, if k = i then 1 else φ (i_1 k) (x k) * φ (i_2 k) (x k))) (∑ σ ∈ G, v (σ i) (σ i))
  have av (v : Fin 10 → ℝ) : G.card*∑ a, v a = ∑ i, ∑ σ ∈ G, v (σ i) := by rw [Finset.sum_comm]; /-> ⊢ ↑G.card * ∑ a, v a = ∑ y ∈ G, ∑ x, v (y x) -/ simp [Equiv.sum_comp]
  have h0 : HI (fun x => ψ x^2) G.card := (one hS 0).cg (fun x => by
    --> x : Cfg
    --> ⊢ ψ x ^ 2 = ∑ i ∈ G, ∑ i_1 ∈ G, sg i * sg i_1 * (φ (i 0) (x 0) * φ (i_1 0) (x 0) * ∏ k, if k = 0 then 1 else φ (i k) (x k) * φ (i_1 k) (x k))
    rw [← one_mul (ψ x^2),ex]; refine Finset.sum_congr rfl fun σ _ => Finset.sum_congr rfl fun τ _ => ?_
    --> σ : Pm;  x✝¹ : σ ∈ G;  τ : Pm;  x✝ : τ ∈ G
    --> ⊢ sg σ * sg τ * (1 * (P σ x * P τ x)) = sg σ * sg τ * (φ (σ 0) (x 0) * φ (τ 0) (x 0) * ∏ k, if k = 0 then 1 else φ (σ k) (x k) * φ (τ k) (x k))
    simp only [P]; rw [← Finset.prod_mul_distrib,pr1 _ 0,one_mul]) (by simp [o _ _ rfl])
  have h1 : HI (fun x => ∑ i, Vn (x i)*ψ x^2) _ := (HI.sum fun i _ => one hU i).cg (fun x => Finset.sum_congr rfl fun i _ => by
    --> x : Cfg;  i : Fin 10;  x✝ : i ∈ Finset.univ
    --> ⊢ Vn (x i) * ψ x ^ 2 = ∑ i_1 ∈ G, ∑ i_2 ∈ G, sg i_1 * sg i_2 * (Vn (x i) * (φ (i_1 i) (x i) * φ (i_2 i) (x i)) * ∏ k, if k = i then 1 else φ (i_1 k) (x k) * φ (i_2 k) (x k))
    rw [ex]; refine Finset.sum_congr rfl fun σ _ => Finset.sum_congr rfl fun τ _ => ?_
    --> σ : Pm;  x✝¹ : σ ∈ G;  τ : Pm;  x✝ : τ ∈ G
    --> ⊢ sg σ * sg τ * (Vn (x i) * (P σ x * P τ x)) = sg σ * sg τ * (Vn (x i) * (φ (σ i) (x i) * φ (τ i) (x i)) * ∏ k, if k = i then 1 else φ (σ k) (x k) * φ (τ k) (x k))
    simp only [P]; rw [← Finset.prod_mul_distrib,pr1 _ i]; ring) (av fun a => U a a)
  --> h1 : HI (fun x => ∑ i, Vn (x i) * ψ x ^ 2) (↑G.card * ∑ a, U a a)
  have dP (σ i k x) : dd (ee i k) (P σ) x = dd (ek k) (φ (σ i)) (x i)*∏ j : Fin 9, φ (σ (i.succAbove j)) (x (i.succAbove j)) := dd_eq (sP σ) (by
    --> σ : Pm;  i : Fin 10;  k : Fin 3;  x : Cfg
    --> ⊢ HasDerivAt (fun t => P σ (x + t • ee i k)) (dd (ek k) (φ (σ i)) (x i) * ∏ j, φ (σ (i.succAbove j)) (x (i.succAbove j))) 0
    simp [P,Fin.prod_univ_succAbove _ i,ee]; /-> ⊢ HasDerivAt (fun t => φ (σ i) (x i + t • ek k) * ∏ x_1, φ (σ (i.succAbove x_1)) (x (i.succAbove x_1))) (dd (ek k) (φ (σ i)) (x i) * ∏ x_1, φ (σ (i.succAbove x_1)) (x (i.succAbove x_1))) 0 -/ exact (dd_line (s _) _ _).mul_const _)
  have h2 : HI (fun x => ∑ i, kin ψ i x) _ := (HI.sum fun i _ => one hT i).cg (fun x => Finset.sum_congr rfl fun i _ => by
    --> x : Cfg;  i : Fin 10;  x✝ : i ∈ Finset.univ
    --> ⊢ kin ψ i x = ∑ i_1 ∈ G, ∑ i_2 ∈ G, sg i_1 * sg i_2 * ((∑ k, dd (ek k) (φ (i_1 i)) (x i) * dd (ek k) (φ (i_2 i)) (x i)) * ∏ k, if k = i then 1 else φ (i_1 k) (x k) * φ (i_2 k) (x k))
    have e := ex 1; simp only [one_mul] at e
    --> e : ∀ (f : Pm → ℝ), (∑ σ ∈ G, sg σ * f σ) ^ 2 = ∑ x ∈ G, ∑ x_1 ∈ G, sg x * sg x_1 * (f x * f x_1)
    simp only [kin,ψ,dd_sum G fun σ => contDiff_const.mul (sP σ),dd_mul contDiff_const (sP _),dd_const,zero_mul,zero_add,e]
    --> ⊢ ∑ x_1, ∑ x_2 ∈ G, ∑ x_3 ∈ G, sg x_2 * sg x_3 * (dd (ee i x_1) (P x_2) x * dd (ee i x_1) (P x_3) x) = …
    rw [← Finset.sum_comm_cycle]; refine Finset.sum_congr rfl fun σ _ => Finset.sum_congr rfl fun τ _ => ?_
    --> σ : Pm;  x✝¹ : σ ∈ G;  τ : Pm;  x✝ : τ ∈ G
    --> ⊢ ∑ z, sg σ * sg τ * (dd (ee i z) (P σ) x * dd (ee i z) (P τ) x) = sg σ * sg τ * ((∑ k, dd (ek k) (φ (σ i)) (x i) * dd (ek k) (φ (τ i)) (x i)) * ∏ k, if k = i then 1 else φ (σ k) (x k) * φ (τ k) (x k))
    simp [dP,Fin.prod_univ_succAbove _ i,Finset.prod_mul_distrib,Fin.sum_univ_three]; ring) (av fun a => T a a)
  --> h2 : HI (fun x => ∑ i, kin ψ i x) (↑G.card * ∑ a, T a a)
  let r (a b) := if a = b then 0 else R a a b b-if same a b then R a b b a else 0
  have h3 (i j) : HI (fun x : Cfg => ‖x i-x j‖⁻¹*ψ x^2) (∑ σ ∈ G, r (σ i) (σ j)) := by
    by_cases ne : j = i
    --> ne : j = i
    · constructor <;> simp [ne,r]
    --> ne : ¬j = i
    refine (HI.sum fun σ (_ : σ ∈ G) => HI.sum fun τ (_ : τ ∈ G) => (hi2 (fun k => hS (σ k) (τ k)) (hR (σ i) (τ i) (σ j) (τ j)) ne).mul (sg σ*sg τ)).cg (fun x => ?_) (Finset.sum_congr rfl fun σ a => ?_)
    --> x : Cfg
    --> ⊢ ‖x i - x j‖⁻¹ * ψ x ^ 2 = ∑ i_1 ∈ G, ∑ i_2 ∈ G, sg i_1 * sg i_2 * (‖(x i, x j).1 - (x i, x j).2‖⁻¹ * (φ (i_1 i) (x i, x j).1 * φ (i_2 i) (x i, x j).1 * (φ (i_1 j) (x i, x j).2 * φ (i_2 j) (x i, x j).2)) * ∏ k, if k = i ∨ k = j then 1 else φ (i_1 k) (x k) * φ (i_2 k) (x k))
    · rw [ex]; refine Finset.sum_congr rfl fun σ _ => Finset.sum_congr rfl fun τ _ => ?_
      --> σ : Pm;  x✝¹ : σ ∈ G;  τ : Pm;  x✝ : τ ∈ G
      --> ⊢ sg σ * sg τ * (‖x i - x j‖⁻¹ * (P σ x * P τ x)) = sg σ * sg τ * (‖(x i, x j).1 - (x i, x j).2‖⁻¹ * (φ (σ i) (x i, x j).1 * φ (τ i) (x i, x j).1 * (φ (σ j) (x i, x j).2 * φ (τ j) (x i, x j).2)) * ∏ k, if k = i ∨ k = j then 1 else φ (σ k) (x k) * φ (τ k) (x k))
      simp only [P]; rw [← Finset.prod_mul_distrib,pr2 _ ne]; /-> ⊢ sg σ * sg τ * (‖x i - x j‖⁻¹ * (φ (σ i) (x i) * φ (τ i) (x i) * (φ (σ j) (x j) * φ (τ j) (x j)) * …)) = sg σ * sg τ * (‖x i - x j‖⁻¹ * (φ (σ i) (x i) * φ (τ i) (x i) * (φ (σ j) (x j) * φ (τ j) (x j))) * ∏ k, if k = i ∨ k = j then 1 else φ (σ k) (x k) * φ (τ k) (x k)) -/ ring
    --> σ : Pm;  a : σ ∈ G
    --> ⊢ r (σ i) (σ j) = ∑ i_1 ∈ G, sg σ * sg i_1 * (R (σ i) (i_1 i) (σ j) (i_1 j) * ∏ k, if k = i ∨ k = j then 1 else S (σ k) (i_1 k))
    have n2 : σ*Equiv.swap i j ≠ σ := by simp [Ne.symm ne]
    rw [Finset.sum_congr rfl (g := fun τ => (if τ = σ then R (σ i) (σ i) (σ j) (σ j) else 0)-if τ = σ*Equiv.swap i j then R (σ i) (σ j) (σ j) (σ i) else 0)]
    --> ⊢ r (σ i) (σ j) = ∑ τ ∈ G, ((if τ = σ then R (σ i) (σ i) (σ j) (σ j) else 0) - if τ = σ * Equiv.swap i j then R (σ i) (σ j) (σ j) (σ i) else 0)
    · simp [r,a,sw σ i j a,Ne.symm ne,same,(hG σ).1 a]
    --> ⊢ ∀ x ∈ G, sg σ * sg x * (R (σ i) (x i) (σ j) (x j) * ∏ k, if k = i ∨ k = j then 1 else S (σ k) (x k)) = (if x = σ then R (σ i) (σ i) (σ j) (σ j) else 0) - if x = σ * Equiv.swap i j then R (σ i) (σ j) (σ j) (σ i) else 0
    intro τ b; rw [z a b]
    --> τ : Pm;  b : τ ∈ G
    --> ⊢ sg σ * sg τ * (R (σ i) (τ i) (σ j) (τ j) * if ∀ (k : Fin 10), ¬(k = i ∨ k = j) → σ k = τ k then 1 else 0) = (if τ = σ then R (σ i) (σ i) (σ j) (σ j) else 0) - if τ = σ * Equiv.swap i j then R (σ i) (σ j) (σ j) (σ i) else 0
    by_cases e : τ = σ
    --> e : τ = σ
    · subst e; rw [if_neg n2.symm]; /-> a : τ ∈ G;  n2 : τ * Equiv.swap i j ≠ τ  ⊢ sg τ * sg τ * (R (τ i) (τ i) (τ j) (τ j) * if ∀ (k : Fin 10), ¬(k = i ∨ k = j) → τ k = τ k then 1 else 0) = (if τ = τ then R (τ i) (τ i) (τ j) (τ j) else 0) - 0 -/ simp [sg_sq]
    --> e : ¬τ = σ
    by_cases e' : τ = σ*Equiv.swap i j
    --> e' : τ = σ * Equiv.swap i j
    · subst e'; rw [if_neg n2,if_pos (by simp +contextual [Equiv.swap_apply_def])]; /-> b : σ * Equiv.swap i j ∈ G;  e : ¬σ * Equiv.swap i j = σ  ⊢ sg σ * sg (σ * Equiv.swap i j) * (R (σ i) ((σ * Equiv.swap i j) i) (σ j) ((σ * Equiv.swap i j) j) * 1) = 0 - if σ * Equiv.swap i j = σ * Equiv.swap i j then R (σ i) (σ j) (σ j) (σ i) else 0 -/ simp [sg_sw σ (Ne.symm ne),sg_sq]
    --> e' : ¬τ = σ * Equiv.swap i j
    rw [if_neg fun h => (perm2 h).elim e e']; /-> ⊢ sg σ * sg τ * (R (σ i) (τ i) (σ j) (τ j) * 0) = … -/ simp [e,e']
  have h4 := (HI.sum fun i (_ : i ∈ Finset.univ) => HI.sum fun j (_ : j ∈ Finset.univ) => h3 i j).cg (fun _ => rfl) ((av fun a => ∑ b, r a b).trans (Finset.sum_congr rfl fun i _ => by
    --> i : Fin 10;  x✝ : i ∈ Finset.univ  ⊢ ∑ σ ∈ G, ∑ b, r (σ i) b = ∑ i_1, ∑ σ ∈ G, r (σ i) (σ i_1)
    rw [Finset.sum_comm (t := G)]; /-> ⊢ ∑ σ ∈ G, ∑ b, r (σ i) b = ∑ y ∈ G, ∑ x, r (y i) (y x) -/ exact Finset.sum_congr rfl fun σ _ => (Equiv.sum_comp σ _).symm))
  --> h4 : HI (fun x => ∑ i, ∑ i_1, ‖x i - x i_1‖⁻¹ * ψ x ^ 2) (↑G.card * ∑ a, ∑ b, r a b)
  have h5 := (((h4.mul (1/2)).add (h1.mul (-1))).add (h0.mul (-E0))).cg (g := fun x => (VV x-E0)*ψ x^2) (fun x => by
    --> x : Cfg
    --> ⊢ (VV x - E0) * ψ x ^ 2 = 1 / 2 * ∑ i, ∑ i_1, ‖x i - x i_1‖⁻¹ * ψ x ^ 2 + -1 * ∑ i, Vn (x i) * ψ x ^ 2 + -E0 * ψ x ^ 2
    simp only [VV,Ve,Finset.sum_sub_distrib,← Finset.sum_mul,← Finset.sum_div]; ring) rfl
  --> h5 : HI (fun x => (VV x - E0) * ψ x ^ 2) (1 / 2 * (↑G.card * ∑ a, ∑ b, r a b) + -1 * (↑G.card * ∑ a, U a a) + -E0 * ↑G.card)
  have c := cutoff sψ pψ h0.1 h2.1 h5.1
  --> c : 0 ≤ ∫ (x : Cfg), dens E0 ψ x ∧ ((ψ ≠ fun x => 0) → ∃ χ, Mol.IsState χ)
  have gp : (0:ℝ) < G.card := Nat.cast_pos.2 (Finset.card_pos.2 ⟨1,by simp [hG]⟩)
  rw [(((h2.mul (1/2)).add h5).cg (g := dens E0 ψ) (fun x => by unfold dens; ring) rfl).2] at c
  --> c : 0 ≤ 1 / 2 * (↑G.card * ∑ a, T a a) + (1 / 2 * (↑G.card * ∑ a, ∑ b, r a b) + -1 * (↑G.card * ∑ a, U a a) + -E0 * ↑G.card) ∧ …
  refine ⟨le_of_mul_le_mul_left ?_ gp,c.2 fun h => gp.ne (by rw [← h0.2,h]; /-> h : ψ = fun x => 0  ⊢ 0 = ∫ (x : Cfg), (fun x => 0) x ^ 2 -/ simp)⟩
  --> ⊢ ↑G.card * E0 ≤ ↑G.card * …
  simp only [Finset.sum_add_distrib,Finset.sum_sub_distrib,← Finset.sum_div]
  --> ⊢ ↑G.card * E0 ≤ ↑G.card * ((∑ i, T i i) / 2 - ∑ x, U x x + (∑ i, ∑ b, if i = b then 0 else R i i b b - if same i b then R i b b i else 0) / 2)
  simp only [r] at c; /-> c : 0 ≤ 1 / 2 * (↑G.card * ∑ a, T a a) + (1 / 2 * (↑G.card * ∑ x, ∑ x_1, if x = x_1 then 0 else R x x x_1 x_1 - if same x x_1 then R x x_1 x_1 x else 0) + -1 * (↑G.card * ∑ a, U a a) + -E0 * ↑G.card) ∧ … -/ linarith [c.1]
end
noncomputable section
open Numerics
def gs (a : ℝ) (A y : Space) := exp (-a*‖y-A‖^2)
def cen (a b : ℝ) (A B : Space) : Space := (a+b)⁻¹•(a•A+b•B)
@[fun_prop] lemma gs_sm (a A) : ContDiff ℝ ∞ (gs a A) := (contDiff_const.mul ((contDiff_id.sub contDiff_const).norm_sq ℝ)).exp
lemma gs_mul {a b : ℝ} (h : 0 < a+b) (A B y) : gs a A y*gs b B y = exp (-(a*b/(a+b))*‖A-B‖^2)*gs (a+b) (cen a b A B) y := by
  simp only [gs,← exp_add,nsq]; congr 1; simp [cen]; field_simp; ring
lemma g0 {p : ℝ} (h : 0 < p) : HI (fun x : ℝ => exp (-p*x^2)) √(π/p) := ⟨integrable_exp_neg_mul_sq h,integral_gaussian p⟩
lemma HI.sh {f : ℝ → ℝ} {a} (h : HI f a) (c : ℝ) : HI (fun x => f (x-c)) a := ⟨h.1.comp_sub_right c,(integral_sub_right_eq_self f c).trans h.2⟩
lemma g2 {p : ℝ} (h : 0 < p) (a b : ℝ) : HI (fun x : ℝ => (x+a)*(x+b)*exp (-p*x^2)) ((1/(2*p)+a*b)*√(π/p)) := …  -- left out, as it's proved elsewhere
lemma HI.sp {f : Fin 3 → ℝ → ℝ} {a : Fin 3 → ℝ} (h : ∀ k, HI (f k) (a k)) : HI (fun y : Space => ∏ k, f k (y k)) (∏ k, a k) :=
  .map (MeasurableEquiv.toLp 2 _) (PiLp.volume_preserving_toLp _) (HI.pi h)
lemma gs_pr (p P y) : gs p P y = ∏ k, exp (-p*(y k-P k)^2) := by simp [gs,nsq,Fin.prod_univ_three,← exp_add]; ring
lemma gs_S {a b : ℝ} (h : 0 < a+b) (A B) : HI (fun y => gs a A y*gs b B y) (ovl a b (‖A-B‖^2)) :=
  ((HI.sp fun k => (g0 h).sh (cen a b A B k)).mul (exp (-(a*b/(a+b))*‖A-B‖^2))).cg (fun y => by rw [gs_mul h,gs_pr]) (by simp [ovl])
lemma gs_d (a A k y) : dd (ek k) (gs a A) y = -2*a*(y k-A k)*gs a A y := dd_eq (gs_sm a A) (by
  simp only [gs,add_sub_right_comm y]; exact ((nsq_line (y-A) k).const_mul (-a)).exp.congr_deriv (by simp; ring))
lemma gs_T {a b : ℝ} (h : 0 < a+b) (A B) : HI (fun y => ∑ k, dd (ek k) (gs a A) y*dd (ek k) (gs b B) y) (ovl a b (‖A-B‖^2)*(a*b/(a+b))*(6-4*(a*b/(a+b))*‖A-B‖^2)) := by
  have H (P : Space) (k : Fin 3) : HI (fun y : Space => (y k-A k)*(y k-B k)*gs (a+b) P y) ((1/(2*(a+b))+(P k-A k)*(P k-B k))*√(π/(a+b))^3) := by
    refine (HI.sp (f := fun l x => (if l = k then (x-A k)*(x-B k) else 1)*exp (-(a+b)*(x-P l)^2)) (a := fun l => (if l = k then 1/(2*(a+b))+(P k-A k)*(P k-B k) else 1)*√(π/(a+b))) fun l => ?_).cg (fun y => by rw [Finset.prod_mul_distrib,gs_pr]; simp) (by rw [Finset.prod_mul_distrib]; /-> ⊢ … * √(π / (a + b)) ^ 3 = (∏ x, if x = k then 1 / (2 * (a + b)) + (P.ofLp k - A.ofLp k) * (P.ofLp k - B.ofLp k) else 1) * ∏ x, √(π / (a + b)) -/ simp)
    --> l : Fin 3
    --> ⊢ HI (fun x => (if l = k then (x - A.ofLp k) * (x - B.ofLp k) else 1) * rexp (-(a + b) * (x - P.ofLp l) ^ 2)) ((if l = k then 1 / (2 * (a + b)) + … else 1) * √(π / (a + b)))
    by_cases e : l = k
    --> e : l = k
    · simpa [e] using (g2 h (P k-A k) (P k-B k)).sh (P k)
    --> e : ¬l = k
    · simpa [e] using (g0 h).sh (P l)
  refine ((HI.sum fun k (_ : k ∈ Finset.univ) => H (cen a b A B) k).mul (4*a*b*exp (-(a*b/(a+b))*‖A-B‖^2))).cg (fun y => ?_) ?_
  --> y : Space
  --> ⊢ … = 4 * a * b * rexp (-(a * b / (a + b)) * ‖A - B‖ ^ 2) * ∑ i, (y.ofLp i - A.ofLp i) * (y.ofLp i - B.ofLp i) * gs (a + b) (cen a b A B) y
  · rw [Finset.mul_sum]; refine Finset.sum_congr rfl fun k _ => ?_
    --> k : Fin 3;  x✝ : k ∈ Finset.univ
    --> ⊢ … = … * ((y.ofLp k - A.ofLp k) * (y.ofLp k - B.ofLp k) * gs (a + b) (cen a b A B) y)
    rw [gs_d,gs_d]; /-> ⊢ -2 * a * (y.ofLp k - A.ofLp k) * gs a A y * (-2 * b * (y.ofLp k - B.ofLp k) * gs b B y) = … -/ linear_combination 4*a*b*(y k-A k)*(y k-B k)*gs_mul h A B y
  --> ⊢ … * … = 4 * a * b * rexp (-(a * b / (a + b)) * ‖A - B‖ ^ 2) * ∑ i, (1 / (2 * (a + b)) + ((cen a b A B).ofLp i - A.ofLp i) * ((cen a b A B).ofLp i - B.ofLp i)) * √(π / (a + b)) ^ 3
  · unfold ovl; generalize exp _ = e; generalize √_ = s
    --> e s : ℝ  ⊢ e * s ^ 3 * (a * b / (a + b)) * … = 4 * a * b * e * ∑ i, … * s ^ 3
    simp [nsq,cen,Fin.sum_univ_three]; field_simp; ring
def ker (q d t : ℝ) := exp (-(t^2*q/(t^2+q))*d)*(√q/√(t^2+q))^3
lemma ker_int {q : ℝ} (h : 0 < q) (d) : IntegrableOn (ker q d) (Set.Ioi 0) ∧ ∫ t in Set.Ioi 0, ker q d t = √q*boys 0 (q*d) := by
  let F (u : ℝ) := ∫ t in (0:ℝ)..u, exp (-(q*d)*t^2)
  have dF (u) : HasDerivAt F (exp (-(q*d)*u^2)) u := (Continuous.integral_hasStrictDerivAt (f := fun t => exp (-(q*d)*t^2)) (by fun_prop) 0 u).hasDerivAt
  have D (t : ℝ) (_ : t ∈ Set.Ici 0) : HasDerivAt (fun t => √q*F (t/√(t^2+q))) (ker q d t) t := by
    have p : 0 < t^2+q := by positivity
    refine (((dF _).comp t ((hasDerivAt_id' t).fun_div (((hasDerivAt_pow 2 t).add_const q).sqrt p.ne') (by positivity))).const_mul √q).congr_deriv ?_
    --> ⊢ √q * (rexp (-(q * d) * (t / √(t ^ 2 + q)) ^ 2) * ((1 * √(t ^ 2 + q) - t * (↑2 * t ^ (2 - 1) / (2 * √(t ^ 2 + q)))) / √(t ^ 2 + q) ^ 2)) = ker q d t
    rw [ker,show -(q*d)*(t/√(t^2+q))^2 = -(t^2*q/(t^2+q))*d by rw [div_pow,sq_sqrt p.le]; /-> ⊢ -(q * d) * (t ^ 2 / (t ^ 2 + q)) = -(t ^ 2 * q / (t ^ 2 + q)) * d -/ ring]
    --> ⊢ √q * (rexp (-(t ^ 2 * q / (t ^ 2 + q)) * d) * …) = rexp (-(t ^ 2 * q / (t ^ 2 + q)) * d) * (√q / √(t ^ 2 + q)) ^ 3
    generalize exp _ = e
    --> e : ℝ  ⊢ √q * (e * …) = e * (√q / √(t ^ 2 + q)) ^ 3
    have := sqrt_pos.2 p
    --> this : 0 < √(t ^ 2 + q)
    norm_num; field_simp; rw [sq_sqrt p.le,sq_sqrt h.le]; /-> ⊢ e * (t ^ 2 + q - t ^ 2) = q * e -/ ring
  have L : Tendsto (fun t : ℝ => t/√(t^2+q)) atTop (𝓝 1) := by
    have := (((tendsto_atTop_add_const_right _ q (tendsto_pow_atTop (α := ℝ) two_ne_zero)).const_div_atTop q).const_sub 1).sqrt
    --> this : Tendsto (fun x => √(1 - q / (x ^ 2 + q))) atTop (𝓝 √(1 - 0))
    simp only [sub_zero,sqrt_one] at this
    --> this : Tendsto (fun x => √(1 - q / (x ^ 2 + q))) atTop (𝓝 1)
    refine this.congr' ((eventually_ge_atTop 0).mono fun t ht => ?_)
    --> t : ℝ;  ht : 0 ≤ t  ⊢ √(1 - q / (t ^ 2 + q)) = (fun t => t / √(t ^ 2 + q)) t
    dsimp only; /-> ⊢ √(1 - q / (t ^ 2 + q)) = t / √(t ^ 2 + q) -/ rw [show 1-q/(t^2+q) = t^2/(t^2+q) by field_simp; ring,sqrt_div (sq_nonneg _),sqrt_sq ht]
  have L := ((dF 1).continuousAt.tendsto.comp L).const_mul √q
  --> L : Tendsto (fun x => √q * (F ∘ fun t => t / √(t ^ 2 + q)) x) atTop (𝓝 (√q * F 1))
  have p (t : ℝ) (_ : t ∈ Set.Ioi 0) : 0 ≤ ker q d t := by unfold ker; /-> ⊢ 0 ≤ rexp (-(t ^ 2 * q / (t ^ 2 + q)) * d) * (√q / √(t ^ 2 + q)) ^ 3 -/ positivity
  exact ⟨integrableOn_Ioi_deriv_of_nonneg' D p L,by rw [integral_Ioi_of_hasDerivAt_of_nonneg' D p L]; /-> ⊢ √q * F 1 - √q * F (0 / √(0 ^ 2 + q)) = √q * boys 0 (q * d) -/ simp [F,boys]⟩
lemma hi_cou {α : Type} [MeasureSpace α] [SFinite (volume : Measure α)] {r f : α → ℝ} {q d C : ℝ} (h : 0 < q) (mr : Measurable r) (mf : Measurable f) (r0 : ∀ x, 0 ≤ r x) (f0 : ∀ x, 0 ≤ f x)
    (H : ∀ t, HI (fun x => exp (-t^2*r x^2)*f x) (C*ker q d t)) : HI (fun x => (r x)⁻¹*f x) (C*cou q d) := by
  have I : Integrable (uncurry fun (t : ℝ) x => exp (-t^2*r x^2)*f x) ((volume.restrict (Set.Ioi 0)).prod volume) := by
    refine (integrable_prod_iff (Measurable.aestronglyMeasurable (by unfold uncurry; fun_prop))).2 ⟨ae_of_all _ fun t => (H t).1,?_⟩
    --> ⊢ Integrable (fun x => ∫ (y : α), ‖uncurry (fun t x => rexp (-t ^ 2 * r x ^ 2) * f x) (x, y)‖) (volume.restrict (Set.Ioi 0))
    simp only [uncurry,norm_mul,norm_of_nonneg (f0 _),norm_of_nonneg (exp_nonneg _),(H _).2]
    --> ⊢ Integrable (fun x => C * ker q d x) (volume.restrict (Set.Ioi 0))
    exact (ker_int h d).1.const_mul C
  refine ((HI.mk I.integral_prod_right (integral_integral_swap I).symm).mul (2/√π)).cg (fun x => ?_) ?_
  --> x : α
  --> ⊢ (r x)⁻¹ * f x = 2 / √π * ∫ (x_1 : ℝ) in Set.Ioi 0, uncurry (fun t x => rexp (-t ^ 2 * r x ^ 2) * f x) (x_1, x)
  · have e (t : ℝ) : -t^2*r x^2 = -r x^2*t^2 := by ring
    simp only [uncurry,integral_mul_const]; rw [funext fun t => congrArg exp (e t),integral_gaussian_Ioi,sqrt_div pi_pos.le,sqrt_sq (r0 x)]; /-> ⊢ (r x)⁻¹ * f x = 2 / √π * (√π / r x / 2 * f x) -/ field_simp
  --> ⊢ C * cou q d = 2 / √π * ∫ (x : ℝ) in Set.Ioi 0, ∫ (y : α), rexp (-x ^ 2 * r y ^ 2) * f y
  · simp only [(H _).2,integral_const_mul,(ker_int h d).2,cou]; /-> ⊢ C * (2 / √π * (√q * boys 0 (q * d))) = 2 / √π * (C * (√q * boys 0 (q * d))) -/ ring
lemma ovl_ker {q : ℝ} (h : 0 < q) (t d) : ovl (t^2) q d = √(π/q)^3*ker q d t := by
  simp only [ovl,ker,sqrt_div pi_pos.le]; /-> ⊢ rexp (-(t ^ 2 * q / (t ^ 2 + q)) * d) * (√π / √(t ^ 2 + q)) ^ 3 = (√π / √q) ^ 3 * (rexp (-(t ^ 2 * q / (t ^ 2 + q)) * d) * (√q / √(t ^ 2 + q)) ^ 3) -/ field_simp
lemma gs_V {p : ℝ} (h : 0 < p) (P C : Space) : HI (fun y => ‖y-C‖⁻¹*gs p P y) (√(π/p)^3*cou p (‖P-C‖^2)) :=
  hi_cou h (by fun_prop) (gs_sm _ _).continuous.measurable (by simp) (fun _ => exp_nonneg _) fun t => (gs_S (a := t^2) (b := p) (by positivity) C P).cg (fun _ => rfl) (by rw [ovl_ker h,norm_sub_rev])
lemma gs_R {p q : ℝ} (hp : 0 < p) (hq : 0 < q) (P Q : Space) : HI (fun y : Space × Space => ‖y.1-y.2‖⁻¹*(gs p P y.1*gs q Q y.2)) (√(π/p)^3*√(π/q)^3*cou (p*q/(p+q)) (‖P-Q‖^2)) := by
  refine hi_cou (by positivity) (by fun_prop) (by unfold gs; fun_prop) (by simp) (fun _ => by unfold gs; positivity) fun t => ?_
  --> t : ℝ
  --> ⊢ HI (fun x => rexp (-t ^ 2 * ‖x.1 - x.2‖ ^ 2) * (gs p P x.1 * gs q Q x.2)) (√(π / p) ^ 3 * √(π / q) ^ 3 * ker (p * q / (p + q)) (‖P - Q‖ ^ 2) t)
  have a (x : Space) : HI (fun y => exp (-t^2*‖x-y‖^2)*(gs p P x*gs q Q y)) (√(π/(t^2+q))^3*(gs p P x*gs (t^2*q/(t^2+q)) Q x)) :=
    ((gs_S (a := t^2) (b := q) (by positivity) x Q).mul (gs p P x)).cg (fun y => by rw [norm_sub_rev]; unfold gs; ring) (by unfold ovl gs; /-> x : Space  ⊢ √(π / (t ^ 2 + q)) ^ 3 * (rexp (-p * ‖x - P‖ ^ 2) * rexp (-(t ^ 2 * q / (t ^ 2 + q)) * ‖x - Q‖ ^ 2)) = rexp (-p * ‖x - P‖ ^ 2) * (rexp (-(t ^ 2 * q / (t ^ 2 + q)) * ‖x - Q‖ ^ 2) * √(π / (t ^ 2 + q)) ^ 3) -/ ring)
  have b := (gs_S (a := p) (b := t^2*q/(t^2+q)) (by positivity) P Q).mul (√(π/(t^2+q))^3)
  --> b : HI (fun x => √(π / (t ^ 2 + q)) ^ 3 * (gs p P x * gs (t ^ 2 * q / (t ^ 2 + q)) Q x)) (√(π / (t ^ 2 + q)) ^ 3 * ovl p (t ^ 2 * q / (t ^ 2 + q)) (‖P - Q‖ ^ 2))
  have I : Integrable (fun y : Space × Space => exp (-t^2*‖y.1-y.2‖^2)*(gs p P y.1*gs q Q y.2)) (volume.prod volume) := by
    refine (integrable_prod_iff (Measurable.aestronglyMeasurable (by unfold gs; fun_prop))).2 ⟨ae_of_all _ fun x => (a x).1,?_⟩
    --> ⊢ Integrable (fun x => ∫ (y : Space), ‖rexp (-t ^ 2 * ‖(x, y).1 - (x, y).2‖ ^ 2) * (gs p P (x, y).1 * gs q Q (x, y).2)‖) volume
    have n (a A y) : ‖gs a A y‖ = gs a A y := norm_of_nonneg (exp_nonneg _)
    simp only [norm_mul,n,norm_of_nonneg (exp_nonneg _),(a _).2]; /-> ⊢ Integrable (fun x => √(π / (t ^ 2 + q)) ^ 3 * (gs p P x * gs (t ^ 2 * q / (t ^ 2 + q)) Q x)) volume -/ exact b.1
  refine ⟨I,(integral_prod _ I).trans ?_⟩
  --> ⊢ ∫ (x : Space) (y : Space), rexp (-t ^ 2 * ‖(x, y).1 - (x, y).2‖ ^ 2) * (gs p P (x, y).1 * gs q Q (x, y).2) = √(π / p) ^ 3 * √(π / q) ^ 3 * …
  simp only [(a _).2,b.2,ovl,ker]
  --> ⊢ √(π / (t ^ 2 + q)) ^ 3 * (rexp (-(p * (t ^ 2 * q / (t ^ 2 + q)) / (p + t ^ 2 * q / (t ^ 2 + q))) * ‖P - Q‖ ^ 2) * √(π / (p + t ^ 2 * q / (t ^ 2 + q))) ^ 3) = √(π / p) ^ 3 * √(π / q) ^ 3 * (rexp (-(t ^ 2 * (p * q / (p + q)) / (t ^ 2 + p * q / (p + q))) * ‖P - Q‖ ^ 2) * (√(p * q / (p + q)) / √(t ^ 2 + p * q / (p + q))) ^ 3)
  rw [show p*(t^2*q/(t^2+q))/(p+t^2*q/(t^2+q)) = t^2*(p*q/(p+q))/(t^2+p*q/(p+q)) by field_simp; /-> ⊢ t ^ 2 * (t ^ 2 * (p + q) + p * q) = t ^ 2 * (p * (t ^ 2 + q) + t ^ 2 * q) -/ ring]
  --> ⊢ √(π / (t ^ 2 + q)) ^ 3 * (… * √(π / (p + t ^ 2 * q / (t ^ 2 + q))) ^ 3) = √(π / p) ^ 3 * √(π / q) ^ 3 * (rexp (-(t ^ 2 * (p * q / (p + q)) / (t ^ 2 + p * q / (p + q))) * ‖P - Q‖ ^ 2) * …)
  generalize exp _ = e
  --> e : ℝ  ⊢ √(π / (t ^ 2 + q)) ^ 3 * (e * …) = √(π / p) ^ 3 * √(π / q) ^ 3 * (e * …)
  have : √(π/(t^2+q))*√(π/(p+t^2*q/(t^2+q))) = √(π/p)*√(π/q)*(√(p*q/(p+q))/√(t^2+p*q/(p+q))) := by
    rw [← sqrt_div (by positivity),← sqrt_mul (by positivity),← sqrt_mul (by positivity),← sqrt_mul (by positivity)]; congr 1; field_simp; /-> ⊢ t ^ 2 * (p + q) + q * p = (t ^ 2 + q) * p + t ^ 2 * q -/ ring
  linear_combination e*congrArg (·^3) this
def GC (i : ℕ) : Space := !₂[gc i 0,gc i 1,gc i 2]
lemma orth (h : Fact0) : ∀ a < 10, ∀ b < 10, a/5 = b/5 → a ≠ b → oS a b = 0 := by
  have sy (a b) : oS a b = oS b a := by
    unfold oS; rw [Finset.sum_comm]; refine Finset.sum_congr rfl fun i _ => Finset.sum_congr rfl fun j _ => ?_
    --> i : ℕ;  x✝¹ : i ∈ Finset.range nG;  j : ℕ;  x✝ : j ∈ Finset.range nG
    --> ⊢ og a j * og b i * gS j i = og b i * og a j * gS i j
    simp only [gS,ovl,gd]; /-> ⊢ og a j * og b i * (rexp (-(ge j * ge i / (ge j + ge i)) * ((gc j 0 - gc i 0) ^ 2 + (gc j 1 - gc i 1) ^ 2 + (gc j 2 - gc i 2) ^ 2)) * √(π / (ge j + ge i)) ^ 3) = og b i * og a j * (rexp (-(ge i * ge j / (ge i + ge j)) * ((gc i 0 - gc j 0) ^ 2 + (gc i 1 - gc j 1) ^ 2 + (gc i 2 - gc j 2) ^ 2)) * √(π / (ge i + ge j)) ^ 3) -/ ring_nf
  have H (a) : a < 10 → ∀ b < a, a/5 = b/5 → oS a b = 0 := by
    induction a using Nat.strong_induction_on with | _ a ih => ?_
    --> ih : ∀ m < a, m < 10 → ∀ b < m, m / 5 = b / 5 → oS m b = 0
    intro ha b hb e
    --> ha : a < 10;  b : ℕ;  hb : b < a;  e : a / 5 = b / 5
    let m (c) := ∑ k ∈ .range nG, ∑ l ∈ .range nG, mo a k*og c l*gS k l
    let w (c) := if a/5 = c/5 then m c/oS c c else 0
    have o (i) : og a i = mo a i-∑ c ∈ .range a, w c*og c i := by rw [og]; /-> ⊢ mo a i - ∑ b ∈ Finset.range a, (if a / 5 = b / 5 then (∑ k ∈ Finset.range nG, ∑ l ∈ Finset.range nG, mo a k * og b l * gS k l) / ∑ k ∈ Finset.range nG, ∑ l ∈ Finset.range nG, og b k * og b l * gS k l else 0) * og b i = … -/ rfl
    have : oS a b = m b-∑ c ∈ .range a, w c*oS c b := by
      clear_value w
      simp only [oS,o,m,sub_mul,Finset.sum_sub_distrib,Finset.sum_mul,Finset.mul_sum,mul_assoc]; congr 1; /-> ⊢ ∑ x ∈ Finset.range nG, ∑ x_1 ∈ Finset.range nG, ∑ x_2 ∈ Finset.range a, w x_2 * (og x_2 x * (og b x_1 * gS x x_1)) = ∑ x ∈ Finset.range a, ∑ x_1 ∈ Finset.range nG, ∑ i ∈ Finset.range nG, w x * (og x x_1 * (og b i * gS x_1 i)) -/ exact Finset.sum_comm_cycle
    rw [this,Finset.sum_eq_single_of_mem b (by simpa)]
    --> ⊢ m b - w b * oS b b = 0
    · simp [w,e,(h.2 b (by omega)).ne']
    --> ⊢ ∀ b_1 ∈ Finset.range a, b_1 ≠ b → w b_1 * oS b_1 b = 0
    intro c hc ne; rw [Finset.mem_range] at hc
    --> c : ℕ;  hc : c < a;  ne : c ≠ b  ⊢ w c * oS c b = 0
    simp only [w]; split_ifs with k
    --> k : a / 5 = c / 5  ⊢ m c / oS c c * oS c b = 0
    · rcases ne.lt_or_gt with l|l
      --> l : c < b
      · rw [sy c b,ih b hb (by omega) c l (by omega),mul_zero]
      --> l : b < c
      · rw [ih c hc (by omega) b l (by omega),mul_zero]
    --> k : ¬a / 5 = c / 5  ⊢ 0 * oS c b = 0
    · simp
  intro a ha b hb e ne
  --> a : ℕ;  ha : a < 10;  b : ℕ;  hb : b < 10;  e : a / 5 = b / 5;  ne : a ≠ b
  rcases ne.lt_or_gt with l|l
  --> l : a < b
  · rw [sy,H b hb a l e.symm]
  --> l : b < a
  · exact H a ha b l e
lemma trial (h : Fact0) : E0 ≤ Eup ∧ ∃ χ, Mol.IsState χ := by
  let g (i) := gs (ge i) (GC i)
  have p {i j} (a : i ∈ Finset.range nG) (b : j ∈ Finset.range nG) : 0 < ge i+ge j := add_pos (h.1 i (by simpa using a)) (h.1 j (by simpa using b))
  have d (i j) : gd i j = ‖GC i-GC j‖^2 := by simp [nsq,GC,gd]
  have R0 {i j k l} (a : 0 < ge i+ge j) (b : 0 < ge k+ge l) : HI (fun y : Space × Space => ‖y.1-y.2‖⁻¹*((g i y.1*g j y.1)*(g k y.2*g l y.2))) (gR0 i j k l) := by
    refine ((gs_R a b (cen (ge i) (ge j) (GC i) (GC j)) (cen (ge k) (ge l) (GC k) (GC l))).mul (exp (-(ge i*ge j/(ge i+ge j))*gd i j)*exp (-(ge k*ge l/(ge k+ge l))*gd k l))).cg (fun y => by simp only [g,gs_mul a,gs_mul b,d]; ring) ?_
    --> ⊢ gR0 i j k l = rexp (-(ge i * ge j / (ge i + ge j)) * gd i j) * rexp (-(ge k * ge l / (ge k + ge l)) * gd k l) * (√(π / (ge i + ge j)) ^ 3 * √(π / (ge k + ge l)) ^ 3 * cou ((ge i + ge j) * (ge k + ge l) / (ge i + ge j + (ge k + ge l))) (‖cen (ge i) (ge j) (GC i) (GC j) - cen (ge k) (ge l) (GC k) (GC l)‖ ^ 2))
    simp [gR0,gS,ovl,nsq,cen,GC,gP,-smul_add,inv_mul_eq_div]; ring
  have R {i j k l} (a : 0 < ge i+ge j) (b : 0 < ge k+ge l) : HI (fun y : Space × Space => ‖y.1-y.2‖⁻¹*((g i y.1*g j y.1)*(g k y.2*g l y.2))) (gR i j k l) := by
    rw [gR,gR1,if_pos ⟨min_le_max,min_le_max⟩]
    --> ⊢ HI … (gR0 (min i j) (max i j) (min k l) (max k l))
    rcases le_total i j with e|e <;> rcases le_total k l with f|f <;> simp only [min_eq_left,min_eq_right,max_eq_left,max_eq_right,e,f] <;> refine (R0 ?_ ?_).cg (fun y => ?_) rfl <;> linarith
  have V {i j} (a : 0 < ge i+ge j) (c) : HI (fun y => ‖y-ax c‖⁻¹*(g i y*g j y)) (gV i j c) := by
    refine ((gs_V a (cen (ge i) (ge j) (GC i) (GC j)) (ax c)).mul (exp (-(ge i*ge j/(ge i+ge j))*gd i j))).cg (fun y => by simp only [g,gs_mul a,d]; ring) ?_
    --> ⊢ gV i j c = rexp (-(ge i * ge j / (ge i + ge j)) * gd i j) * (√(π / (ge i + ge j)) ^ 3 * cou (ge i + ge j) (‖cen (ge i) (ge j) (GC i) (GC j) - ax c‖ ^ 2))
    simp [gV,gS,ovl,nsq,cen,GC,gP,ax,-smul_add,inv_mul_eq_div]; ring
  have L {f : ℕ → ℕ → Space → ℝ} {v : ℕ → ℕ → ℝ} (H : ∀ i j, 0 < ge i+ge j → HI (f i j) (v i j)) (a b) := HI.sum fun i hi => HI.sum fun j hj => (H i j (p hi hj)).mul (oc a i*oc b j)
  --> L : ∀ {f : ℕ → ℕ → Space → ℝ} {v : ℕ → ℕ → ℝ}, (∀ (i j : ℕ), 0 < ge i + ge j → HI (f i j) (v i j)) → ∀ (a b : ℕ), HI (fun x => ∑ i ∈ Finset.range nG, ∑ i_1 ∈ Finset.range nG, oc a i * oc b i_1 * f i i_1 x) (∑ i ∈ Finset.range nG, ∑ i_1 ∈ Finset.range nG, oc a i * oc b i_1 * v i i_1)
  rw [Eup]; simp only [Finset.sum_range (n := 10)]
  --> ⊢ E0 ≤ ∑ i, (oT ↑i ↑i / 2 - oV ↑i ↑i + (∑ i_1, if ↑i = ↑i_1 then 0 else oR ↑i ↑i ↑i_1 ↑i_1 - if ↑i / 5 = ↑i_1 / 5 then oR ↑i ↑i_1 ↑i_1 ↑i else 0) / 2) ∧ ∃ χ, Mol.IsState χ
  refine slater (fun a y => ∑ i ∈ .range nG, oc a i*g i y) (fun a => by simp only [g]; fun_prop) (fun a b => oS a b/(√(oS a a)*√(oS b b))) (fun a b => oT a b) (fun a b => oV a b) (fun a b c d => oR a b c d) (fun a b => ?_) (fun a b => ?_) (fun a b => ?_) (fun a b c e => ?_) fun a b e => ?_
  --> a b : Fin 10
  --> ⊢ HI (fun y => (∑ i ∈ Finset.range nG, oc (↑a) i * g i y) * ∑ i ∈ Finset.range nG, oc (↑b) i * g i y) (oS ↑a ↑b / (√(oS ↑a ↑a) * √(oS ↑b ↑b)))
  · refine (L (fun i j h => gs_S h (GC i) (GC j)) a b).cg (fun y => ?_) ?_ <;>
    first | rw [Finset.sum_mul_sum] | (rw [oS]; simp only [Finset.sum_div])
    --> y : Space
    --> ⊢ ∑ i ∈ Finset.range nG, ∑ j ∈ Finset.range nG, oc (↑a) i * g i y * (oc (↑b) j * g j y) = ∑ i ∈ Finset.range nG, ∑ i_1 ∈ Finset.range nG, oc (↑a) i * oc (↑b) i_1 * (gs (ge i) (GC i) y * gs (ge i_1) (GC i_1) y)
    all_goals refine Finset.sum_congr rfl fun i _ => Finset.sum_congr rfl fun j _ => ?_; simp only [g,oc,gS,d]; ring
  --> a b : Fin 10
  --> ⊢ HI (fun y => ∑ k, dd (ek k) (fun y => ∑ i ∈ Finset.range nG, oc (↑a) i * g i y) y * dd (ek k) (fun y => ∑ i ∈ Finset.range nG, oc (↑b) i * g i y) y) (oT ↑a ↑b)
  · refine (L (fun i j h => gs_T h (GC i) (GC j)) a b).cg (fun y => ?_) (by simp only [oT,gT,gS,d])
    --> y : Space
    --> ⊢ … = ∑ i ∈ Finset.range nG, ∑ i_1 ∈ Finset.range nG, oc (↑a) i * oc (↑b) i_1 * ∑ k, dd (ek k) (gs (ge i) (GC i)) y * dd (ek k) (gs (ge i_1) (GC i_1)) y
    have this (a k) : dd (ek k) (fun y => ∑ i ∈ .range nG, oc a i*g i y) y = ∑ i ∈ .range nG, oc a i*dd (ek k) (g i) y := dd_eq (by simp only [g]; fun_prop) (.fun_sum fun i _ => (dd_line (gs_sm _ _) _ _).const_mul _)
    simp only [this,Finset.sum_mul_sum]; rw [← Finset.sum_comm_cycle]
    --> ⊢ ∑ x ∈ Finset.range nG, ∑ y_1 ∈ Finset.range nG, ∑ z, oc (↑a) x * dd (ek z) (g x) y * (oc (↑b) y_1 * dd (ek z) (g y_1) y) = …
    refine Finset.sum_congr rfl fun i _ => Finset.sum_congr rfl fun j _ => ?_; simp only [g,Fin.sum_univ_three]; /-> i : ℕ;  x✝¹ : i ∈ Finset.range nG;  j : ℕ;  x✝ : j ∈ Finset.range nG  ⊢ (long) -/ ring
  --> a b : Fin 10
  --> ⊢ HI (fun y => Vn y * ((∑ i ∈ Finset.range nG, oc (↑a) i * g i y) * ∑ i ∈ Finset.range nG, oc (↑b) i * g i y)) (oV ↑a ↑b)
  · refine (L (fun i j h => ((V h (-1.274)).mul 6).add ((V h 1.274).mul 6)) a b).cg (fun y => ?_) rfl
    --> y : Space
    --> ⊢ … = ∑ i ∈ Finset.range nG, ∑ i_1 ∈ Finset.range nG, oc (↑a) i * oc (↑b) i_1 * (6 * (‖y - ax (-1.274)‖⁻¹ * (g i y * g i_1 y)) + 6 * (‖y - ax 1.274‖⁻¹ * (g i y * g i_1 y)))
    rw [Finset.sum_mul_sum]; simp only [Finset.mul_sum]
    --> ⊢ ∑ x ∈ Finset.range nG, ∑ i ∈ Finset.range nG, Vn y * (oc (↑a) x * g x y * (oc (↑b) i * g i y)) = …
    refine Finset.sum_congr rfl fun i _ => Finset.sum_congr rfl fun j _ => ?_; unfold Vn; /-> i : ℕ;  x✝¹ : i ∈ Finset.range nG;  j : ℕ;  x✝ : j ∈ Finset.range nG  ⊢ (6 * ‖y - ax (-1.274)‖⁻¹ + 6 * ‖y - ax 1.274‖⁻¹) * (oc (↑a) i * g i y * (oc (↑b) j * g j y)) = oc (↑a) i * oc (↑b) j * (6 * (‖y - ax (-1.274)‖⁻¹ * (g i y * g j y)) + 6 * (‖y - ax 1.274‖⁻¹ * (g i y * g j y))) -/ ring
  --> a b c e : Fin 10
  --> ⊢ HI (fun p => ‖p.1 - p.2‖⁻¹ * (((∑ i ∈ Finset.range nG, oc (↑a) i * g i p.1) * ∑ i ∈ Finset.range nG, oc (↑b) i * g i p.1) * ((∑ i ∈ Finset.range nG, oc (↑c) i * g i p.2) * ∑ i ∈ Finset.range nG, oc (↑e) i * g i p.2))) (oR ↑a ↑b ↑c ↑e)
  · refine (HI.sum fun i hi => HI.sum fun j hj => (HI.sum fun k hk => HI.sum fun l hl => (R (p hi hj) (p hk hl)).mul (oc c k*oc e l)).mul (oc a i*oc b j)).cg (fun y => ?_) (by simp only [oR,oX,Finset.mul_sum,mul_assoc])
    --> y : Space × Space  ⊢ (long)
    rw [Finset.sum_mul_sum _ _ (fun i => oc a i*g i y.1),Finset.sum_mul,Finset.mul_sum]; refine Finset.sum_congr rfl fun i _ => ?_
    --> i : ℕ;  x✝ : i ∈ Finset.range nG
    --> ⊢ ‖y.1 - y.2‖⁻¹ * ((∑ j ∈ Finset.range nG, oc (↑a) i * g i y.1 * (oc (↑b) j * g j y.1)) * ((∑ i ∈ Finset.range nG, oc (↑c) i * g i y.2) * ∑ i ∈ Finset.range nG, oc (↑e) i * g i y.2)) = ∑ i_1 ∈ Finset.range nG, oc (↑a) i * oc (↑b) i_1 * ∑ i_2 ∈ Finset.range nG, ∑ i_3 ∈ Finset.range nG, oc (↑c) i_2 * oc (↑e) i_3 * (‖y.1 - y.2‖⁻¹ * (g i y.1 * g i_1 y.1 * (g i_2 y.2 * g i_3 y.2)))
    rw [Finset.sum_mul,Finset.mul_sum]; refine Finset.sum_congr rfl fun j _ => ?_
    --> j : ℕ;  x✝ : j ∈ Finset.range nG
    --> ⊢ ‖y.1 - y.2‖⁻¹ * (… * …) = oc (↑a) i * oc (↑b) j * ∑ i_1 ∈ Finset.range nG, ∑ i_2 ∈ Finset.range nG, oc (↑c) i_1 * oc (↑e) i_2 * (‖y.1 - y.2‖⁻¹ * (g i y.1 * g j y.1 * (g i_1 y.2 * g i_2 y.2)))
    rw [Finset.sum_mul_sum]; simp only [Finset.mul_sum]
    --> ⊢ ∑ x ∈ Finset.range nG, ∑ i_1 ∈ Finset.range nG, ‖y.1 - y.2‖⁻¹ * (… * (oc (↑c) x * g x y.2 * (oc (↑e) i_1 * g i_1 y.2))) = ∑ x ∈ Finset.range nG, ∑ i_1 ∈ Finset.range nG, oc (↑a) i * oc (↑b) j * (oc (↑c) x * oc (↑e) i_1 * (‖y.1 - y.2‖⁻¹ * (g i y.1 * g j y.1 * (g x y.2 * g i_1 y.2))))
    exact Finset.sum_congr rfl fun i _ => Finset.sum_congr rfl fun j _ => by ring
  --> a b : Fin 10;  e : same a b  ⊢ oS ↑a ↑b / (√(oS ↑a ↑a) * √(oS ↑b ↑b)) = if a = b then 1 else 0
  · split_ifs with k
    --> k : a = b  ⊢ oS ↑a ↑b / (√(oS ↑a ↑a) * √(oS ↑b ↑b)) = 1
    · subst k; have := h.2 a a.2; /-> e : same a a;  this : 0 < oS ↑a ↑a  ⊢ oS ↑a ↑a / (√(oS ↑a ↑a) * √(oS ↑a ↑a)) = 1 -/ rw [mul_self_sqrt this.le,div_self this.ne']
    --> k : ¬a = b  ⊢ oS ↑a ↑b / (√(oS ↑a ↑a) * √(oS ↑b ↑b)) = 0
    · rw [orth h a a.2 b b.2 e (by omega),zero_div]
end
noncomputable section
abbrev P2 := ℝ × ℝ
structure Tr (u u1 u2 : P2 → ℝ) : Prop where
  c0 : Continuous u
  c1 : Continuous u1
  c2 : Continuous u2
  d1 : ∀ r z, HasDerivAt (fun r => u (r,z)) (u1 (r,z)) r
  d2 : ∀ r z, HasDerivAt (fun z => u (r,z)) (u2 (r,z)) z
def Hp : Set P2 := Set.Ioi 0 ×ˢ Set.univ
lemma Hp_m : MeasurableSet Hp := measurableSet_Ioi.prod .univ
abbrev mH : Measure P2 := volume.restrict Hp
abbrev mI : Measure ℝ := volume.restrict (Set.Icc (-π) π)
def cy (p : P2) (t : ℝ) : Space := (p.1*cos t)•ek 0+(p.1*sin t)•ek 1+p.2•ek 2
@[simp] lemma cy0 (p t) : cy p t 0 = p.1*cos t := by simp [cy,ek]
@[simp] lemma cy1 (p t) : cy p t 1 = p.1*sin t := by simp [cy,ek]
@[simp] lemma cy2 (p t) : cy p t 2 = p.2 := by simp [cy,ek]
lemma cy_n (p t) : ‖cy p t‖^2 = p.1^2+p.2^2 := by rw [nsq]; /-> ⊢ (cy p t).ofLp 0 ^ 2 + (cy p t).ofLp 1 ^ 2 + (cy p t).ofLp 2 ^ 2 = p.1 ^ 2 + p.2 ^ 2 -/ simp [mul_pow,← mul_add]
lemma aeH : ∀ᵐ q : P2 × ℝ ∂(mH.prod mI), 0 < q.1.1 := Measure.quasiMeasurePreserving_fst.ae (p := fun p : P2 => 0 < p.1) ((ae_restrict_mem Hp_m).mono fun _ h => h.1)
lemma cyl_map : ((mH.prod mI).withDensity fun q => ENNReal.ofReal q.1.1).map (fun q => cy q.1 q.2) = volume := by
  have m : Measurable fun q : P2 × ℝ => cy q.1 q.2 := Continuous.measurable (by unfold cy; /-> ⊢ Continuous fun q => (q.1.1 * cos q.2) • ek 0 + (q.1.1 * sin q.2) • ek 1 + q.1.2 • ek 2 -/ fun_prop)
  refine Measure.ext_of_lintegral _ fun f hf => ?_
  --> f : Space → ENNReal;  hf : Measurable f  ⊢ ∫⁻ (a : Space), f a ∂… = ∫⁻ (a : Space), f a ∂volume
  rw [lintegral_map hf m,lintegral_withDensity_eq_lintegral_mul _ (by fun_prop) (g := fun q : P2 × ℝ => f (cy q.1 q.2)) (hf.comp m)]
  --> ⊢ ∫⁻ (a : P2 × ℝ), ((fun q => ENNReal.ofReal q.1.1) * fun q => f (cy q.1 q.2)) a ∂mH.prod mI = ∫⁻ (a : Space), f a ∂volume
  have e : MeasurePreserving (fun q : ℝ × P2 => q.2.1•ek 0+q.2.2•ek 1+q.1•ek 2) (volume.prod volume) volume := by
    convert (PiLp.volume_preserving_toLp (Fin 3)).comp ((volume_preserving_piFinSuccAbove (fun _ : Fin 3 => ℝ) 2).symm.comp ((MeasurePreserving.id volume).prod (volume_preserving_finTwoArrow ℝ).symm)) using 1
    --> ⊢ measureSpaceOfInnerProductSpace.toMeasurableSpace = WithLp.measurableSpace 2 (Fin 3 → ℝ)
    all_goals first | rfl | (funext q; ext k; fin_cases k <;> simp [ek] <;> rfl)
  rw [← e.lintegral_comp hf,lintegral_prod (fun q : ℝ × P2 => f (q.2.1•ek 0+q.2.2•ek 1+q.1•ek 2)) (hf.comp e.measurable).aemeasurable]
  --> ⊢ … = ∫⁻ (x : ℝ) (y : P2), f ((x, y).2.1 • ek 0 + (x, y).2.2 • ek 1 + (x, y).1 • ek 2)
  have M : Measurable fun q : P2 × ℝ => ENNReal.ofReal q.1.1*f (cy q.1 q.2) := Measurable.mul (by fun_prop) (hf.comp m)
  simp only [Pi.mul_apply]
  --> ⊢ ∫⁻ (a : P2 × ℝ), ENNReal.ofReal a.1.1 * f (cy a.1 a.2) ∂mH.prod mI = ∫⁻ (x : ℝ) (y : P2), f (y.1 • ek 0 + y.2 • ek 1 + x • ek 2)
  rw [lintegral_prod _ M.aemeasurable,mH,Hp]
  --> ⊢ ∫⁻ (x : P2) in Set.Ioi 0 ×ˢ Set.univ, ∫⁻ (y : ℝ), ENNReal.ofReal (x, y).1.1 * f (cy (x, y).1 (x, y).2) ∂mI ∂volume = …
  conv_lhs => rw [Measure.volume_eq_prod,← Measure.prod_restrict,lintegral_prod_symm _ M.lintegral_prod_right'.aemeasurable,Measure.restrict_univ]
  --> ⊢ ∫⁻ (y : ℝ), ∫⁻ (x : ℝ) in Set.Ioi 0, ∫⁻ (y_1 : ℝ), ENNReal.ofReal ((x, y), y_1).1.1 * f (cy ((x, y), y_1).1 ((x, y), y_1).2) ∂mI ∂volume ∂volume = …
  refine lintegral_congr fun z => ?_
  --> z : ℝ
  --> ⊢ ∫⁻ (x : ℝ) in Set.Ioi 0, ∫⁻ (y : ℝ), ENNReal.ofReal ((x, z), y).1.1 * f (cy ((x, z), y).1 ((x, z), y).2) ∂mI ∂volume = ∫⁻ (y : P2), f (y.1 • ek 0 + y.2 • ek 1 + z • ek 2)
  rw [← lintegral_comp_polarCoord_symm,polarCoord_target,Measure.volume_eq_prod,← Measure.prod_restrict,lintegral_prod,Measure.restrict_congr_set Ioo_ae_eq_Icc]; /-> ⊢ … = ∫⁻ (x : ℝ) in Set.Ioi 0, ∫⁻ (y : ℝ) in Set.Icc (-π) π, ENNReal.ofReal (x, y).1 • f ((↑polarCoord.symm (x, y)).1 • ek 0 + (↑polarCoord.symm (x, y)).2 • ek 1 + z • ek 2) -/ rfl
  --> ⊢ AEMeasurable (fun p => ENNReal.ofReal p.1 • f ((↑polarCoord.symm p).1 • ek 0 + (↑polarCoord.symm p).2 • ek 1 + z • ek 2)) ((volume.restrict (Set.Ioi 0)).prod (volume.restrict (Set.Ioo (-π) π)))
  exact (M.comp (f := fun p : P2 => ((p.1,z),p.2)) (by fun_prop)).aemeasurable
lemma cyl_int {f : Space → ℝ} (h : Integrable f) : Integrable (fun q : P2 × ℝ => q.1.1*f (cy q.1 q.2)) (mH.prod mI) ∧ ∫ y, f y = ∫ q, q.1.1*f (cy q.1 q.2) ∂(mH.prod mI) := by
  have m : Measurable fun q : P2 × ℝ => cy q.1 q.2 := Continuous.measurable (by unfold cy; fun_prop)
  rw [← cyl_map] at h ⊢
  --> h : Integrable f (Measure.map (fun q => cy q.1 q.2) ((mH.prod mI).withDensity fun q => ENNReal.ofReal q.1.1))
  --> ⊢ … ∧ ∫ (y : Space), f y ∂Measure.map (fun q => cy q.1 q.2) ((mH.prod mI).withDensity fun q => ENNReal.ofReal q.1.1) = …
  have k := h.comp_measurable m
  --> k : Integrable (f ∘ fun q => cy q.1 q.2) ((mH.prod mI).withDensity fun q => ENNReal.ofReal q.1.1)
  rw [integrable_withDensity_iff_integrable_smul' (by fun_prop) (by simp)] at k
  --> k : Integrable (fun x => (ENNReal.ofReal x.1.1).toReal • (f ∘ fun q => cy q.1 q.2) x) (mH.prod mI)
  rw [integral_map m.aemeasurable h.1,integral_withDensity_eq_integral_toReal_smul (by fun_prop) (by simp)]
  --> ⊢ … ∧ ∫ (x : P2 × ℝ), (ENNReal.ofReal x.1.1).toReal • f (cy x.1 x.2) ∂mH.prod mI = …
  exact ⟨k.congr (aeH.mono fun q h => by simp [h.le]),integral_congr_ae (aeH.mono fun q h => by simp [h.le])⟩
lemma mI_eq {E : Type} [NormedAddCommGroup E] [NormedSpace ℝ E] (f : ℝ → E) : ∫ t, f t ∂mI = ∫ t in -π..π, f t := by
  rw [intervalIntegral.integral_of_le (by linarith [pi_pos]),integral_Icc_eq_integral_Ioc]
lemma mI_c (c : ℝ) : ∫ _, c ∂mI = 2*π*c := by rw [mI_eq]; simp [two_mul]
lemma mI_i {f : ℝ → ℝ} (h : Continuous f) : Integrable f mI := h.integrableOn_Icc
lemma wirt {f g : ℝ → ℝ} (d : ∀ t, HasDerivAt f (g t) t) (cg : Continuous g) (p : f π = f (-π)) (z : ∫ t, f t ∂mI = 0) : ∫ t, f t^2 ∂mI ≤ ∫ t, g t^2 ∂mI := by
  have l : -π < π := by linarith [pi_pos]
  have S {f : ℝ → ℝ} (c : Continuous f) := hasSum_sq_fourierCoeffOn (f := fun t => (f t:ℂ)) l ((memLp_two_iff_integrable_sq_norm (Continuous.aestronglyMeasurable (by fun_prop))).2 (Continuous.integrableOn_Ioc (by fun_prop)))
  --> S : ∀ {f : ℝ → ℝ}, Continuous f → HasSum (fun i => ‖fourierCoeffOn l (fun t => ↑(f t)) i‖ ^ 2) ((π - -π)⁻¹ • ∫ (x : ℝ) in -π..π, ‖↑(f x)‖ ^ 2)
  rw [mI_eq] at z; rw [mI_eq,mI_eq]
  --> z : ∫ (t : ℝ) in -π..π, f t = 0  ⊢ ∫ (t : ℝ) in -π..π, f t ^ 2 ≤ ∫ (t : ℝ) in -π..π, g t ^ 2
  have := hasSum_le (fun n => ?_) (S (continuous_iff_continuousAt.2 fun t => (d t).continuousAt)) (S cg)
  --> this : (π - -π)⁻¹ • ∫ (x : ℝ) in -π..π, ‖↑(f x)‖ ^ 2 ≤ (π - -π)⁻¹ • ∫ (x : ℝ) in -π..π, ‖↑(g x)‖ ^ 2
  · simpa [pi_pos] using this
  --> n : ℤ  ⊢ ‖fourierCoeffOn l (fun t => ↑(f t)) n‖ ^ 2 ≤ ‖fourierCoeffOn l (fun t => ↑(g t)) n‖ ^ 2
  by_cases h : n = 0
  --> h : n = 0
  · subst h; rw [fourierCoeffOn_eq_integral]; /-> ⊢ ‖(1 / (π - -π)) • ∫ (x : ℝ) in -π..π, (fourier (-0)) ↑x • ↑(f x)‖ ^ 2 ≤ ‖fourierCoeffOn l (fun t => ↑(g t)) 0‖ ^ 2 -/ simp [intervalIntegral.integral_ofReal,z]
  --> h : ¬n = 0
  gcongr
  --> ⊢ ‖fourierCoeffOn l (fun t => ↑(f t)) n‖ ≤ ‖fourierCoeffOn l (fun t => ↑(g t)) n‖
  rw [fourierCoeffOn_of_hasDerivAt l h (fun t _ => (d t).ofReal_comp) (Continuous.intervalIntegrable (by fun_prop) _ _)]
  --> ⊢ ‖1 / (-2 * ↑π * Complex.I * ↑n) * ((fourier (-n)) ↑(-π) * (↑(f π) - ↑(f (-π))) - (↑π - ↑(-π)) * …)‖ ≤ ‖fourierCoeffOn l (fun t => ↑(g t)) n‖
  have : (1:ℝ) ≤ |(n:ℝ)| := by exact_mod_cast Int.one_le_abs h
  generalize fourierCoeffOn l (fun t => (g t:ℂ)) n = c
  --> c : ℂ
  --> ⊢ ‖1 / (-2 * ↑π * Complex.I * ↑n) * ((fourier (-n)) ↑(-π) * (↑(f π) - ↑(f (-π))) - (↑π - ↑(-π)) * c)‖ ≤ ‖c‖
  simp [p,← two_mul,abs_of_pos pi_pos]; field_simp; /-> ⊢ ‖c‖ ≤ |↑n| * ‖c‖ -/ nlinarith [norm_nonneg c]
def avg (f : P2 → ℝ → ℝ) (p : P2) := (∫ t, f p t ∂mI)/(2*π)
lemma avg_ct {f : P2 → ℝ → ℝ} (h : Continuous (uncurry f)) : Continuous (avg f) := (continuous_parametric_integral_of_continuous h isCompact_Icc).div_const _
lemma avg_z {f : P2 → ℝ → ℝ} (h : Continuous (uncurry f)) (p) : ∫ t, (f p t-avg f p) ∂mI = 0 := by
  rw [integral_sub (mI_i (by fun_prop)) (mI_i (by fun_prop)),mI_c,avg]; field_simp; /-> ⊢ (∫ (a : ℝ), f p a ∂mI) * (1 - 1) = 0 -/ ring
lemma avg_d {f g : ℝ → ℝ → ℝ} (cf : Continuous (uncurry f)) (cg : Continuous (uncurry g)) (d : ∀ r t, HasDerivAt (f · t) (g r t) r) (r) : HasDerivAt (fun r => (∫ t, f r t ∂mI)/(2*π)) ((∫ t, g r t ∂mI)/(2*π)) r := by
  obtain ⟨C,hC⟩ := ((isCompact_closedBall r 1).prod (isCompact_Icc (a := -π) (b := π))).exists_bound_of_continuousOn cg.continuousOn
  --> C : ℝ;  hC : ∀ x ∈ Metric.closedBall r 1 ×ˢ Set.Icc (-π) π, ‖uncurry g x‖ ≤ C
  exact (hasDerivAt_integral_of_dominated_loc_of_deriv_le (μ := mI) (F := f) (F' := g) (bound := fun _ => C) (Metric.closedBall_mem_nhds r one_pos) (.of_forall fun r => (mI_i (by fun_prop)).1) (mI_i (by fun_prop)) (mI_i (by fun_prop)).1 ((ae_restrict_mem measurableSet_Icc).mono fun t ht x hx => hC (x,t) ⟨hx,ht⟩) (mI_i (by fun_prop)) (ae_of_all _ fun t x _ => d x t)).2.div_const _
def D2 (U A B C u u1 u2 : P2 → ℝ) (p : P2) := p.1*U p*u p^2+p.1*(A p*u1 p^2+2*B p*u1 p*u2 p+C p*u2 p^2)
def Ok2 (U A B C : P2 → ℝ) (G : ℕ → P2 → ℝ) := ∀ u u1 u2, Tr u u1 u2 → IntegrableOn (D2 U A B C u u1 u2) Hp → 0 ≤ (∫ p in Hp, D2 U A B C u u1 u2 p)+∑ a ∈ .range 3, (∫ p in Hp, G a p*(p.1*u p))^2
def pr (y : Space) : P2 := (√(y 0^2+y 1^2),y 2)
@[fun_prop] lemma pr_ct : Continuous pr := by unfold pr; fun_prop
lemma pr_cy {p : P2} (h : 0 ≤ p.1) (t) : pr (cy p t) = p := by simp [pr,mul_pow,← mul_add,h]
def gr (g : Fin 3 → ℝ) (t : ℝ) := cos t*g 0+sin t*g 1
def gf (g : Fin 3 → ℝ) (t : ℝ) := cos t*g 1-sin t*g 0
lemma cyl_main {U A B C F : P2 → ℝ} {G : ℕ → P2 → ℝ} (lU : Loc fun y => U (pr y)) (cA : Continuous A) (cB : Continuous B) (cC : Continuous C) (cF : Continuous F) (F0 : ∀ p : P2, 0 < p.1 → 0 ≤ F p)
    (o0 : Ok2 U A B C G) (o1 : Ok2 (fun p => U p+F p/(p.1^2+1e-30)) A B C fun _ _ => 0) {ψ f : Space → ℝ} (s : ContDiff ℝ ∞ ψ) (c : HasCompactSupport ψ) (I : Integrable f) (IG : ∀ a, Integrable fun y => G a (pr y)*ψ y)
    (e : ∀ (p : P2) t, 0 < p.1 → f (cy p t) = U p*ψ (cy p t)^2+(A p*gr (fun k => dd (ek k) ψ (cy p t)) t^2+2*B p*gr (fun k => dd (ek k) ψ (cy p t)) t*dd (ek 2) ψ (cy p t)+C p*dd (ek 2) ψ (cy p t)^2+F p*gf (fun k => dd (ek k) ψ (cy p t)) t^2)) :
    0 ≤ (∫ y, f y)+(∑ a ∈ .range 3, (∫ y, G a (pr y)*ψ y)^2)/(2*π) := by
  obtain ⟨R,-,hR⟩ := c.isCompact.isBounded.subset_closedBall_lt 0 0
  --> R : ℝ;  hR : tsupport ψ ⊆ Metric.closedBall 0 R
  have n1 (p t) : ‖p‖ ≤ ‖cy p t‖ := max_le (abs_le_of_sq_le_sq (by rw [cy_n]; nlinarith) (norm_nonneg _)) (abs_le_of_sq_le_sq (by rw [cy_n]; nlinarith) (norm_nonneg _))
  obtain ⟨u,v,w,g,eu,cu,cv,cw,cg,d1,d2,d3,z,e⟩ : ∃ u v w g : P2 → ℝ → ℝ, (∀ p t, ψ (cy p t) = u p t) ∧ Continuous (uncurry u) ∧ Continuous (uncurry v) ∧ Continuous (uncurry w) ∧ Continuous (uncurry g) ∧
      (∀ z r t, HasDerivAt (fun r => u (r,z) t) (v (r,z) t) r) ∧ (∀ r z t, HasDerivAt (fun z => u (r,z) t) (w (r,z) t) z) ∧ (∀ p t, HasDerivAt (u p) (p.1*g p t) t) ∧ (∀ p, R < ‖p‖ → ∀ t, u p t = 0 ∧ v p t = 0 ∧ w p t = 0) ∧
      ∀ (p : P2) t, 0 < p.1 → f (cy p t) = U p*u p t^2+(A p*v p t^2+2*B p*v p t*w p t+C p*w p t^2+F p*g p t^2) := by
    have := s.continuous; have h (v) := dd_ct (v := v) s
    --> this : Continuous ψ;  h : ∀ (v : Space), Continuous fun x => dd v ψ x
    refine ⟨_,_,_,_,fun _ _ => rfl,?_,?_,?_,?_,fun z r t => ?_,fun r z t => ?_,fun p t => ?_,fun p hp t => ?_,e⟩
    --> ⊢ Continuous (uncurry fun x x_1 => ψ (cy x x_1))
    iterate 4 simp only [uncurry_def,gr,gf,cy]; fun_prop
    --> z r t : ℝ  ⊢ HasDerivAt (fun r => ψ (cy (r, z) t)) (gr (fun k => dd (ek k) ψ (cy (r, z) t)) t) r
    · exact (dd_curve s (((((hasDerivAt_id' r).mul_const (cos t)).smul_const (ek 0)).fun_add (((hasDerivAt_id' r).mul_const (sin t)).smul_const (ek 1))).add_const (z•ek 2))).congr_deriv (by simp [dd,gr,cy])
    --> r z t : ℝ  ⊢ HasDerivAt (fun z => ψ (cy (r, z) t)) (dd (ek 2) ψ (cy (r, z) t)) z
    · exact (dd_curve s (((hasDerivAt_id' z).smul_const (ek 2)).const_add ((r*cos t)•ek 0+(r*sin t)•ek 1))).congr_deriv (by simp [cy])
    --> p : P2;  t : ℝ  ⊢ HasDerivAt (fun x => ψ (cy p x)) (p.1 * gf (fun k => dd (ek k) ψ (cy p t)) t) t
    · exact (dd_curve s (((((hasDerivAt_cos t).const_mul p.1).smul_const (ek 0)).fun_add (((hasDerivAt_sin t).const_mul p.1).smul_const (ek 1))).add_const (p.2•ek 2))).congr_deriv (by simp [dd,gf,cy]; /-> ⊢ -(p.1 * sin t * (fderiv ℝ ψ ((p.1 * cos t) • ek 0 + (p.1 * sin t) • ek 1 + p.2 • ek 2)) (ek 0)) + p.1 * cos t * (fderiv ℝ ψ ((p.1 * cos t) • ek 0 + (p.1 * sin t) • ek 1 + p.2 • ek 2)) (ek 1) = p.1 * (cos t * (fderiv ℝ ψ ((p.1 * cos t) • ek 0 + (p.1 * sin t) • ek 1 + p.2 • ek 2)) (ek 1) - sin t * (fderiv ℝ ψ ((p.1 * cos t) • ek 0 + (p.1 * sin t) • ek 1 + p.2 • ek 2)) (ek 0)) -/ ring)
    --> p : P2;  hp : R < ‖p‖;  t : ℝ
    --> ⊢ ψ (cy p t) = 0 ∧ gr (fun k => dd (ek k) ψ (cy p t)) t = 0 ∧ dd (ek 2) ψ (cy p t) = 0
    · have : cy p t ∉ tsupport ψ := fun h => by linarith [mem_closedBall_zero_iff.1 (hR h),n1 p t]
      simp [gr,out_supp this]
  have au := avg_ct cu; have av := avg_ct cv; have aw := avg_ct cw
  --> au : Continuous (avg u);  av : Continuous (avg v);  aw : Continuous (avg w)
  obtain ⟨M,hM,cM⟩ : ∃ M : P2 → ℝ, (∀ p, F p/(p.1^2+1e-30) = M p) ∧ Continuous M := ⟨_,fun _ => rfl,by fun_prop (disch := intros; /-> x✝ : P2  ⊢ x✝.1 ^ 2 + 1e-30 ≠ 0 -/ positivity)⟩
  simp only [hM] at o1
  --> o1 : Ok2 (fun p => U p + M p) A B C fun x x_1 => 0
  let K := Metric.closedBall (0:P2) R ×ˢ Set.Icc (-π) π
  have cK : IsCompact K := (isCompact_closedBall _ _).prod isCompact_Icc
  have IU : IntegrableOn (fun q : P2 × ℝ => q.1.1*U q.1) K (mH.prod mI) := by
    refine Integrable.congr (cyl_int ((lU.1 _ (isCompact_closedBall 0 (2*R))).integrable_indicator measurableSet_closedBall)).1.integrableOn ?_
    --> ⊢ (fun q => q.1.1 * (Metric.closedBall 0 (2 * R)).indicator (fun y => U (pr y)) (cy q.1 q.2)) =ᵐ[(mH.prod mI).restrict K] fun q => q.1.1 * U q.1
    filter_upwards [ae_restrict_mem cK.measurableSet,ae_restrict_of_ae aeH] with q a b
    --> q : P2 × ℝ;  a : q ∈ K;  b : 0 < q.1.1
    --> ⊢ q.1.1 * (Metric.closedBall 0 (2 * R)).indicator (fun y => U (pr y)) (cy q.1 q.2) = q.1.1 * U q.1
    rw [Set.indicator_of_mem,pr_cy b.le]
    --> ⊢ cy q.1 q.2 ∈ Metric.closedBall 0 (2 * R)
    have a := norm_prod_le_iff.1 (mem_closedBall_zero_iff.1 a.1)
    --> a : ‖q.1.1‖ ≤ R ∧ ‖q.1.2‖ ≤ R
    have a1 := abs_le.1 a.1; have a2 := abs_le.1 a.2
    --> a1 : -R ≤ q.1.1 ∧ q.1.1 ≤ R;  a2 : -R ≤ q.1.2 ∧ q.1.2 ≤ R
    exact mem_closedBall_zero_iff.2 (le_of_sq_le_sq (by rw [cy_n]; nlinarith) (by linarith))
  have II (a b : P2 × ℝ → ℝ) (ca : Continuous a) (cb : Continuous b) (z : ∀ q : P2 × ℝ, R < ‖q.1‖ → a q = 0 ∧ b q = 0) : Integrable (fun q => q.1.1*U q.1*a q+b q) (mH.prod mI) := by
    refine IntegrableOn.integrable_of_ae_notMem_eq_zero (s := K) ((IU.mul_continuousOn ca.continuousOn cK).add (cb.continuousOn.integrableOn_compact cK)) ?_
    --> ⊢ ∀ᵐ (x : P2 × ℝ) ∂mH.prod mI, x ∉ K → x.1.1 * U x.1 * a x + b x = 0
    filter_upwards [(Measure.quasiMeasurePreserving_snd (μ := mH) (ν := mI)).ae (ae_restrict_mem measurableSet_Icc)] with q h k
    --> q : P2 × ℝ;  h : q.2 ∈ Set.Icc (-π) π;  k : q ∉ K  ⊢ q.1.1 * U q.1 * a q + b q = 0
    simp [z q (not_le.1 fun l => k ⟨mem_closedBall_zero_iff.2 l,h⟩)]
  let X := D2 U A B C (avg u) (avg v) (avg w)
  let Y (t) := D2 (fun p => U p+M p) A B C (fun p => u p t-avg u p) (fun p => v p t-avg v p) (fun p => w p t-avg w p)
  have IX : Integrable (fun q : P2 × ℝ => X q.1) (mH.prod mI) := II _ _ (by fun_prop) (by fun_prop) fun q h => by simp [avg,z _ h]
  have IY : Integrable (fun q : P2 × ℝ => Y q.2 q.1) (mH.prod mI) := by
    simp only [Y,D2,mul_add _ (U _),add_mul (_*U _),add_assoc (_*U _*_)]
    --> ⊢ Integrable (fun q => q.1.1 * U q.1 * (u q.1 q.2 - avg u q.1) ^ 2 + (q.1.1 * M q.1 * (u q.1 q.2 - avg u q.1) ^ 2 + q.1.1 * (A q.1 * (v q.1 q.2 - avg v q.1) ^ 2 + 2 * B q.1 * (v q.1 q.2 - avg v q.1) * (w q.1 q.2 - avg w q.1) + C q.1 * (w q.1 q.2 - avg w q.1) ^ 2))) (mH.prod mI)
    exact II _ _ (by fun_prop) (by fun_prop) fun q h => by simp [avg,z _ h]
  have X0 := o0 _ _ _ ⟨au,av,aw,fun r z => avg_d (by fun_prop) (by fun_prop) (d1 z) r,fun r z => avg_d (by fun_prop) (by fun_prop) (d2 r) z⟩ (IX.of_comp_fst (by simp [pi_pos]))
  --> X0 : 0 ≤ (∫ (p : P2) in Hp, D2 U A B C (avg u) (avg v) (avg w) p) + ∑ a ∈ Finset.range 3, (∫ (p : P2) in Hp, G a p * (p.1 * avg u p)) ^ 2
  have Y0 : 0 ≤ ∫ q : P2 × ℝ, Y q.2 q.1 ∂(mH.prod mI) := by
    rw [integral_prod_symm _ IY]; refine integral_nonneg_of_ae (IY.prod_left_ae.mono fun t h => ?_)
    --> t : ℝ;  h : Integrable (fun x => Y (x, t).2 (x, t).1) mH
    --> ⊢ 0 t ≤ (fun y => ∫ (x : P2), Y (x, y).2 (x, y).1 ∂mH) t
    simpa [Y] using o1 (fun p => u p t-avg u p) (fun p => v p t-avg v p) (fun p => w p t-avg w p) ⟨by fun_prop,by fun_prop,by fun_prop,fun r z => (d1 z r t).sub (avg_d (by fun_prop) (by fun_prop) (d1 z) r),fun r z => (d2 r z t).sub (avg_d (by fun_prop) (by fun_prop) (d2 r) z)⟩ h
  have le : ∫ q : P2 × ℝ, (X q.1+Y q.2 q.1) ∂(mH.prod mI) ≤ ∫ y, f y := by
    rw [(cyl_int I).2,integral_prod _ (cyl_int I).1,integral_prod _ (IX.fun_add IY)]
    --> ⊢ ∫ (x : P2), ∫ (y : ℝ), X (x, y).1 + Y (x, y).2 (x, y).1 ∂mI ∂mH ≤ ∫ (x : P2), ∫ (y : ℝ), (x, y).1.1 * f (cy (x, y).1 (x, y).2) ∂mI ∂mH
    refine setIntegral_mono_on (IX.fun_add IY).integral_prod_left (cyl_int I).1.integral_prod_left Hp_m fun p hp => ?_
    --> p : P2;  hp : p ∈ Hp
    --> ⊢ ∫ (y : ℝ), X (p, y).1 + Y (p, y).2 (p, y).1 ∂mI ≤ ∫ (y : ℝ), (p, y).1.1 * f (cy (p, y).1 (p, y).2) ∂mI
    have hp : 0 < p.1 := hp.1
    have f0 := F0 p hp
    --> f0 : 0 ≤ F p
    have m0 : 0 ≤ M p := by rw [← hM]; /-> ⊢ 0 ≤ F p / (p.1 ^ 2 + 1e-30) -/ positivity
    have W := wirt (fun t => (d3 p t).sub_const (avg u p)) (by fun_prop) (by simp [← eu,cy]) (avg_z cu p)
    --> W : ∫ (t : ℝ), (u p t - avg u p) ^ 2 ∂mI ≤ ∫ (t : ℝ), (p.1 * g p t) ^ 2 ∂mI
    have : ∫ t, (X p+Y t p) ∂mI ≤ ∫ t, (p.1*f (cy p t)+p.1*M p*(u p t-avg u p)^2+(-(p.1*M p))*(p.1*g p t)^2+(-2*p.1*U p*avg u p)*(u p t-avg u p)+(-2*p.1*(A p*avg v p+B p*avg w p))*(v p t-avg v p)+(-2*p.1*(B p*avg v p+C p*avg w p))*(w p t-avg w p)) ∂mI := by
      simp only [e p _ hp,X,Y,D2]
      refine integral_mono (mI_i (by fun_prop)) (mI_i (by fun_prop)) fun t => ?_
      --> t : ℝ  ⊢ (long)
      dsimp only; rw [(div_eq_iff (by positivity)).1 (hM p)]
      linarith [show 0 ≤ p.1*M p*g p t^2 by positivity]
    refine this.trans ?_
    --> ⊢ ∫ (t : ℝ), p.1 * f (cy p t) + p.1 * M p * (u p t - avg u p) ^ 2 + -(p.1 * M p) * (p.1 * g p t) ^ 2 + -2 * p.1 * U p * avg u p * (u p t - avg u p) + -2 * p.1 * (A p * avg v p + B p * avg w p) * (v p t - avg v p) + -2 * p.1 * (B p * avg v p + C p * avg w p) * (w p t - avg w p) ∂mI ≤ …
    simp only [e p _ hp]
    --> ⊢ ∫ (t : ℝ), p.1 * (U p * u p t ^ 2 + (A p * v p t ^ 2 + 2 * B p * v p t * w p t + C p * w p t ^ 2 + F p * g p t ^ 2)) + p.1 * M p * (u p t - avg u p) ^ 2 + -(p.1 * M p) * (p.1 * g p t) ^ 2 + … + … + … ∂mI ≤ ∫ (y : ℝ), p.1 * (U p * u p y ^ 2 + (A p * v p y ^ 2 + 2 * B p * v p y * w p y + C p * w p y ^ 2 + F p * g p y ^ 2)) ∂mI
    iterate 5 rw [integral_add (mI_i (by fun_prop)) (mI_i (by fun_prop))]
    --> ⊢ ∫ (a : ℝ), p.1 * (U p * u p a ^ 2 + (A p * v p a ^ 2 + 2 * B p * v p a * w p a + C p * w p a ^ 2 + F p * g p a ^ 2)) ∂mI + ∫ (a : ℝ), p.1 * M p * (u p a - avg u p) ^ 2 ∂mI + ∫ (a : ℝ), -(p.1 * M p) * (p.1 * g p a) ^ 2 ∂mI + ∫ (a : ℝ), -2 * p.1 * U p * avg u p * (u p a - avg u p) ∂mI + ∫ (a : ℝ), … * (v p a - avg v p) ∂mI + ∫ (a : ℝ), … * (w p a - avg w p) ∂mI ≤ …
    simp only [integral_const_mul,avg_z cu,avg_z cv,avg_z cw]
    --> ⊢ p.1 * ∫ (a : ℝ), U p * u p a ^ 2 + … ∂mI + p.1 * M p * ∫ (a : ℝ), (u p a - avg u p) ^ 2 ∂mI + -(p.1 * M p) * ∫ (a : ℝ), (p.1 * g p a) ^ 2 ∂mI + -2 * p.1 * U p * avg u p * 0 + … * 0 + … * 0 ≤ p.1 * ∫ (a : ℝ), U p * u p a ^ 2 + (A p * v p a ^ 2 + 2 * B p * v p a * w p a + C p * w p a ^ 2 + F p * g p a ^ 2) ∂mI
    linarith [mul_le_mul_of_nonneg_left W (mul_nonneg hp.le m0)]
  rw [integral_add IX IY,integral_prod _ IX] at le; simp only [mI_c,integral_const_mul] at le
  --> le : 2 * π * ∫ (a : P2), X a ∂mH + ∫ (a : P2 × ℝ), Y a.2 a.1 ∂mH.prod mI ≤ ∫ (y : Space), f y
  have eG (a) : ∫ y, G a (pr y)*ψ y = 2*π*∫ p in Hp, G a p*(p.1*avg u p) := by
    rw [(cyl_int (IG a)).2,integral_prod _ (cyl_int (IG a)).1,← integral_const_mul]
    --> ⊢ ∫ (x : P2), ∫ (y : ℝ), (x, y).1.1 * (G a (pr (cy (x, y).1 (x, y).2)) * ψ (cy (x, y).1 (x, y).2)) ∂mI ∂mH = ∫ (a_1 : P2) in Hp, 2 * π * (G a a_1 * (a_1.1 * avg u a_1))
    refine setIntegral_congr_fun Hp_m fun p hp => ?_
    --> p : P2;  hp : p ∈ Hp
    --> ⊢ ∫ (y : ℝ), (p, y).1.1 * (G a (pr (cy (p, y).1 (p, y).2)) * ψ (cy (p, y).1 (p, y).2)) ∂mI = 2 * π * (G a p * (p.1 * avg u p))
    simp only [pr_cy (le_of_lt hp.1),eu,integral_const_mul,avg]; /-> ⊢ p.1 * (G a p * ∫ (a : ℝ), u p a ∂mI) = 2 * π * (G a p * (p.1 * ((∫ (a : ℝ), u p a ∂mI) / (2 * π)))) -/ field_simp
  simp only [eG,mul_pow (2*π),← Finset.mul_sum]
  --> ⊢ 0 ≤ (∫ (y : Space), f y) + ((2 * π) ^ 2 * ∑ i ∈ Finset.range 3, (∫ (p : P2) in Hp, G i p * (p.1 * avg u p)) ^ 2) / (2 * π)
  rw [show ∀ x : ℝ, (2*π)^2*x/(2*π) = 2*π*x from fun x => by field_simp]
  --> ⊢ 0 ≤ (∫ (y : Space), f y) + 2 * π * ∑ i ∈ Finset.range 3, (∫ (p : P2) in Hp, G i p * (p.1 * avg u p)) ^ 2
  simp only [X] at le; /-> le : 2 * π * ∫ (a : P2), D2 U A B C (avg u) (avg v) (avg w) a ∂mH + … ≤ ∫ (y : Space), f y -/ linarith [mul_nonneg pi_pos.le X0]
end
noncomputable section
def a1 (f : ℝ → ℝ) := (∫ x in (-1:ℝ)..1, f x)/2
section
variable {f g : ℝ → ℝ}
lemma a1_add (h : Continuous f) (k : Continuous g) : a1 (fun x => f x+g x) = a1 f+a1 g := by
  unfold a1; rw [intervalIntegral.integral_add (h.intervalIntegrable _ _) (k.intervalIntegrable _ _),add_div]
lemma a1_mul (c : ℝ) : a1 (fun x => c*f x) = c*a1 f := by simp [a1,mul_div_assoc]
lemma a1_mur (c : ℝ) : a1 (fun x => f x*c) = a1 f*c := by simp only [mul_comm _ c,a1_mul]
lemma a1_c (c : ℝ) : a1 (fun _ => c) = c := by simp [a1]; ring
lemma a1_le (h : Continuous f) (k : Continuous g) (l : ∀ x, |x| ≤ 1 → f x ≤ g x) : a1 f ≤ a1 g :=
  div_le_div_of_nonneg_right (intervalIntegral.integral_mono_on (by norm_num) (h.intervalIntegrable _ _) (k.intervalIntegrable _ _) fun x h => l x (abs_le.2 h)) zero_le_two
lemma a1_d (h : ∀ x, HasDerivAt f (g x) x) (k : Continuous g) : a1 g = (f 1-f (-1))/2 := by
  rw [a1,intervalIntegral.integral_eq_sub_of_hasDerivAt (fun x _ => h x) (k.intervalIntegrable _ _)]
lemma a1_icc : a1 f = (∫ x in Set.Icc (-1) 1, f x)/2 := by rw [a1,intervalIntegral.integral_of_le (by norm_num),integral_Icc_eq_integral_Ioc]
@[fun_prop] lemma a1_ct {f : ℝ → ℝ → ℝ} (h : Continuous (uncurry f)) : Continuous fun y => a1 fun x => f y x :=
  (intervalIntegral.continuous_parametric_intervalIntegral_of_continuous' h _ _).div_const _
lemma a1_pd {f g : ℝ → ℝ → ℝ} (cf : Continuous (uncurry f)) (cg : Continuous (uncurry g)) (d : ∀ r t, HasDerivAt (f · t) (g r t) r) (r) : HasDerivAt (fun r => a1 (f r)) (a1 (g r)) r := by
  obtain ⟨C,hC⟩ := ((isCompact_closedBall r 1).prod (isCompact_Icc (a := (-1:ℝ)) (b := 1))).exists_bound_of_continuousOn cg.continuousOn
  --> C : ℝ;  hC : ∀ x ∈ Metric.closedBall r 1 ×ˢ Set.Icc (-1) 1, ‖uncurry g x‖ ≤ C
  have I {f : ℝ → ℝ} (h : Continuous f) : IntegrableOn f (Set.Icc (-1) 1) := h.integrableOn_Icc
  simp only [a1_icc]
  --> ⊢ HasDerivAt (fun r => (∫ (x : ℝ) in Set.Icc (-1) 1, f r x) / 2) ((∫ (x : ℝ) in Set.Icc (-1) 1, g r x) / 2) r
  exact (hasDerivAt_integral_of_dominated_loc_of_deriv_le (F := f) (F' := g) (bound := fun _ => C) (Metric.closedBall_mem_nhds r one_pos) (.of_forall fun r => (I (by fun_prop)).1) (I (by fun_prop)) (I (by fun_prop)).1 ((ae_restrict_mem measurableSet_Icc).mono fun t ht x hx => hC (x,t) ⟨hx,ht⟩) (I (by fun_prop)) (ae_of_all _ fun t x _ => d x t)).2.div_const _
lemma a1_var (h : Continuous f) (c : ℝ) : a1 (fun x => (f x-c)^2) = a1 (fun x => (f x-a1 f)^2)+(a1 f-c)^2 := by
  rw [funext fun x => show (f x-c)^2 = (f x-a1 f)^2+2*(a1 f-c)*f x+(c^2-a1 f^2) by ring,a1_add (by fun_prop) (by fun_prop),a1_add (by fun_prop) (by fun_prop),a1_mul,a1_c]; /-> ⊢ (a1 fun x => (f x - a1 f) ^ 2) + 2 * (a1 f - c) * a1 f + (c ^ 2 - a1 f ^ 2) = … -/ ring
lemma poin1 (d : ∀ x, HasDerivAt f (g x) x) (k : Continuous g) : a1 (fun x => (f x-a1 f)^2) ≤ 4/9*a1 fun x => g x^2 := by
  have c : Continuous f := continuous_iff_continuousAt.2 fun t => (d t).continuousAt
  obtain ⟨G,dG,g0,g1⟩ : ∃ G : ℝ → ℝ, (∀ x, HasDerivAt G (f x-a1 f) x) ∧ G (-1) = 0 ∧ G 1 = 0 :=
    ⟨fun x => (∫ t in (-1:ℝ)..x, f t)-a1 f*(x+1),fun x => ((c.integral_hasStrictDerivAt _ x).hasDerivAt.sub (((hasDerivAt_id' x).add_const 1).const_mul _)).congr_deriv (by simp),by simp,by simp only [a1]; /-> ⊢ (∫ (t : ℝ) in -1..1, f t) - (∫ (t : ℝ) in -1..1, f t) / 2 * (1 + 1) = 0 -/ ring⟩
  obtain ⟨w,dw⟩ : ∃ w : ℝ → ℝ, ∀ x ∈ Set.Icc (-1:ℝ) 1, HasDerivAt w (9/4+w x^2) x := ⟨fun x => 3/2*tan (3/2*x),fun x h => by
    --> x : ℝ;  h : x ∈ Set.Icc (-1) 1
    --> ⊢ HasDerivAt (fun x => 3 / 2 * tan (3 / 2 * x)) (9 / 4 + (fun x => 3 / 2 * tan (3 / 2 * x)) x ^ 2) x
    have : cos (3/2*x) ≠ 0 := (cos_pos_of_mem_Ioo ⟨by linarith [pi_gt_three,h.1],by linarith [pi_gt_three,h.2]⟩).ne'
    exact (((hasDerivAt_tan this).comp x ((hasDerivAt_id' x).const_mul (3/2))).const_mul (3/2)).congr_deriv (by rw [← inv_one_add_tan_sq this]; simp; /-> ⊢ 3 / 2 * ((1 + tan (3 / 2 * x) ^ 2) * (3 / 2)) = 9 / 4 + (3 / 2 * tan (3 / 2 * x)) ^ 2 -/ ring)⟩
  have D (x h) := (((dG x).fun_mul ((d x).sub_const (a1 f))).const_mul (-2)).fun_sub ((dw x h).fun_mul ((dG x).fun_mul (dG x)))
  --> D : ∀ x ∈ Set.Icc (-1) 1, HasDerivAt (fun i => -2 * (G i * (f i - a1 f)) - w i * (G i * G i)) (-2 * ((f x - a1 f) * (f x - a1 f) + G x * g x) - ((9 / 4 + w x ^ 2) * (G x * G x) + w x * ((f x - a1 f) * G x + G x * (f x - a1 f)))) x
  have := intervalIntegral.sub_le_integral_of_hasDeriv_right_of_le (φ := fun x => 4/9*g x^2+ -1*(f x-a1 f)^2) (show (-1:ℝ) ≤ 1 by norm_num) (fun x h => (D x h).continuousAt.continuousWithinAt) (fun x h => (D x (Set.Ioo_subset_Icc_self h)).hasDerivWithinAt) (Continuous.integrableOn_Icc (by fun_prop)) fun x _ => by
    --> x : ℝ;  x✝ : x ∈ Set.Ioo (-1) 1
    --> ⊢ -2 * ((f x - a1 f) * (f x - a1 f) + G x * g x) - ((9 / 4 + w x ^ 2) * (G x * G x) + w x * ((f x - a1 f) * G x + G x * (f x - a1 f))) ≤ 4 / 9 * g x ^ 2 + -1 * (f x - a1 f) ^ 2
    linarith [sq_nonneg (2/3*g x+3/2*G x),sq_nonneg (w x*G x+f x-a1 f)]
  --> this : -2 * (G 1 * (f 1 - a1 f)) - w 1 * (G 1 * G 1) - (-2 * (G (-1) * (f (-1) - a1 f)) - w (-1) * (G (-1) * G (-1))) ≤ ∫ (y : ℝ) in -1..1, 4 / 9 * g y ^ 2 + -1 * (f y - a1 f) ^ 2
  have p : 0 ≤ a1 fun x => 4/9*g x^2+ -1*(f x-a1 f)^2 := div_nonneg (le_trans (by simp [g0,g1]) this) zero_le_two
  rw [a1_add (by fun_prop) (by fun_prop),a1_mul,a1_mul] at p; /-> p : 0 ≤ (4 / 9 * a1 fun x => g x ^ 2) + -1 * a1 fun x => (f x - a1 f) ^ 2 -/ linarith
def lg (x : ℝ) := (3*x^2-1)/2
@[fun_prop] lemma lg_ct : Continuous lg := by unfold lg; /-> ⊢ Continuous fun x => (3 * x ^ 2 - 1) / 2 -/ fun_prop
lemma rels (d : ∀ x, HasDerivAt f (g x) x) (k : Continuous g) : (∀ s : ℝ, s = 1 ∨ s = -1 → f s = a1 fun x => f x+x*g x+s*g x) ∧ a1 (fun x => 3*(x*f x)+lg x*g x+ -1*g x) = 0 := by
  have c : Continuous f := continuous_iff_continuousAt.2 fun t => (d t).continuousAt
  refine ⟨fun s h => ?_,?_⟩
  --> s : ℝ;  h : s = 1 ∨ s = -1  ⊢ f s = a1 fun x => f x + x * g x + s * g x
  · rw [a1_d (f := fun x => (x+s)*f x) (fun x => (((hasDerivAt_id' x).add_const s).mul (d x)).congr_deriv (by ring)) (by fun_prop)]
    --> ⊢ f s = ((1 + s) * f 1 - (-1 + s) * f (-1)) / 2
    rcases h with rfl|rfl <;> ring
  --> ⊢ (a1 fun x => 3 * (x * f x) + lg x * g x + -1 * g x) = 0
  · rw [a1_d (f := fun x => 3/2*(x^2-1)*f x) (fun x => ((((hasDerivAt_pow 2 x).sub_const 1).const_mul (3/2)).mul (d x)).congr_deriv (by simp [lg]; ring)) (by fun_prop)]; /-> ⊢ (3 / 2 * (1 ^ 2 - 1) * f 1 - 3 / 2 * ((-1) ^ 2 - 1) * f (-1)) / 2 = 0 -/ simp
lemma a1_poly (a b c d e : ℝ) (h : ∀ x, f x = a+b*x+c*x^2+d*x^3+e*x^4) : a1 f = a+c/3+e/5 := by
  rw [funext h]; simp (disch := fun_prop) only [a1_add,a1_mul,a1_c]; rw [a1_mul (f := fun x => x)]; norm_num [a1]; /-> ⊢ a + c * (1 / 3) + e * (1 / 5) = a + c / 3 + e / 5 -/ ring
end
def av (f : P2 → ℝ) := a1 fun y => a1 fun x => f (x,y)
variable {f g : P2 → ℝ}
lemma av_add (h : Continuous f) (k : Continuous g) : av (fun x => f x+g x) = av f+av g := by
  unfold av; rw [← a1_add (a1_ct (by fun_prop)) (a1_ct (by fun_prop))]; congr 1; ext y; /-> y : ℝ  ⊢ (a1 fun x => (fun x => f x + g x) (x, y)) = (a1 fun x => f (x, y)) + a1 fun x => g (x, y) -/ exact a1_add (by fun_prop) (by fun_prop)
lemma av_mul (c : ℝ) : av (fun x => c*f x) = c*av f := by simp only [av,a1_mul]
lemma av_c (c : ℝ) : av (fun _ => c) = c := by simp only [av,a1_c]
lemma av_le (h : Continuous f) (k : Continuous g) (l : ∀ x, f x ≤ g x) : av f ≤ av g :=
  a1_le (a1_ct (by fun_prop)) (a1_ct (by fun_prop)) fun y _ => a1_le (by fun_prop) (by fun_prop) fun _ _ => l _
lemma a1_aff (f : ℝ → ℝ) (c h : ℝ) : ∫ x in c-h..c+h, f x = 2*h*a1 fun x => f (c+h*x) := by
  have := intervalIntegral.smul_integral_comp_add_mul (a := -1) (b := 1) f h c
  --> this : h • ∫ (x : ℝ) in -1..1, f (c + h * x) = ∫ (x : ℝ) in c + h * -1..c + h * 1, f x
  simp only [mul_one,mul_neg,← sub_eq_add_neg,smul_eq_mul] at this; rw [← this,a1]; /-> this : h * ∫ (x : ℝ) in -1..1, f (c + h * x) = ∫ (x : ℝ) in c - h..c + h, f x  ⊢ h * ∫ (x : ℝ) in -1..1, f (c + h * x) = 2 * h * ((∫ (x : ℝ) in -1..1, f (c + h * x)) / 2) -/ ring
lemma box_i (h : Continuous f) (a b c d : ℝ) : IntegrableOn f (Set.Ioc a b ×ˢ Set.Ioc c d) :=
  (h.continuousOn.integrableOn_compact (isCompact_Icc.prod isCompact_Icc)).mono_set (Set.prod_mono Set.Ioc_subset_Icc_self Set.Ioc_subset_Icc_self)
lemma av_sw (h : Continuous f) : av f = a1 fun x => a1 fun y => f (x,y) := by
  simp only [av,a1,intervalIntegral.integral_of_le (show (-1:ℝ) ≤ 1 by norm_num),integral_div]
  --> ⊢ (∫ (a : ℝ) in Set.Ioc (-1) 1, ∫ (x : ℝ) in Set.Ioc (-1) 1, f (x, a) ∂volume ∂volume) / 2 / 2 = (∫ (a : ℝ) in Set.Ioc (-1) 1, ∫ (x : ℝ) in Set.Ioc (-1) 1, f (a, x) ∂volume ∂volume) / 2 / 2
  rw [integral_integral_swap (f := fun x y => f (x,y))]; rw [Measure.prod_restrict]; /-> ⊢ Integrable (uncurry fun x y => f (x, y)) ((volume.prod volume).restrict (Set.Ioc (-1) 1 ×ˢ Set.Ioc (-1) 1)) -/ exact box_i h _ _ _ _
lemma box_av (k : Continuous f) (r z : ℝ) {a b : ℝ} (ha : 0 < a) (hb : 0 < b) : ∫ p in Set.Ioc (r-a) (r+a) ×ˢ Set.Ioc (z-b) (z+b), f p = 4*a*b*av fun t => f (r+a*t.1,z+b*t.2) := by
  rw [av_sw (by fun_prop)]; refine (setIntegral_prod f (box_i k _ _ _ _)).trans ?_
  --> ⊢ ∫ (x : ℝ) in Set.Ioc (r - a) (r + a), ∫ (y : ℝ) in Set.Ioc (z - b) (z + b), f (x, y) = 4 * a * b * a1 fun x => a1 fun y => f (r + a * (x, y).1, z + b * (x, y).2)
  simp only [← intervalIntegral.integral_of_le (show r-a ≤ r+a by linarith),← intervalIntegral.integral_of_le (show z-b ≤ z+b by linarith),a1_aff,a1_mul]; /-> ⊢ 2 * a * (2 * b * a1 fun x => a1 fun x_1 => f (r + a * x, z + b * x_1)) = 4 * a * b * a1 fun x => a1 fun x_1 => f (r + a * x, z + b * x_1) -/ ring
structure AV (f : P2 → ℝ) (a : ℝ) : Prop where
  c : Continuous f
  e : av f = a
variable {a b : ℝ}
lemma AV.add (h : AV f a) (k : AV g b) : AV (fun x => f x+g x) (a+b) := ⟨h.1.add k.1,by rw [av_add h.1 k.1,h.2,k.2]⟩
lemma AV.mul (h : AV f a) (c : ℝ) : AV (fun x => c*f x) (c*a) := ⟨continuous_const.mul h.1,by rw [av_mul,h.2]⟩
lemma AV.const (c : ℝ) : AV (fun _ => c) c := ⟨continuous_const,av_c c⟩
lemma AV.cg (h : AV f a) (e : ∀ x, g x = f x) (k : b = a) : AV g b := by rwa [funext e,k]
lemma AV.nn (h : AV f a) (e : ∀ x, 0 ≤ f x) : 0 ≤ a := by simpa [av_c,h.2] using av_le continuous_const h.1 e
lemma AV.sum {f : ℕ → P2 → ℝ} {a : ℕ → ℝ} (n) (h : ∀ i < n, AV (f i) (a i)) : AV (fun x => ∑ i ∈ .range n, f i x) (∑ i ∈ .range n, a i) := by
  induction n with
  --> h : ∀ i < 0, AV (f i) (a i)  ⊢ AV (fun x => ∑ i ∈ Finset.range 0, f i x) (∑ i ∈ Finset.range 0, a i)
  | zero => exact .const 0
  --> ih : (∀ i < n, AV (f i) (a i)) → AV (fun x => ∑ i ∈ Finset.range n, f i x) (∑ i ∈ Finset.range n, a i)
  --> h : ∀ i < n + 1, AV (f i) (a i)
  --> ⊢ AV (fun x => ∑ i ∈ Finset.range (n + 1), f i x) (∑ i ∈ Finset.range (n + 1), a i)
  | succ n ih => simp only [Finset.sum_range_succ]; /-> ⊢ AV (fun x => ∑ i ∈ Finset.range n, f i x + f n x) (∑ i ∈ Finset.range n, a i + a n) -/ exact (ih fun j _ => h j (by omega)).add (h n (by omega))
def le1 (i : ℕ) (x : ℝ) := if i = 1 then x else if i = 3 then lg x else 1
def eb2 (i : ℕ) (t : P2) := le1 i t.1*le1 (i-1) t.2
def wt (i : ℕ) : ℝ := if i = 0 then 1 else if i < 3 then 3 else 5
@[fun_prop] lemma eb_ct (i) : Continuous (eb2 i) := by unfold eb2 le1; /-> ⊢ Continuous fun t => (if i = 1 then t.1 else if i = 3 then lg t.1 else 1) * if i - 1 = 1 then t.2 else if i - 1 = 3 then lg t.2 else 1 -/ split_ifs <;> fun_prop
def mom (f : P2 → ℝ) (i : ℕ) := av fun t => eb2 i t*f t
lemma AV.mom (h : Continuous f) (i) : AV (fun t => eb2 i t*f t) (mom f i) := ⟨by fun_prop,rfl⟩
lemma av_pr (f g : ℝ → ℝ) : av (fun t => f t.1*g t.2) = a1 f*a1 g := by simp only [av,a1_mur,a1_mul]
lemma AV.orth {i j} (a : i < 5) (b : j < 5) : AV (fun t => eb2 i t*eb2 j t) (if i = j then (wt i)⁻¹ else 0) := ⟨by fun_prop,by
  --> ⊢ (av fun t => eb2 i t * eb2 j t) = if i = j then (wt i)⁻¹ else 0
  simp only [eb2,mul_mul_mul_comm (le1 i _)]
  --> ⊢ (av fun t => le1 i t.1 * le1 j t.1 * (le1 (i - 1) t.2 * le1 (j - 1) t.2)) = if i = j then (wt i)⁻¹ else 0
  rw [av_pr (fun x => le1 i x*le1 j x) fun x => le1 (i-1) x*le1 (j-1) x]
  --> ⊢ ((a1 fun x => le1 i x * le1 j x) * a1 fun x => le1 (i - 1) x * le1 (j - 1) x) = if i = j then (wt i)⁻¹ else 0
  have h1 := a1_poly (f := fun x => x) 0 1 0 0 0 (by simp)
  --> h1 : (a1 fun x => x) = 0 + 0 / 3 + 0 / 5
  have h2 := a1_poly (f := fun x => x*x) 0 0 1 0 0 (by simp [sq])
  --> h2 : (a1 fun x => x * x) = 0 + 1 / 3 + 0 / 5
  have h3 := a1_poly (f := fun x => lg x) (-1/2) 0 (3/2) 0 0 (by intro; unfold lg; /-> x✝ : ℝ  ⊢ (3 * x✝ ^ 2 - 1) / 2 = -1 / 2 + 0 * x✝ + 3 / 2 * x✝ ^ 2 + 0 * x✝ ^ 3 + 0 * x✝ ^ 4 -/ ring)
  --> h3 : (a1 fun x => lg x) = -1 / 2 + 3 / 2 / 3 + 0 / 5
  have h4 := a1_poly (f := fun x => lg x*x) 0 (-1/2) 0 (3/2) 0 (by intro; unfold lg; /-> x✝ : ℝ  ⊢ (3 * x✝ ^ 2 - 1) / 2 * x✝ = 0 + -1 / 2 * x✝ + 0 * x✝ ^ 2 + 3 / 2 * x✝ ^ 3 + 0 * x✝ ^ 4 -/ ring)
  --> h4 : (a1 fun x => lg x * x) = 0 + 0 / 3 + 0 / 5
  have h5 := a1_poly (f := fun x => x*lg x) 0 (-1/2) 0 (3/2) 0 (by intro; unfold lg; /-> x✝ : ℝ  ⊢ x✝ * ((3 * x✝ ^ 2 - 1) / 2) = 0 + -1 / 2 * x✝ + 0 * x✝ ^ 2 + 3 / 2 * x✝ ^ 3 + 0 * x✝ ^ 4 -/ ring)
  --> h5 : (a1 fun x => x * lg x) = 0 + 0 / 3 + 0 / 5
  have h6 := a1_poly (f := fun x => lg x*lg x) (1/4) 0 (-3/2) 0 (9/4) (by intro; unfold lg; /-> x✝ : ℝ  ⊢ (3 * x✝ ^ 2 - 1) / 2 * ((3 * x✝ ^ 2 - 1) / 2) = 1 / 4 + 0 * x✝ + -3 / 2 * x✝ ^ 2 + 0 * x✝ ^ 3 + 9 / 4 * x✝ ^ 4 -/ ring)
  --> h6 : (a1 fun x => lg x * lg x) = 1 / 4 + -3 / 2 / 3 + 9 / 4 / 5
  interval_cases i <;> interval_cases j <;> norm_num [le1,wt,a1_c,h1,h2,h3,h4,h5,h6]⟩
lemma AV.mon (i j : ℕ) : AV (fun t => t.1^i*t.2^j) ((1-(-1)^(i+1))/(i+1)/2*((1-(-1)^(j+1))/(j+1)/2)) := ⟨by fun_prop,by rw [av_pr (·^i) (·^j)]; /-> ⊢ ((a1 fun x => x ^ i) * a1 fun x => x ^ j) = (1 - (-1) ^ (i + 1)) / (↑i + 1) / 2 * ((1 - (-1) ^ (j + 1)) / (↑j + 1) / 2) -/ simp [a1]⟩
def cov (f g : P2 → ℝ) := av fun t => (f t-mom f 0)*(g t-mom g 0)
lemma AV.cov (h : Continuous f) (k : Continuous g) : AV (fun t => (f t-C2.mom f 0)*(g t-C2.mom g 0)) (cov f g) := ⟨by fun_prop,rfl⟩
def low (f g : P2 → ℝ) := 3*mom f 1*mom g 1+3*mom f 2*mom g 2+5*mom f 3*mom g 3+5*mom f 4*mom g 4
def rem (f : P2 → ℝ) (t : P2) := f t-∑ i ∈ .range 5, wt i*mom f i*eb2 i t
lemma av_rem (h : Continuous f) (k : Continuous g) : AV (fun t => rem f t*rem g t) (cov f g-low f g) := by
  refine ((((((AV.cov h k).add ((AV.mom h 0).mul (mom g 0))).add ((AV.mom k 0).mul (mom f 0))).add (.const (-mom f 0*mom g 0))).add (.sum 5 fun i _ => ((AV.mom h i).mul (-wt i*mom g i)).add ((AV.mom k i).mul (-wt i*mom f i)))).add (.sum 5 fun i a => .sum 5 fun j b => (AV.orth a b).mul (wt i*mom f i*wt j*mom g j))).cg (fun t => ?_) ?_
  --> t : P2
  --> ⊢ rem f t * rem g t = (f t - mom f 0) * (g t - mom g 0) + mom g 0 * (eb2 0 t * f t) + mom f 0 * (eb2 0 t * g t) + -mom f 0 * mom g 0 + ∑ i ∈ Finset.range 5, (-wt i * mom g i * (eb2 i t * f t) + -wt i * mom f i * (eb2 i t * g t)) + ∑ i ∈ Finset.range 5, ∑ i_1 ∈ Finset.range 5, wt i * mom f i * wt i_1 * mom g i_1 * (eb2 i t * eb2 i_1 t)
  · have : eb2 0 t = 1 := by simp [eb2,le1]
    simp only [rem,Finset.sum_range_succ,Finset.sum_range_zero,this]; ring
  --> ⊢ cov f g - low f g = cov f g + mom g 0 * mom f 0 + mom f 0 * mom g 0 + -mom f 0 * mom g 0 + ∑ i ∈ Finset.range 5, (-wt i * mom g i * mom f i + -wt i * mom f i * mom g i) + ∑ i ∈ Finset.range 5, ∑ i_1 ∈ Finset.range 5, wt i * mom f i * wt i_1 * mom g i_1 * if i = i_1 then (wt i)⁻¹ else 0
  · simp only [Finset.sum_range_succ]; simp [wt,low]; ring
lemma bessel (h : Continuous f) (k : Continuous g) {c : ℝ} (p : ∀ x y, 0 ≤ a*x^2+2*b*x*y+c*y^2) : 0 ≤ a*(cov f f-low f f)+2*b*(cov f g-low f g)+c*(cov g g-low g g) :=
  ((((av_rem h h).mul a).add ((av_rem h k).mul (2*b))).add ((av_rem k k).mul c)).nn fun t => by linarith [p (rem f t) (rem g t)]
lemma mom0 : mom f 0 = av f := by simp [mom,eb2,le1]
lemma av_sq (h : Continuous f) : av (fun t => f t^2) = cov f f+mom f 0^2 :=
  ((((AV.cov h h).add ((AV.mk h mom0.symm).mul (2*mom f 0))).add (.const (-mom f 0^2))).cg (fun t => by ring) (by ring)).2
variable {u : P2 → ℝ}
lemma poin2 (T : Tr u f g) : cov u u ≤ 4/9*(av (fun t => f t^2)+av fun t => g t^2) := by
  obtain ⟨c0,c1,c2,d1,d2⟩ := T
  --> c0 : Continuous u;  c1 : Continuous f;  c2 : Continuous g
  --> d1 : ∀ (r z : ℝ), HasDerivAt (fun r => u (r, z)) (f (r, z)) r
  --> d2 : ∀ (r z : ℝ), HasDerivAt (fun z => u (r, z)) (g (r, z)) z
  have cu : Continuous fun y => a1 fun x => u (x,y) := a1_ct (by fun_prop)
  have cg : Continuous fun y => a1 fun x => g (x,y) := a1_ct (by fun_prop)
  have cf : Continuous fun y => a1 fun x => f (x,y)^2 := a1_ct (by fun_prop)
  have A := poin1 (a1_pd (f := fun y x => u (x,y)) (g := fun y x => g (x,y)) (by fun_prop) (by fun_prop) fun y x => d2 x y) cg
  --> A : (a1 fun x => ((a1 fun x_1 => u (x_1, x)) - a1 fun r => a1 fun x => u (x, r)) ^ 2) ≤ 4 / 9 * a1 fun x => (a1 fun x_1 => g (x_1, x)) ^ 2
  have B : a1 (fun y => (a1 fun x => g (x,y))^2) ≤ av fun t => g t^2 := a1_le (cg.pow 2) (a1_ct (by fun_prop)) fun y _ => by
    --> y : ℝ;  x✝ : |y| ≤ 1  ⊢ (a1 fun x => g (x, y)) ^ 2 ≤ a1 fun x => (fun t => g t ^ 2) (x, y)
    have := a1_var (f := fun x => g (x,y)) (by fun_prop) 0
    --> this : (a1 fun x => (g (x, y) - 0) ^ 2) = (a1 fun x => (g (x, y) - a1 fun x => g (x, y)) ^ 2) + ((a1 fun x => g (x, y)) - 0) ^ 2
    simp only [sub_zero] at this; rw [this,le_add_iff_nonneg_left,a1_icc]; /-> this : (a1 fun x => g (x, y) ^ 2) = (a1 fun x => (g (x, y) - a1 fun x => g (x, y)) ^ 2) + (a1 fun x => g (x, y)) ^ 2  ⊢ 0 ≤ (∫ (x : ℝ) in Set.Icc (-1) 1, (g (x, y) - a1 fun x => g (x, y)) ^ 2) / 2 -/ positivity
  have x1 : Continuous fun y => 4/9*a1 fun x => f (x,y)^2 := continuous_const.mul cf
  have x2 : Continuous fun y => ((a1 fun x => u (x,y))-av u)^2 := (cu.sub continuous_const).pow 2
  have C : cov u u ≤ a1 fun y => 4/9*(a1 fun x => f (x,y)^2)+((a1 fun x => u (x,y))-av u)^2 := a1_le (a1_ct (by fun_prop)) (x1.add x2) fun y _ => by
    --> y : ℝ;  x✝ : |y| ≤ 1
    --> ⊢ (a1 fun x => (fun t => (u t - mom u 0) * (u t - mom u 0)) (x, y)) ≤ (4 / 9 * a1 fun x => f (x, y) ^ 2) + ((a1 fun x => u (x, y)) - av u) ^ 2
    simp only [← sq,mom0]; rw [a1_var (f := fun x => u (x,y)) (by fun_prop)]; /-> ⊢ (a1 fun x => (u (x, y) - a1 fun x => u (x, y)) ^ 2) + ((a1 fun x => u (x, y)) - av u) ^ 2 ≤ … -/ linarith [poin1 (d1 · y) (by fun_prop)]
  rw [a1_add x1 x2,a1_mul] at C; simp only [av] at *; /-> B : (a1 fun y => (a1 fun x => g (x, y)) ^ 2) ≤ a1 fun y => a1 fun x => g (x, y) ^ 2;  x2 : Continuous fun y => ((a1 fun x => u (x, y)) - a1 fun y => a1 fun x => u (x, y)) ^ 2;  C : cov u u ≤ (4 / 9 * a1 fun y => a1 fun x => f (x, y) ^ 2) + a1 fun y => ((a1 fun x => u (x, y)) - a1 fun y => a1 fun x => u (x, y)) ^ 2  ⊢ cov u u ≤ 4 / 9 * ((a1 fun y => a1 fun x => f (x, y) ^ 2) + a1 fun y => a1 fun x => g (x, y) ^ 2) -/ linarith
lemma rels2 (cf : Continuous f) (cg : Continuous g) (T : Tr u (fun t => a*f t) fun t => b*g t) :
    (∀ s : ℝ, s = 1 ∨ s = -1 → a1 (fun y => u (s,y)) = mom u 0+a*(mom f 1+s*mom f 0) ∧ a1 (fun x => u (x,s)) = mom u 0+b*(mom g 2+s*mom g 0)) ∧
    3*mom u 1+a*(mom f 3-mom f 0) = 0 ∧ 3*mom u 2+b*(mom g 4-mom g 0) = 0 := by
  have c0 := T.c0
  --> c0 : Continuous u
  have X (y) := rels (T.d1 · y) (by fun_prop)
  --> X : ∀ (y : ℝ), (∀ (s : ℝ), s = 1 ∨ s = -1 → u (s, y) = a1 fun x => u (x, y) + x * (a * f (x, y)) + s * (a * f (x, y))) ∧ (a1 fun x => 3 * (x * u (x, y)) + lg x * (a * f (x, y)) + -1 * (a * f (x, y))) = 0
  have Y (x) := rels (T.d2 x) (by fun_prop)
  --> Y : ∀ (x : ℝ), (∀ (s : ℝ), s = 1 ∨ s = -1 → u (x, s) = a1 fun x_1 => u (x, x_1) + x_1 * (b * g (x, x_1)) + s * (b * g (x, x_1))) ∧ (a1 fun x_1 => 3 * (x_1 * u (x, x_1)) + lg x_1 * (b * g (x, x_1)) + -1 * (b * g (x, x_1))) = 0
  have U := AV.mom c0; have F := AV.mom cf; have G := AV.mom cg
  --> U : ∀ (i : ℕ), AV (fun t => eb2 i t * u t) (mom u i)
  --> F : ∀ (i : ℕ), AV (fun t => eb2 i t * f t) (mom f i)
  --> G : ∀ (i : ℕ), AV (fun t => eb2 i t * g t) (mom g i)
  have x {f v} (h : AV f v) : v = a1 fun y => a1 fun x => f (x,y) := h.2.symm
  have y {f v} (h : AV f v) := h.2.symm.trans (av_sw h.1)
  --> y : ∀ {f : P2 → ℝ} {v : ℝ}, AV f v → v = a1 fun x => a1 fun y => f (x, y)
  refine ⟨fun s h => ⟨?_,?_⟩,?_,?_⟩
  --> s : ℝ;  h : s = 1 ∨ s = -1  ⊢ (a1 fun y => u (s, y)) = mom u 0 + a * (mom f 1 + s * mom f 0)
  · rw [x ((U 0).add (((F 1).add ((F 0).mul s)).mul a))]; congr 1; ext y; rw [(X y).1 s h]; congr 1; ext; simp [eb2,le1]; /-> y : ℝ  ⊢ u (x✝, y) + x✝ * (a * f (x✝, y)) + s * (a * f (x✝, y)) = u (x✝, y) + a * (x✝ * f (x✝, y) + s * f (x✝, y)) -/ ring
  --> s : ℝ;  h : s = 1 ∨ s = -1  ⊢ (a1 fun x => u (x, s)) = mom u 0 + b * (mom g 2 + s * mom g 0)
  · rw [y ((U 0).add (((G 2).add ((G 0).mul s)).mul b))]; congr 1; ext y; rw [(Y y).1 s h]; congr 1; ext; simp [eb2,le1]; /-> y : ℝ  ⊢ u (y, x✝) + x✝ * (b * g (y, x✝)) + s * (b * g (y, x✝)) = u (y, x✝) + b * (x✝ * g (y, x✝) + s * g (y, x✝)) -/ ring
  --> ⊢ 3 * mom u 1 + a * (mom f 3 - mom f 0) = 0
  · rw [sub_eq_add_neg,← neg_one_mul,x (((U 1).mul 3).add (((F 3).add ((F 0).mul (-1))).mul a)),← a1_c 0]; congr 1; ext y; rw [← (X y).2]; congr 1; ext; simp [eb2,le1]; /-> y : ℝ  ⊢ 3 * (x✝ * u (x✝, y)) + a * (lg x✝ * f (x✝, y) + -f (x✝, y)) = 3 * (x✝ * u (x✝, y)) + lg x✝ * (a * f (x✝, y)) + -(a * f (x✝, y)) -/ ring
  --> ⊢ 3 * mom u 2 + b * (mom g 4 - mom g 0) = 0
  · rw [sub_eq_add_neg,← neg_one_mul,y (((U 2).mul 3).add (((G 4).add ((G 0).mul (-1))).mul b)),← a1_c 0]; congr 1; ext y; rw [← (Y y).2]; congr 1; ext; simp [eb2,le1]; /-> y : ℝ  ⊢ 3 * (x✝ * u (y, x✝)) + b * (lg x✝ * g (y, x✝) + -g (y, x✝)) = 3 * (x✝ * u (y, x✝)) + lg x✝ * (b * g (y, x✝)) + -(b * g (y, x✝)) -/ ring
end
noncomputable section
open Numerics
structure T2 where
  x : ℝ
  y : ℝ
  hx : |x| ≤ 1
  hy : |y| ≤ 1
section
variable {a b x y u v w : ℝ} {A B : ℕ → ℝ}
lemma ba (h : |a| ≤ x) (k : |b| ≤ y) : |a+b| ≤ x+y := (abs_add_le _ _).trans (add_le_add h k)
lemma bm (h : |a| ≤ x) (k : |b| ≤ y) : |a*b| ≤ x*y := by rw [abs_mul]; exact mul_le_mul h k (abs_nonneg _) ((abs_nonneg _).trans h)
lemma bk (a : ℝ) (k : |b| ≤ y) : |a*b| ≤ |a| *y := bm le_rfl k
lemma b1 (a : ℝ) (k : |b| ≤ 1) : |a*b| ≤ |a| := by simpa only [mul_one] using bk a k
lemma bu (h : |a| ≤ 1) (k : |b| ≤ 1) : |a*b| ≤ 1 := (b1 a k).trans h
lemma bg (h : |a| ≤ x) (e : b = a) (f : y = x) : |b| ≤ y := by rwa [e,f]
macro "ev" "[" l:Lean.Parser.Tactic.simpLemma,* "]" : tactic => `(tactic| simp only [$l,*, Nat.reduceEqDiff, Nat.reduceLT, Nat.reduceSub, ↓reduceIte, OfNat.ofNat_ne_zero, OfNat.ofNat_ne_one, one_ne_zero])
def H1 (t : T2) (A : ℕ → ℝ) := A 1*t.x+A 2*t.y
def H2 (t : T2) (A : ℕ → ℝ) := A 3*(t.x*t.x)+A 4*(t.x*t.y)+A 5*(t.y*t.y)
def H3 (t : T2) (A : ℕ → ℝ) := A 6*(t.x*t.x*t.x)+A 7*(t.x*t.x*t.y)+A 8*(t.x*t.y*t.y)+A 9*(t.y*t.y*t.y)
def pol (t : T2) (A : ℕ → ℝ) := A 0+H1 t A+H2 t A+H3 t A
lemma H1b (t A) : |H1 t A| ≤ |A 1|+|A 2| := ba (b1 _ t.hx) (b1 _ t.hy)
lemma H2b (t A) : |H2 t A| ≤ |A 3|+|A 4|+|A 5| := ba (ba (b1 _ (bu t.hx t.hx)) (b1 _ (bu t.hx t.hy))) (b1 _ (bu t.hy t.hy))
lemma H3b (t A) : |H3 t A| ≤ |A 6|+|A 7|+|A 8|+|A 9| := ba (ba (ba (b1 _ (bu (bu t.hx t.hx) t.hx)) (b1 _ (bu (bu t.hx t.hx) t.hy))) (b1 _ (bu (bu t.hx t.hy) t.hy))) (b1 _ (bu (bu t.hy t.hy) t.hy))
structure E3 (t : T2) (v : ℝ) (A : ℕ → ℝ) : Prop where
  h : |v-pol t A| ≤ A 10
structure E0' (v : ℝ) (A : ℕ → ℝ) : Prop where
  h : |v-A 0| ≤ A 1
abbrev T5 := T2 × T2 × T2
def L5 (t : T5) (A : ℕ → ℝ) := A 1*t.1.x+A 2*t.1.y+A 3*t.2.1.x+A 4*t.2.1.y+A 5*t.2.2.x
structure E5 (t : T5) (v : ℝ) (A : ℕ → ℝ) : Prop where
  h : |v-A 0-L5 t A| ≤ A 6
structure Co (v c h x : ℝ) : Prop where
  e : v = c+h*x
lemma Co.sub (h : Co v a b x) (c : ℝ) : Co (v-c) (a-c) b x := ⟨by rw [h.1]; /-> ⊢ a + b * x - c = a - c + b * x -/ ring⟩
lemma e_add3 {t : T2} (h : E3 t a A) (k : E3 t b B) : E3 t (a+b) fun c => add3 c (A 0) (A 1) (A 2) (A 3) (A 4) (A 5) (A 6) (A 7) (A 8) (A 9) (A 10) (B 0) (B 1) (B 2) (B 3) (B 4) (B 5) (B 6) (B 7) (B 8) (B 9) (B 10) := ⟨bg (ba h.1 k.1) (by ev [add3,pol,H1,H2,H3,L5]; ring) (by simp [add3])⟩
lemma e_sub3 {t : T2} (h : E3 t a A) (k : E3 t b B) : E3 t (a-b) fun c => sub3 c (A 0) (A 1) (A 2) (A 3) (A 4) (A 5) (A 6) (A 7) (A 8) (A 9) (A 10) (B 0) (B 1) (B 2) (B 3) (B 4) (B 5) (B 6) (B 7) (B 8) (B 9) (B 10) := ⟨bg (ba h.1 (bk (-1) k.1)) (by ev [sub3,pol,H1,H2,H3,L5]; ring) (by simp [sub3])⟩
lemma e_aff3 {t : T2} (h : E3 t a A) : E3 t (x*a+y) fun c => aff3 c x y (A 0) (A 1) (A 2) (A 3) (A 4) (A 5) (A 6) (A 7) (A 8) (A 9) (A 10) := ⟨bg (bk x h.1) (by ev [aff3,pol,H1,H2,H3,L5]; ring) (by simp [aff3])⟩
lemma e_lin3 {t : T2} (h : E3 t a A) (k : E3 t b B) : E3 t (x*a+y*b) fun c => lin3 c x y (A 0) (A 1) (A 2) (A 3) (A 4) (A 5) (A 6) (A 7) (A 8) (A 9) (A 10) (B 0) (B 1) (B 2) (B 3) (B 4) (B 5) (B 6) (B 7) (B 8) (B 9) (B 10) := ⟨bg (ba (bk x h.1) (bk y k.1)) (by ev [lin3,pol,H1,H2,H3,L5]; ring) (by simp [lin3])⟩
lemma E3.cg {t : T2} (h : E3 t a A) (e : b = a) : E3 t b A := e ▸ h
lemma e_sum3 {t : T2} {n : ℕ} {v : ℕ → ℝ} {A : ℕ → ℕ → ℝ} (h : ∀ j < n, E3 t (v j) (A j)) : E3 t (∑ j ∈ .range n, v j) fun c => ∑ j ∈ .range n, A j c := by
  induction n with
  --> h : ∀ j < 0, E3 t (v j) (A j)
  --> ⊢ E3 t (∑ j ∈ Finset.range 0, v j) fun c => ∑ j ∈ Finset.range 0, A j c
  | zero => constructor; /-> ⊢ |∑ j ∈ Finset.range 0, v j - pol t fun c => ∑ j ∈ Finset.range 0, A j c| ≤ ∑ j ∈ Finset.range 0, A j 10 -/ simp [pol,H1,H2,H3,L5]
  --> ih : (∀ j < n, E3 t (v j) (A j)) → E3 t (∑ j ∈ Finset.range n, v j) fun c => ∑ j ∈ Finset.range n, A j c
  --> h : ∀ j < n + 1, E3 t (v j) (A j)
  --> ⊢ E3 t (∑ j ∈ Finset.range (n + 1), v j) fun c => ∑ j ∈ Finset.range (n + 1), A j c
  | succ n ih => simp only [Finset.sum_range_succ]; /-> ⊢ E3 t (∑ j ∈ Finset.range n, v j + v n) fun c => ∑ j ∈ Finset.range n, A j c + A n c -/ exact ⟨bg (ba (ih fun j _ => h j (by omega)).1 (h n (by omega)).1) (by (try simp only [pol,H1,H2,H3,L5]); ring) rfl⟩
lemma e_add5 {t : T5} (h : E5 t a A) (k : E5 t b B) : E5 t (a+b) fun c => add5 c (A 0) (A 1) (A 2) (A 3) (A 4) (A 5) (A 6) (B 0) (B 1) (B 2) (B 3) (B 4) (B 5) (B 6) := ⟨bg (ba h.1 k.1) (by ev [add5,pol,H1,H2,H3,L5]; ring) (by simp [add5])⟩
lemma e_sub5 {t : T5} (h : E5 t a A) (k : E5 t b B) : E5 t (a-b) fun c => sub5 c (A 0) (A 1) (A 2) (A 3) (A 4) (A 5) (A 6) (B 0) (B 1) (B 2) (B 3) (B 4) (B 5) (B 6) := ⟨bg (ba h.1 (bk (-1) k.1)) (by ev [sub5,pol,H1,H2,H3,L5]; ring) (by simp [sub5])⟩
lemma e_aff5 {t : T5} (h : E5 t a A) : E5 t (x*a+y) fun c => aff5 c x y (A 0) (A 1) (A 2) (A 3) (A 4) (A 5) (A 6) := ⟨bg (bk x h.1) (by ev [aff5,pol,H1,H2,H3,L5]; ring) (by simp [aff5])⟩
lemma e_lin5 {t : T5} (h : E5 t a A) (k : E5 t b B) : E5 t (x*a+y*b) fun c => lin5 c x y (A 0) (A 1) (A 2) (A 3) (A 4) (A 5) (A 6) (B 0) (B 1) (B 2) (B 3) (B 4) (B 5) (B 6) := ⟨bg (ba (bk x h.1) (bk y k.1)) (by ev [lin5,pol,H1,H2,H3,L5]; ring) (by simp [lin5])⟩
lemma E5.cg {t : T5} (h : E5 t a A) (e : b = a) : E5 t b A := e ▸ h
lemma e_sum5 {t : T5} {n : ℕ} {v : ℕ → ℝ} {A : ℕ → ℕ → ℝ} (h : ∀ j < n, E5 t (v j) (A j)) : E5 t (∑ j ∈ .range n, v j) fun c => ∑ j ∈ .range n, A j c := …  -- left out, as it's much like another proof
lemma e_add0  (h : E0' a A) (k : E0' b B) : E0' (a+b) fun c => add0 c (A 0) (A 1) (B 0) (B 1) := ⟨bg (ba h.1 k.1) (by ev [add0,pol,H1,H2,H3,L5]; ring) (by simp [add0])⟩
lemma e_sub0  (h : E0' a A) (k : E0' b B) : E0' (a-b) fun c => sub0 c (A 0) (A 1) (B 0) (B 1) := ⟨bg (ba h.1 (bk (-1) k.1)) (by ev [sub0,pol,H1,H2,H3,L5]; ring) (by simp [sub0])⟩
lemma e_aff0  (h : E0' a A) : E0' (x*a+y) fun c => aff0 c x y (A 0) (A 1) := ⟨bg (bk x h.1) (by ev [aff0,pol,H1,H2,H3,L5]; ring) (by simp [aff0])⟩
lemma e_lin0  (h : E0' a A) (k : E0' b B) : E0' (x*a+y*b) fun c => lin0 c x y (A 0) (A 1) (B 0) (B 1) := ⟨bg (ba (bk x h.1) (bk y k.1)) (by ev [lin0,pol,H1,H2,H3,L5]; ring) (by simp [lin0])⟩
lemma E0'.cg  (h : E0' a A) (e : b = a) : E0' b A := e ▸ h
lemma e_sum0  {n : ℕ} {v : ℕ → ℝ} {A : ℕ → ℕ → ℝ} (h : ∀ j < n, E0' (v j) (A j)) : E0' (∑ j ∈ .range n, v j) fun c => ∑ j ∈ .range n, A j c := by
  induction n with
  --> h : ∀ j < 0, E0' (v j) (A j)  ⊢ E0' (∑ j ∈ Finset.range 0, v j) fun c => ∑ j ∈ Finset.range 0, A j c
  | zero => constructor; /-> ⊢ |∑ j ∈ Finset.range 0, v j - ∑ j ∈ Finset.range 0, A j 0| ≤ ∑ j ∈ Finset.range 0, A j 1 -/ simp [pol,H1,H2,H3,L5]
  --> ih : (∀ j < n, E0' (v j) (A j)) → E0' (∑ j ∈ Finset.range n, v j) fun c => ∑ j ∈ Finset.range n, A j c
  --> h : ∀ j < n + 1, E0' (v j) (A j)
  --> ⊢ E0' (∑ j ∈ Finset.range (n + 1), v j) fun c => ∑ j ∈ Finset.range (n + 1), A j c
  | succ n ih => simp only [Finset.sum_range_succ]; /-> ⊢ E0' (∑ j ∈ Finset.range n, v j + v n) fun c => ∑ j ∈ Finset.range n, A j c + A n c -/ exact ⟨bg (ba (ih fun j _ => h j (by omega)).1 (h n (by omega)).1) (by (try simp only [pol,H1,H2,H3,L5]); ring) rfl⟩
lemma e_var0 (h : |a| ≤ x) : E0' a fun c => var0 c x := ⟨by simpa [var0]⟩
lemma e_mul0 (h : E0' a A) (k : E0' b B) : E0' (a*b) fun c => mul0 c (A 0) (A 1) (B 0) (B 1) :=
  ⟨bg (ba (bk (A 0) k.1) (bm h.1 (ba (le_refl |B 0|) k.1))) (by ev [mul0]; ring) (by ev [mul0])⟩
section
variable {t : T2}
lemma polb (t A) : |pol t A| ≤ |A 0|+(|A 1|+|A 2|)+(|A 3|+|A 4|+|A 5|)+(|A 6|+|A 7|+|A 8|+|A 9|) := ba (ba (ba le_rfl (H1b t A)) (H2b t A)) (H3b t A)
lemma e_mul3 (h : E3 t a A) (k : E3 t b B) : E3 t (a*b) fun c => mul3 c (A 0) (A 1) (A 2) (A 3) (A 4) (A 5) (A 6) (A 7) (A 8) (A 9) (A 10) (B 0) (B 1) (B 2) (B 3) (B 4) (B 5) (B 6) (B 7) (B 8) (B 9) (B 10) :=
  ⟨bg (ba (ba (ba (ba (bm h.1 (ba (polb t B) k.1)) (bm (polb t A) k.1)) (bm (H1b t A) (H3b t B))) (bm (H2b t A) (ba (H2b t B) (H3b t B)))) (bm (H3b t A) (ba (ba (H1b t B) (H2b t B)) (H3b t B)))) (by ev [mul3,pol,H1,H2,H3]; ring) (by ev [mul3,merr])⟩
lemma E3.rad (h : E3 t a A) : |a-A 0| ≤ rad3 (A 0) (A 1) (A 2) (A 3) (A 4) (A 5) (A 6) (A 7) (A 8) (A 9) (A 10) := bg (ba (H1b t A) (ba (ba (H2b t A) (H3b t A)) h.1)) (by unfold pol; ring) rfl
lemma E3.mag (h : E3 t a A) : |a| ≤ mag3 (A 0) (A 1) (A 2) (A 3) (A 4) (A 5) (A 6) (A 7) (A 8) (A 9) (A 10) := bg (ba (le_refl |A 0|) h.rad) (by ring) rfl
lemma E3.lo (h : E3 t a A) : A 0-rad3 (A 0) (A 1) (A 2) (A 3) (A 4) (A 5) (A 6) (A 7) (A 8) (A 9) (A 10) ≤ a := by linarith [(abs_le.1 h.rad).1]
lemma E3.hi (h : E3 t a A) : a ≤ A 0+rad3 (A 0) (A 1) (A 2) (A 3) (A 4) (A 5) (A 6) (A 7) (A 8) (A 9) (A 10) := by linarith [(abs_le.1 h.rad).2]
lemma sqc (h : |a| ≤ x) : |a*a-x^2/2| ≤ x^2/2 := by rw [abs_le] at *; /-> h : -x ≤ a ∧ a ≤ x  ⊢ -(x ^ 2 / 2) ≤ a * a - x ^ 2 / 2 ∧ a * a - x ^ 2 / 2 ≤ x ^ 2 / 2 -/ constructor <;> nlinarith [sq_nonneg a]
lemma E3.cen (h : E3 t a A) : |a-(A 0+(A 3+A 5)/2)-(A 1*t.x+A 2*t.y)| ≤ cen3 (A 0) (A 1) (A 2) (A 3) (A 4) (A 5) (A 6) (A 7) (A 8) (A 9) (A 10) :=
  bg (ba (ba (ba (ba (bk (A 3) (sqc t.hx)) (b1 (A 4) (bu t.hx t.hy))) (bk (A 5) (sqc t.hy))) (H3b t A)) h.1) (by unfold pol H1 H2; ring) (by unfold cen3; /-> ⊢ |A 3| / 2 + |A 4| + |A 5| / 2 + (|A 6| + |A 7| + |A 8| + |A 9|) + A 10 = |A 3| * (1 ^ 2 / 2) + |A 4| + |A 5| * (1 ^ 2 / 2) + (|A 6| + |A 7| + |A 8| + |A 9|) + A 10 -/ ring)
lemma e_vx (h : Co a x u t.x) : E3 t a fun c => var3 c x u 0 := ⟨by simp [var3,pol,H1,H2,H3,h.1]⟩
lemma e_vy (h : Co a x u t.y) : E3 t a fun c => var3 c x 0 u := ⟨by simp [var3,pol,H1,H2,H3,h.1]⟩
lemma e_dsq3 (h : Co a x u t.x) (k : Co b y v t.y) (w) : E3 t (a^2+b^2+w) fun c => dsq3 c x y u v w :=
  ⟨bg abs_zero.le (by ev [dsq3,pol,H1,H2,H3,h.1,k.1]; ring) (by ev [dsq3])⟩
lemma e_res3 {s : T2} (h : E3 s a A) (hx : s.x = x+u*t.x) (hy : s.y = y+v*t.y) : E3 t a fun c => res3 c x y u v (A 0) (A 1) (A 2) (A 3) (A 4) (A 5) (A 6) (A 7) (A 8) (A 9) (A 10) :=
  ⟨bg h.1 (by ev [res3,pol,H1,H2,H3,hx,hy]; ring) (by ev [res3])⟩
lemma e_rsq3 {lo : ℝ} (h : E3 t (1/x*v+ -1) A) (k : E3 t (1/√x*(1*((1/x*v+ -1)*(1/x*v+ -1)*(-0.3125*(1/x*v+ -1)+0.375))+ -0.5*(1/x*v+ -1))+1/√x) B) (l0 : 0 < lo) (l1 : lo ≤ v) :
    E3 t (√v)⁻¹ fun c => wid3 c (rerr x (mag3 (A 0) (A 1) (A 2) (A 3) (A 4) (A 5) (A 6) (A 7) (A 8) (A 9) (A 10)) lo) (B 0) (B 1) (B 2) (B 3) (B 4) (B 5) (B 6) (B 7) (B 8) (B 9) (B 10) := by
  have m := h.mag; generalize mag3 (A 0) (A 1) (A 2) (A 3) (A 4) (A 5) (A 6) (A 7) (A 8) (A 9) (A 10) = M at *
  --> M : ℝ;  m : |1 / x * v + -1| ≤ M
  --> ⊢ E3 t (√v)⁻¹ fun c => wid3 c (rerr x M lo) (B 0) (B 1) (B 2) (B 3) (B 4) (B 5) (B 6) (B 7) (B 8) (B 9) (B 10)
  have v0 := l0.trans_le l1
  --> v0 : 0 < v
  generalize hd : 1/x*v+ -1 = d at *
  --> d : ℝ;  hd : 1 / x * v + -1 = d;  h : E3 t d A
  --> k : E3 t (1 / √x * (1 * (d * d * (-0.3125 * d + 0.375)) + -0.5 * d) + 1 / √x) B;  m : |d| ≤ M
  suffices H : |(√v)⁻¹-1/√x*(d*d*(-0.3125*d+0.375)+ -0.5*d+1)| ≤ rerr x M lo from ⟨bg (ba k.1 H) (by ev [wid3,pol,H1,H2,H3]; ring) (by ev [wid3])⟩
  unfold rerr; split_ifs with c
  --> c : 0 < x ∧ M < 0.4999
  --> ⊢ |(√v)⁻¹ - 1 / √x * (d * d * (-0.3125 * d + 0.375) + -0.5 * d + 1)| ≤ 1 / √x * M ^ 4
  · have x0 := c.1
    --> x0 : 0 < x
    obtain ⟨u,u0,e1,e2⟩ : ∃ u : ℝ, 0 < u ∧ (√v)⁻¹ = 1/√x*u⁻¹ ∧ d = u^2-1 := ⟨√v/√x,by positivity,by field_simp,by rw [div_pow,sq_sqrt v0.le,sq_sqrt x0.le,← hd]; /-> ⊢ 1 / x * v + -1 = v / x - 1 -/ ring⟩
    have u1 : 0.7 ≤ u := by nlinarith [(abs_le.1 m).1,c.2]
    have : |(5*u^3+20*u^2+29*u+16)/(16*u*(u+1)^4)| ≤ 1 := by
      rw [abs_of_pos (by positivity),div_le_one (by positivity)]; /-> ⊢ 5 * u ^ 3 + 20 * u ^ 2 + 29 * u + 16 ≤ 16 * u * (u + 1) ^ 4 -/ linarith [pow_le_pow_left₀ (by norm_num) u1 3,pow_pos u0 4,pow_pos u0 5,sq_nonneg (u-0.7)]
    refine bg (bk (1/√x) (bm (bm (bm m m) (bm m m)) this)) ?_ (by rw [abs_of_pos (by positivity)]; /-> ⊢ 1 / √x * M ^ 4 = 1 / √x * (M * M * (M * M) * 1) -/ ring)
    --> ⊢ … = 1 / √x * (d * d * (d * d) * ((5 * u ^ 3 + 20 * u ^ 2 + 29 * u + 16) / (16 * u * (u + 1) ^ 4)))
    rw [e1,e2]; field_simp; /-> ⊢ (1 - u * ((u ^ 2 - 1) * ((u ^ 2 - 1) * (-((u ^ 2 - 1) * 0.3125) + 0.375) + -0.5) + 1)) * 16 * (u + 1) ^ 4 = (u ^ 2 - 1) ^ 4 * (u * (u * (u * 5 + 20) + 29) + 16) -/ ring
  --> c : ¬(0 < x ∧ M < 0.4999)  ⊢ … ≤ 1 / √lo + 1 / √x * (M * M * (M + 1) + M + 1)
  · have a : |(√v)⁻¹| ≤ 1/√lo := by rw [abs_of_pos (by positivity),one_div]; /-> ⊢ (√v)⁻¹ ≤ (√lo)⁻¹ -/ gcongr
    have n1 : |(-0.3125:ℝ)| ≤ 1 := by norm_num [abs_le]
    have n2 : |(0.375:ℝ)| ≤ 1 := by norm_num [abs_le]
    have n3 : |(-0.5:ℝ)| ≤ 1 := by norm_num [abs_le]
    exact bg (ba a (bk (-(1/√x)) (ba (ba (bm (bm m m) (ba (bm n1 m) n2)) (bm n3 m)) abs_one.le))) (by ring) (by rw [abs_neg,abs_of_nonneg (by positivity)]; /-> ⊢ 1 / √lo + 1 / √x * (M * M * (M + 1) + M + 1) = 1 / √lo + 1 / √x * (M * M * (1 * M + 1) + 1 * M + 1) -/ ring)
end
variable {t : T5}
lemma E5.rad (h : E5 t a A) : |a-A 0| ≤ rad5 (A 0) (A 1) (A 2) (A 3) (A 4) (A 5) (A 6) :=
  bg (ba (ba (ba (ba (ba (b1 (A 1) t.1.hx) (b1 (A 2) t.1.hy)) (b1 (A 3) t.2.1.hx)) (b1 (A 4) t.2.1.hy)) (b1 (A 5) t.2.2.hx)) h.1) (by unfold L5; ring) rfl
lemma E5.lo (h : E5 t a A) : A 0-rad5 (A 0) (A 1) (A 2) (A 3) (A 4) (A 5) (A 6) ≤ a := by linarith [(abs_le.1 h.rad).1]
lemma E5.hi (h : E5 t a A) : a ≤ A 0+rad5 (A 0) (A 1) (A 2) (A 3) (A 4) (A 5) (A 6) := by linarith [(abs_le.1 h.rad).2]
lemma e_mul5 (h : E5 t a A) (k : E5 t b B) : E5 t (a*b) fun c => mul5 c (A 0) (A 1) (A 2) (A 3) (A 4) (A 5) (A 6) (B 0) (B 1) (B 2) (B 3) (B 4) (B 5) (B 6) :=
  ⟨bg (ba (ba (bk (A 0) k.1) (bk (B 0) h.1)) (bm h.rad k.rad)) (by ev [mul5,L5]; ring) (by ev [mul5,rad5])⟩
lemma e_sq5 (h : E5 t a A) : E5 t (a^2) fun c => sq5 c (rad5 (A 0) (A 1) (A 2) (A 3) (A 4) (A 5) (A 6)^2/2) (A 0) (A 1) (A 2) (A 3) (A 4) (A 5) (A 6) :=
  ⟨bg (ba (bk (2*A 0) h.1) (sqc h.rad)) (by ev [sq5,L5]; ring) (by simp [sq5])⟩
lemma e_tan5 (h : E5 t v A) (l : rad5 (A 0) (A 1) (A 2) (A 3) (A 4) (A 5) (A 6) < A 0) : E5 t (√v)⁻¹ fun c => tan5 c (1/√(A 0)) (-(1/√(A 0))/(2*A 0)) (1/√(A 0)*(0.1875*rad5 (A 0) (A 1) (A 2) (A 3) (A 4) (A 5) (A 6)^2/(A 0*(A 0-rad5 (A 0) (A 1) (A 2) (A 3) (A 4) (A 5) (A 6))))) (A 0) (A 1) (A 2) (A 3) (A 4) (A 5) (A 6) := by
  have m := h.rad; generalize rad5 (A 0) (A 1) (A 2) (A 3) (A 4) (A 5) (A 6) = r at *
  --> r : ℝ;  l : r < A 0;  m : |v - A 0| ≤ r
  --> ⊢ E5 t (√v)⁻¹ fun c => tan5 c (1 / √(A 0)) (-(1 / √(A 0)) / (2 * A 0)) (1 / √(A 0) * (0.1875 * r ^ 2 / (A 0 * (A 0 - r)))) (A 0) (A 1) (A 2) (A 3) (A 4) (A 5) (A 6)
  suffices H : |(√v)⁻¹-1/√(A 0)*(1-(v-A 0)/(2*A 0)+0.1875*r^2/(A 0*(A 0-r)))| ≤ 1/√(A 0)*(0.1875*r^2/(A 0*(A 0-r))) from
    ⟨bg (ba (bk (-(1/√(A 0))/(2*A 0)) h.1) H) (by ev [tan5,L5]; ring) (by ev [tan5])⟩
  generalize A 0 = x at *
  --> x : ℝ;  l : r < x;  m : |v - x| ≤ r
  --> ⊢ |(√v)⁻¹ - 1 / √x * (1 - (v - x) / (2 * x) + 0.1875 * r ^ 2 / (x * (x - r)))| ≤ 1 / √x * (0.1875 * r ^ 2 / (x * (x - r)))
  obtain ⟨m1,m2⟩ := abs_le.1 m
  --> m1 : -r ≤ v - x;  m2 : v - x ≤ r
  have x0 : 0 < x := by linarith
  have v0 : 0 < v := by linarith
  have xr : 0 < x-r := by linarith
  obtain ⟨u,u0,e1,e2⟩ : ∃ u : ℝ, 0 < u ∧ (√v)⁻¹ = 1/√x*u⁻¹ ∧ v = x*u^2 := ⟨√v/√x,by positivity,by field_simp,by rw [div_pow,sq_sqrt v0.le,sq_sqrt x0.le]; /-> ⊢ v = x * (v / x) -/ field_simp⟩
  rw [e1,← mul_sub]; refine bm (abs_of_pos (by positivity)).le ?_
  --> ⊢ |u⁻¹ - (1 - (v - x) / (2 * x) + 0.1875 * r ^ 2 / (x * (x - r)))| ≤ 0.1875 * r ^ 2 / (x * (x - r))
  have e : u⁻¹-(1-(v-x)/(2*x)) = (v-x)^2/x*((2+u)/(2*x*u*(1+u)^2)) := by rw [e2]; field_simp; /-> ⊢ (2 - u * (2 - (u ^ 2 - 1))) * (1 + u) ^ 2 = (u ^ 2 - 1) ^ 2 * (2 + u) -/ ring
  have a : (2+u)/(2*x*u*(1+u)^2) ≤ 0.375/(x-r) := by
    rw [div_le_div_iff₀ (by positivity) xr]
    --> ⊢ (2 + u) * (x - r) ≤ 0.375 * (2 * x * u * (1 + u) ^ 2)
    rcases le_total u 1 with k|k
    --> k : u ≤ 1
    · have k := sub_nonneg.2 k
      --> k : 0 ≤ 1 - u
      linarith [mul_le_mul_of_nonneg_left (show x-r ≤ x*u^2 by linarith) (show 0 ≤ 2+u by positivity),show 0 ≤ x*u*(1-u)*(3+u) by positivity]
    --> k : 1 ≤ u
    · have k := sub_nonneg.2 k
      --> k : 0 ≤ u - 1
      linarith [mul_le_mul_of_nonneg_left (show x-r ≤ x by linarith) (show 0 ≤ 2+u by positivity),show 0 ≤ x*(u-1)*(3*u^2+9*u+8) by positivity]
  have b := mul_le_mul (div_le_div_of_nonneg_right (sq_le_sq' m1 m2) x0.le) a (by positivity) (by positivity)
  --> b : (v - x) ^ 2 / x * ((2 + u) / (2 * x * u * (1 + u) ^ 2)) ≤ r ^ 2 / x * (0.375 / (x - r))
  have c : r^2/x*(0.375/(x-r)) = 2*(0.1875*r^2/(x*(x-r))) := by field_simp; /-> ⊢ r ^ 2 * 0.375 = r ^ 2 * 2 * 0.1875 -/ ring
  have d : 0 ≤ u⁻¹-(1-(v-x)/(2*x)) := by rw [e]; /-> ⊢ 0 ≤ (v - x) ^ 2 / x * ((2 + u) / (2 * x * u * (1 + u) ^ 2)) -/ positivity
  rw [abs_le]; /-> ⊢ -(0.1875 * r ^ 2 / (x * (x - r))) ≤ … ∧ u⁻¹ - (1 - (v - x) / (2 * x) + 0.1875 * r ^ 2 / (x * (x - r))) ≤ 0.1875 * r ^ 2 / (x * (x - r)) -/ constructor <;> linarith
end
lemma psd2 {a b c : ℝ} (h : 0 < a) (k : b^2 ≤ a*c) (x y : ℝ) : 0 ≤ a*x^2+2*b*x*y+c*y^2 :=
  nonneg_of_mul_nonneg_right (by linarith [sq_nonneg (a*x+b*y),mul_le_mul_of_nonneg_right k (sq_nonneg y)]) h
end
noncomputable section
open Numerics
lemma let_elim {α : Type} (v : α) (P : α → Prop) (h : ∀ x, x = v → P x) : P v := h v rfl
open Lean Meta Elab Tactic in
/-- Replace the outermost `let` of the goal by a variable and an equation, once for each name. -/
elab "peels" ns:(colGt ident)* : tactic => do
  for n in ns do
    liftMetaTactic fun g => do
      let t ← instantiateMVars (← g.getType)
      let some l := t.find? Expr.isLet | throwError "no let"
      let P ← withLocalDeclD `x l.letType! fun x => mkLambdaFVars #[x] (t.replace fun e => if e.isLet then some (e.letBody!.instantiate1 x) else none)
      let f := mkApp3 (mkConst ``let_elim) l.letType! l.letValue! P
      let m ← mkFreshExprSyntheticOpaqueMVar (← Core.betaReduce (← inferType f).bindingDomain!)
      g.assign (mkApp f m)
      return [(← m.mvarId!.introN 2 [n.getId, Name.mkSimple ("e" ++ toString n.getId)]).2]
lemma E3.oe {t v A B} (e : B = A) (h : E3 t v A) : E3 t v B := e ▸ h
lemma E5.oe {t v A B} (e : B = A) (h : E5 t v A) : E5 t v B := e ▸ h
lemma E0'.oe {v A B} (e : B = A) (h : E0' v A) : E0' v B := e ▸ h
class FT : Prop where
  f0 : Fact0
  f1 : Fact1
  f2 : Fact2
  f3 : Fact3
  f4 : Fact4
  f5 : Fact5
  f6 : Fact6
  f7 : Fact7
  f8 : Fact8
  f9 : Fact9
  f10 : Fact10
  f11 : Fact11
  f12 : Fact12
  f13 : Fact13
  f14 : Fact14
  f15 : Fact15
  f16 : Fact16
variable [FT]
def Bx (k : ℕ) : Set P2 := Set.Ioc (r0 k) (r1 k) ×ˢ Set.Ioc (z0 k) (z1 k)
def Cx (k : ℕ) (p : P2) := r0 k ≤ p.1 ∧ p.1 ≤ r1 k ∧ z0 k ≤ p.2 ∧ p.2 ≤ z1 k
def Ins (k s : ℕ) := r0 s ≤ r0 k ∧ r1 k ≤ r1 s ∧ z0 s ≤ z0 k ∧ z1 k ≤ z1 s
variable {k s : ℕ} {p : P2} {t : T2}
lemma mBx : p ∈ Bx k ↔ r0 k < p.1 ∧ p.1 ≤ r1 k ∧ z0 k < p.2 ∧ p.2 ≤ z1 k := and_assoc
lemma Bx_m (k) : MeasurableSet (Bx k) := measurableSet_Ioc.prod measurableSet_Ioc
lemma Bx_c (h : p ∈ Bx k) : Cx k p := ⟨h.1.1.le,h.1.2,h.2.1.le,h.2.2⟩
lemma Ins.b (h : Ins k s) : Bx k ⊆ Bx s := fun p => by simp only [mBx,Ins] at *; /-> h : r0 s ≤ r0 k ∧ r1 k ≤ r1 s ∧ z0 s ≤ z0 k ∧ z1 k ≤ z1 s  ⊢ r0 k < p.1 ∧ p.1 ≤ r1 k ∧ z0 k < p.2 ∧ p.2 ≤ z1 k → r0 s < p.1 ∧ p.1 ≤ r1 s ∧ z0 s < p.2 ∧ p.2 ≤ z1 s -/ grind
lemma Ins.c (h : Ins k s) : Cx k p → Cx s p := by simp only [Cx,Ins] at *; /-> h : r0 s ≤ r0 k ∧ r1 k ≤ r1 s ∧ z0 s ≤ z0 k ∧ z1 k ≤ z1 s  ⊢ r0 k ≤ p.1 ∧ p.1 ≤ r1 k ∧ z0 k ≤ p.2 ∧ p.2 ≤ z1 k → r0 s ≤ p.1 ∧ p.1 ≤ r1 s ∧ z0 s ≤ p.2 ∧ p.2 ≤ z1 s -/ grind
structure Spl (k : ℕ) : Prop where
  l : lc k < k
  u : uc k < k
  rl : rt (lc k) = rt k
  ru : rt (uc k) = rt k
  il : Ins (lc k) k
  iu : Ins (uc k) k
  un : Bx k = Bx (lc k) ∪ Bx (uc k)
  dj : Disjoint (Bx (lc k)) (Bx (uc k))
  c : ∀ p, Cx k p → Cx (lc k) p ∨ Cx (uc k) p
lemma spl (h : k < nN) (d : 2 ≤ kd k) : Spl k := by
  obtain ⟨l,u,a,b,e⟩ := (FT.f2 k h).resolve_left (by omega)
  --> l : lc k < k;  u : uc k < k;  a : rt (lc k) = rt k;  b : rt (uc k) = rt k
  --> e : r0 (lc k) = r0 k ∧ z0 (lc k) = z0 k ∧ r1 (uc k) = r1 k ∧ z1 (uc k) = z1 k ∧ (r1 (lc k) = r0 (uc k) ∧ z1 (lc k) = z1 k ∧ z0 (uc k) = z0 k ∨ z1 (lc k) = z0 (uc k) ∧ r1 (lc k) = r1 k ∧ r0 (uc k) = r0 k)
  have x := FT.f1 _ (l.trans h); have y := FT.f1 _ (u.trans h)
  --> x : 0 ≤ r0 (lc k) ∧ r0 (lc k) < r1 (lc k) ∧ z0 (lc k) < z1 (lc k)
  --> y : 0 ≤ r0 (uc k) ∧ r0 (uc k) < r1 (uc k) ∧ z0 (uc k) < z1 (uc k)
  refine ⟨l,u,a,b,?_,?_,Set.ext fun p => ?_,Set.disjoint_left.2 fun p => ?_,fun p => ?_⟩ <;> simp only [Ins,Cx,Set.mem_union,mBx] <;> grind (splits := 40)
lemma tree_ind (i : ℕ) {P : ℕ → Prop} (L : ∀ k < nN, rt k = i → kd k < 2 → P k) (N : ∀ k < nN, rt k = i → 2 ≤ kd k → Spl k → P (lc k) → P (uc k) → P k) (k) : k < nN → rt k = i → P k := by
  induction k using Nat.strong_induction_on with | _ k ih => ?_
  --> ih : ∀ m < k, m < nN → rt m = i → P m
  intro h r; rcases lt_or_ge (kd k) 2 with d|d
  --> h : k < nN;  r : rt k = i;  d : kd k < 2
  · exact L k h r d
  --> h : k < nN;  r : rt k = i;  d : 2 ≤ kd k
  have S := spl h d
  --> S : Spl k
  exact N k h r d S (ih _ S.l (S.l.trans h) (S.rl.trans r)) (ih _ S.u (S.u.trans h) (S.ru.trans r))
open Classical in
def sel (k : ℕ) (p : P2) : ℕ := if 2 ≤ kd k ∧ lc k < k ∧ uc k < k then if p ∈ Bx (lc k) then sel (lc k) p else sel (uc k) p else k
lemma sel_m (k) : Measurable (sel k) := by
  induction k using Nat.strong_induction_on with | _ k ih => ?_
  --> ih : ∀ m < k, Measurable (sel m)
  rw [funext (sel.eq_1 k) |> @id (sel k = _)]; split_ifs with h
  --> h : 2 ≤ kd k ∧ lc k < k ∧ uc k < k
  --> ⊢ Measurable fun x => if x ∈ Bx (lc k) then sel (lc k) x else sel (uc k) x
  exacts [.ite (Bx_m _) (ih _ h.2.1) (ih _ h.2.2),measurable_const]
lemma sel_up (n) : ∀ k < nN, nN ≤ k+n → p ∈ Bx k → p ∈ Bx (root (rt k)) ∧ sel (root (rt k)) p = sel k p := by
  induction n with
  --> ⊢ ∀ k < nN, nN ≤ k + 0 → p ∈ Bx k → p ∈ Bx (root (rt k)) ∧ sel (root (rt k)) p = sel k p
  | zero => intros; /-> a✝² : k✝ < nN;  a✝¹ : nN ≤ k✝ + 0;  a✝ : p ∈ Bx k✝  ⊢ p ∈ Bx (root (rt k✝)) ∧ sel (root (rt k✝)) p = sel k✝ p -/ omega
  | succ n ih =>
    --> ih : ∀ k < nN, nN ≤ k + n → p ∈ Bx k → p ∈ Bx (root (rt k)) ∧ sel (root (rt k)) p = sel k p
    --> ⊢ ∀ k < nN, nN ≤ k + (n + 1) → p ∈ Bx k → p ∈ Bx (root (rt k)) ∧ sel (root (rt k)) p = sel k p
    intro k h l m
    --> k : ℕ;  h : k < nN;  l : nN ≤ k + (n + 1);  m : p ∈ Bx k
    rcases FT.f3 k h with e|⟨a,b,c⟩
    --> e : k = root (rt k)
    · rw [← e]; /-> ⊢ p ∈ Bx k ∧ sel k p = sel k p -/ exact ⟨m,rfl⟩
    --> a : pa k < nN;  b : 2 ≤ kd (pa k);  c : lc (pa k) = k ∨ uc (pa k) = k
    generalize pa k = q at *
    --> q : ℕ;  a : q < nN;  b : 2 ≤ kd q;  c : lc q = k ∨ uc q = k
    have S := spl a b; have x := S.l; have y := S.u
    --> S : Spl q;  x : lc q < q;  y : uc q < q
    rcases c with rfl|rfl
    --> h : lc q < nN;  l : nN ≤ lc q + (n + 1);  m : p ∈ Bx (lc q)
    --> ⊢ p ∈ Bx (root (rt (lc q))) ∧ sel (root (rt (lc q))) p = sel (lc q) p
    · have := ih q a (by omega) (S.il.b m); rw [S.rl,this.2]; /-> this : p ∈ Bx (root (rt q)) ∧ sel (root (rt q)) p = sel q p  ⊢ p ∈ Bx (root (rt q)) ∧ sel q p = sel (lc q) p -/ exact ⟨this.1,by rw [sel,if_pos ⟨b,x,y⟩,if_pos m]⟩
    --> h : uc q < nN;  l : nN ≤ uc q + (n + 1);  m : p ∈ Bx (uc q)
    --> ⊢ p ∈ Bx (root (rt (uc q))) ∧ sel (root (rt (uc q))) p = sel (uc q) p
    · have := ih q a (by omega) (S.iu.b m); rw [S.ru,this.2]; /-> this : p ∈ Bx (root (rt q)) ∧ sel (root (rt q)) p = sel q p  ⊢ p ∈ Bx (root (rt q)) ∧ sel q p = sel (uc q) p -/ exact ⟨this.1,by rw [sel,if_pos ⟨b,x,y⟩,if_neg (Set.disjoint_right.1 S.dj m)]⟩
lemma sel_lf (h : k < nN) (d : kd k < 2) (m : p ∈ Bx k) : p ∈ Bx (root (rt k)) ∧ sel (root (rt k)) p = k :=
  (sel_up nN k h (by omega) m).imp_right fun e => by rw [e,sel,if_neg (by omega)]
lemma hpos (h : k < nN) : 0 < hr k ∧ 0 < hz k := by have := FT.f1 k h; unfold hr hz; /-> this : 0 ≤ r0 k ∧ r0 k < r1 k ∧ z0 k < z1 k  ⊢ 0 < (r1 k - r0 k) / 2 ∧ 0 < (z1 k - z0 k) / 2 -/ grind
structure At (k : ℕ) (p : P2) (t : T2) : Prop where
  n : k < nN
  x : Co p.1 (rc k) (hr k) t.x
  y : Co p.2 (zc k) (hz k) t.y
lemma Cx.at (c : Cx k p) (h : k < nN) : ∃ t, At k p t := by
  obtain ⟨a,b⟩ := hpos h; obtain ⟨_,_,_,_⟩ := c
  --> a : 0 < hr k;  b : 0 < hz k;  left✝² : r0 k ≤ p.1;  left✝¹ : p.1 ≤ r1 k;  left✝ : z0 k ≤ p.2
  --> right✝ : p.2 ≤ z1 k
  refine ⟨⟨(p.1-rc k)/hr k,(p.2-zc k)/hz k,?_,?_⟩,h,⟨by field_simp; ring⟩,⟨by field_simp; /-> ⊢ p.2 = zc k + (p.2 - zc k) -/ ring⟩⟩
  --> ⊢ |(p.1 - rc k) / hr k| ≤ 1
  · rw [abs_div,abs_of_pos a,div_le_one a,abs_le,hr,rc]; /-> ⊢ -((r1 k - r0 k) / 2) ≤ p.1 - (r0 k + r1 k) / 2 ∧ p.1 - (r0 k + r1 k) / 2 ≤ (r1 k - r0 k) / 2 -/ constructor <;> linarith
  --> ⊢ |(p.2 - zc k) / hz k| ≤ 1
  · rw [abs_div,abs_of_pos b,div_le_one b,abs_le,hz,zc]; /-> ⊢ -((z1 k - z0 k) / 2) ≤ p.2 - (z0 k + z1 k) / 2 ∧ p.2 - (z0 k + z1 k) / 2 ≤ (z1 k - z0 k) / 2 -/ constructor <;> linarith
lemma At.c (a : At k p t) : Cx k p := by
  obtain ⟨_,_,_⟩ := FT.f1 k a.n
  --> left✝¹ : 0 ≤ r0 k;  left✝ : r0 k < r1 k;  right✝ : z0 k < z1 k
  obtain ⟨_,_⟩ := abs_le.1 t.hx; obtain ⟨_,_⟩ := abs_le.1 t.hy
  --> left✝¹ : -1 ≤ t.x;  right✝¹ : t.x ≤ 1;  left✝ : -1 ≤ t.y;  right✝ : t.y ≤ 1
  simp only [Cx,a.x.1,a.y.1,rc,zc,hr,hz]; /-> ⊢ r0 k ≤ (r0 k + r1 k) / 2 + (r1 k - r0 k) / 2 * t.x ∧ (r0 k + r1 k) / 2 + (r1 k - r0 k) / 2 * t.x ≤ r1 k ∧ z0 k ≤ (z0 k + z1 k) / 2 + (z1 k - z0 k) / 2 * t.y ∧ (z0 k + z1 k) / 2 + (z1 k - z0 k) / 2 * t.y ≤ z1 k -/ refine ⟨?_,?_,?_,?_⟩ <;> nlinarith
lemma At.rel {u : T2} (a : At k p t) (b : At s p u) : u.x = (rc k-rc s)/hr s+hr k/hr s*t.x ∧ u.y = (zc k-zc s)/hz s+hz k/hz s*t.y := by
  obtain ⟨_,_⟩ := hpos b.n
  --> left✝ : 0 < hr s;  right✝ : 0 < hz s
  constructor <;> field_simp <;> linarith [a.x.1,a.y.1,b.x.1,b.y.1]
def ww (c a : ℝ) (p : P2) := (√(p.1^2+(p.2-c)^2+a^2))⁻¹
def Fl (f : ℕ) (p : P2) := ∑ j ∈ .range nA, atF f j (ww (ac j) (aa j) p) (p.1*ww (ac j) (aa j) p) ((p.2-ac j)*ww (ac j) (aa j) p)
def pp (k f : ℕ) (p : P2) := let x := (p.1-rc k)/hr k; let y := (p.2-zc k)/hz k; let A := fm k f; A 0+(A 1*x+A 2*y)+(A 3*(x*x)+A 4*(x*y)+A 5*(y*y))+(A 6*(x*x*x)+A 7*(x*x*y)+A 8*(x*y*y)+A 9*(y*y*y))
open Classical in
def FF (f : ℕ) (p : P2) := if f < 8 then Fl f p else if p ∈ Bx (root 0) then pp (sel (root 0) p) f p else fi f
lemma gap_ok {f : ℕ} {x y u v : ℝ} {A : ℕ → ℝ} {s : T2} (h : E3 t v A) (hx : s.x = x+u*t.x) (hy : s.y = y+u*t.y) (g : 0 < gap k f x y u (A 0) (A 1) (A 2) (A 3) (A 4) (A 5) (A 6) (A 7) (A 8) (A 9) (A 10)) : E3 s v (fm k f) := by
  have a : E3 s (pol s (fm k f)) fun c => if c = 10 then 0 else fm k f c := ⟨by simp [pol,H1,H2,H3]⟩
  have b := e_res3 a hx hy
  --> b : E3 t (pol s (fm k f)) fun c => res3 c x y u u (if 0 = 10 then 0 else fm k f 0) (if 1 = 10 then 0 else fm k f 1) (if 2 = 10 then 0 else fm k f 2) (if 3 = 10 then 0 else fm k f 3) (if 4 = 10 then 0 else fm k f 4) (if 5 = 10 then 0 else fm k f 5) (if 6 = 10 then 0 else fm k f 6) (if 7 = 10 then 0 else fm k f 7) (if 8 = 10 then 0 else fm k f 8) (if 9 = 10 then 0 else fm k f 9) (if 10 = 10 then 0 else fm k f 10)
  simp only [Nat.reduceEqDiff,↓reduceIte] at b
  --> b : E3 t (pol s (fm k f)) fun c => res3 c x y u u (fm k f 0) (fm k f 1) (fm k f 2) (fm k f 3) (fm k f 4) (fm k f 5) (fm k f 6) (fm k f 7) (fm k f 8) (fm k f 9) 0
  exact ⟨(e_sub3 h b).mag.trans (sub_pos.1 g).le⟩
lemma sub_ok {x y u r z h g : ℝ} {s : T2} (sx : s.x = x+u*t.x) (sy : s.y = y+u*t.y) (hx : Co p.1 r h t.x) (hy : Co p.2 z g t.y) (H : Numerics.sub k x y u r z h g = 0) (f) (hf : f < 8) : E3 s (Fl f p) (fm k f) := by
  unfold Numerics.sub at H
  revert H
  peels T0 T1 T2 T3 T4 T5 T6 T7 T8 T9 T10 T11 T12 T13 T14 T15 T16 T17 T18 T19 T20 T21 T22 T23 T24 T25 T26 T27 T28 T29 T30 T31 T32 T33 T34 T35 T36 T37 T38 T39 T40 T41 T42 T43 T44 T45 T46 S
  --> T0 : ℕ → ℕ → ℝ;  eT0 : T0 = fun j c => dsq3 c r (z - ac j) h g (aa j ^ 2);  T1 : ℕ → ℝ
  --> eT1 : T1 = fun j => 1 / T0 j 0;  T2 : ℕ → ℝ;  eT2 : T2 = fun j => 1 / √(T0 j 0);  T3 : ℕ → ℕ → ℝ
  --> eT3 : T3 = fun j c => aff3 c (T1 j) (-1) (T0 j 0) (T0 j 1) (T0 j 2) (T0 j 3) (T0 j 4) (T0 j 5) (T0 j 6) (T0 j 7) (T0 j 8) (T0 j 9) (T0 j 10)
  --> T4 : ℕ → ℕ → ℝ
  --> eT4 : T4 = fun j c => mul3 c (T3 j 0) (T3 j 1) (T3 j 2) (T3 j 3) (T3 j 4) (T3 j 5) (T3 j 6) (T3 j 7) (T3 j 8) (T3 j 9) (T3 j 10) (T3 j 0) (T3 j 1) (T3 j 2) (T3 j 3) (T3 j 4) (T3 j 5) (T3 j 6) (T3 j 7) (T3 j 8) (T3 j 9) (T3 j 10)
  --> T5 : ℕ → ℕ → ℝ
  --> eT5 : T5 = fun j c => aff3 c (-0.3125) 0.375 (T3 j 0) (T3 j 1) (T3 j 2) (T3 j 3) (T3 j 4) (T3 j 5) (T3 j 6) (T3 j 7) (T3 j 8) (T3 j 9) (T3 j 10)
  --> T6 : ℕ → ℕ → ℝ
  --> eT6 : T6 = fun j c => mul3 c (T4 j 0) (T4 j 1) (T4 j 2) (T4 j 3) (T4 j 4) (T4 j 5) (T4 j 6) (T4 j 7) (T4 j 8) (T4 j 9) (T4 j 10) (T5 j 0) (T5 j 1) (T5 j 2) (T5 j 3) (T5 j 4) (T5 j 5) (T5 j 6) (T5 j 7) (T5 j 8) (T5 j 9) (T5 j 10)
  --> T7 : ℕ → ℕ → ℝ
  --> eT7 : T7 = fun j c => lin3 c 1 (-0.5) (T6 j 0) (T6 j 1) (T6 j 2) (T6 j 3) (T6 j 4) (T6 j 5) (T6 j 6) (T6 j 7) (T6 j 8) (T6 j 9) (T6 j 10) (T3 j 0) (T3 j 1) (T3 j 2) (T3 j 3) (T3 j 4) (T3 j 5) (T3 j 6) (T3 j 7) (T3 j 8) (T3 j 9) (T3 j 10)
  --> T8 : ℕ → ℕ → ℝ
  --> eT8 : T8 = fun j c => aff3 c (T2 j) (T2 j) (T7 j 0) (T7 j 1) (T7 j 2) (T7 j 3) (T7 j 4) (T7 j 5) (T7 j 6) (T7 j 7) (T7 j 8) (T7 j 9) (T7 j 10)
  --> T9 : ℕ → ℝ
  --> eT9 : T9 = fun j => rerr (T0 j 0) (mag3 (T3 j 0) (T3 j 1) (T3 j 2) (T3 j 3) (T3 j 4) (T3 j 5) (T3 j 6) (T3 j 7) (T3 j 8) (T3 j 9) (T3 j 10)) (aa j ^ 2)
  --> T10 : ℕ → ℕ → ℝ
  --> eT10 : T10 = fun j c => wid3 c (T9 j) (T8 j 0) (T8 j 1) (T8 j 2) (T8 j 3) (T8 j 4) (T8 j 5) (T8 j 6) (T8 j 7) (T8 j 8) (T8 j 9) (T8 j 10)
  --> T11 : ℕ → ℕ → ℝ;  eT11 : T11 = fun j c => var3 c r h 0;  T12 : ℕ → ℕ → ℝ
  --> eT12 : T12 = fun j c => mul3 c (T11 j 0) (T11 j 1) (T11 j 2) (T11 j 3) (T11 j 4) (T11 j 5) (T11 j 6) (T11 j 7) (T11 j 8) (T11 j 9) (T11 j 10) (T10 j 0) (T10 j 1) (T10 j 2) (T10 j 3) (T10 j 4) (T10 j 5) (T10 j 6) (T10 j 7) (T10 j 8) (T10 j 9) (T10 j 10)
  --> T13 : ℕ → ℕ → ℝ;  eT13 : T13 = fun j c => var3 c (z - ac j) 0 g;  T14 : ℕ → ℕ → ℝ
  --> eT14 : T14 = fun j c => mul3 c (T13 j 0) (T13 j 1) (T13 j 2) (T13 j 3) (T13 j 4) (T13 j 5) (T13 j 6) (T13 j 7) (T13 j 8) (T13 j 9) (T13 j 10) (T10 j 0) (T10 j 1) (T10 j 2) (T10 j 3) (T10 j 4) (T10 j 5) (T10 j 6) (T10 j 7) (T10 j 8) (T10 j 9) (T10 j 10)
  --> T15 : ℕ → ℕ → ℝ
  --> eT15 : T15 = fun j c => lin3 c (co j 2) (co j 3) (T14 j 0) (T14 j 1) (T14 j 2) (T14 j 3) (T14 j 4) (T14 j 5) (T14 j 6) (T14 j 7) (T14 j 8) (T14 j 9) (T14 j 10) (T10 j 0) (T10 j 1) (T10 j 2) (T10 j 3) (T10 j 4) (T10 j 5) (T10 j 6) (T10 j 7) (T10 j 8) (T10 j 9) (T10 j 10)
  --> T16 : ℕ → ℕ → ℝ
  --> eT16 : T16 = fun j c => mul3 c (T10 j 0) (T10 j 1) (T10 j 2) (T10 j 3) (T10 j 4) (T10 j 5) (T10 j 6) (T10 j 7) (T10 j 8) (T10 j 9) (T10 j 10) (T12 j 0) (T12 j 1) (T12 j 2) (T12 j 3) (T12 j 4) (T12 j 5) (T12 j 6) (T12 j 7) (T12 j 8) (T12 j 9) (T12 j 10)
  --> T17 : ℕ → ℕ → ℝ
  --> eT17 : T17 = fun j c => mul3 c (T10 j 0) (T10 j 1) (T10 j 2) (T10 j 3) (T10 j 4) (T10 j 5) (T10 j 6) (T10 j 7) (T10 j 8) (T10 j 9) (T10 j 10) (T14 j 0) (T14 j 1) (T14 j 2) (T14 j 3) (T14 j 4) (T14 j 5) (T14 j 6) (T14 j 7) (T14 j 8) (T14 j 9) (T14 j 10)
  --> T18 : ℕ → ℕ → ℝ
  --> eT18 : T18 = fun j c => mul3 c (T10 j 0) (T10 j 1) (T10 j 2) (T10 j 3) (T10 j 4) (T10 j 5) (T10 j 6) (T10 j 7) (T10 j 8) (T10 j 9) (T10 j 10) (T10 j 0) (T10 j 1) (T10 j 2) (T10 j 3) (T10 j 4) (T10 j 5) (T10 j 6) (T10 j 7) (T10 j 8) (T10 j 9) (T10 j 10)
  --> T19 : ℕ → ℕ → ℝ
  --> eT19 : T19 = fun j c => mul3 c (T14 j 0) (T14 j 1) (T14 j 2) (T14 j 3) (T14 j 4) (T14 j 5) (T14 j 6) (T14 j 7) (T14 j 8) (T14 j 9) (T14 j 10) (T14 j 0) (T14 j 1) (T14 j 2) (T14 j 3) (T14 j 4) (T14 j 5) (T14 j 6) (T14 j 7) (T14 j 8) (T14 j 9) (T14 j 10)
  --> T20 : ℕ → ℝ;  eT20 : T20 = fun j => cl j 0 - cl j 2;  T21 : ℕ → ℝ;  eT21 : T21 = fun j => aa j ^ 2
  --> T22 : ℕ → ℝ;  eT22 : T22 = fun j => -15 * T21 j;  T23 : ℕ → ℝ;  eT23 : T23 = fun j => cl j 0 * T21 j
  --> T24 : ℕ → ℕ → ℝ
  --> eT24 : T24 = fun j c => lin3 c (T23 j) (T20 j) (T18 j 0) (T18 j 1) (T18 j 2) (T18 j 3) (T18 j 4) (T18 j 5) (T18 j 6) (T18 j 7) (T18 j 8) (T18 j 9) (T18 j 10) (T19 j 0) (T19 j 1) (T19 j 2) (T19 j 3) (T19 j 4) (T19 j 5) (T19 j 6) (T19 j 7) (T19 j 8) (T19 j 9) (T19 j 10)
  --> T25 : ℕ → ℕ → ℝ
  --> eT25 : T25 = fun j c => lin3 c 1 (-cl j 3) (T24 j 0) (T24 j 1) (T24 j 2) (T24 j 3) (T24 j 4) (T24 j 5) (T24 j 6) (T24 j 7) (T24 j 8) (T24 j 9) (T24 j 10) (T17 j 0) (T17 j 1) (T17 j 2) (T17 j 3) (T17 j 4) (T17 j 5) (T17 j 6) (T17 j 7) (T17 j 8) (T17 j 9) (T17 j 10)
  --> T26 : ℕ → ℝ;  eT26 : T26 = fun j => T21 j * 3 * (T20 j - cl j 1);  T27 : ℕ → ℕ → ℝ
  --> eT27 : T27 = fun j c => aff3 c (T22 j) (T26 j) (T25 j 0) (T25 j 1) (T25 j 2) (T25 j 3) (T25 j 4) (T25 j 5) (T25 j 6) (T25 j 7) (T25 j 8) (T25 j 9) (T25 j 10)
  --> T28 : ℕ → ℕ → ℝ
  --> eT28 : T28 = fun j c => aff3 c (co j 1) 0 (T10 j 0) (T10 j 1) (T10 j 2) (T10 j 3) (T10 j 4) (T10 j 5) (T10 j 6) (T10 j 7) (T10 j 8) (T10 j 9) (T10 j 10)
  --> T29 : ℕ → ℕ → ℝ
  --> eT29 : T29 = fun j c => aff3 c (co j 0) 0 (T12 j 0) (T12 j 1) (T12 j 2) (T12 j 3) (T12 j 4) (T12 j 5) (T12 j 6) (T12 j 7) (T12 j 8) (T12 j 9) (T12 j 10)
  --> T30 : ℕ → ℕ → ℝ
  --> eT30 : T30 = fun j c => aff3 c (co j 0) 0 (T10 j 0) (T10 j 1) (T10 j 2) (T10 j 3) (T10 j 4) (T10 j 5) (T10 j 6) (T10 j 7) (T10 j 8) (T10 j 9) (T10 j 10)
  --> T31 : ℕ → ℕ → ℝ
  --> eT31 : T31 = fun j c => mul3 c (T16 j 0) (T16 j 1) (T16 j 2) (T16 j 3) (T16 j 4) (T16 j 5) (T16 j 6) (T16 j 7) (T16 j 8) (T16 j 9) (T16 j 10) (T12 j 0) (T12 j 1) (T12 j 2) (T12 j 3) (T12 j 4) (T12 j 5) (T12 j 6) (T12 j 7) (T12 j 8) (T12 j 9) (T12 j 10)
  --> T32 : ℕ → ℕ → ℝ
  --> eT32 : T32 = fun j c => sub3 c (T10 j 0) (T10 j 1) (T10 j 2) (T10 j 3) (T10 j 4) (T10 j 5) (T10 j 6) (T10 j 7) (T10 j 8) (T10 j 9) (T10 j 10) (T31 j 0) (T31 j 1) (T31 j 2) (T31 j 3) (T31 j 4) (T31 j 5) (T31 j 6) (T31 j 7) (T31 j 8) (T31 j 9) (T31 j 10)
  --> T33 : ℕ → ℕ → ℝ
  --> eT33 : T33 = fun j c => aff3 c (co j 0) 0 (T32 j 0) (T32 j 1) (T32 j 2) (T32 j 3) (T32 j 4) (T32 j 5) (T32 j 6) (T32 j 7) (T32 j 8) (T32 j 9) (T32 j 10)
  --> T34 : ℕ → ℝ;  eT34 : T34 = fun j => -(co j 0 + co j 2) / 2;  T35 : ℕ → ℝ
  --> eT35 : T35 = fun j => -co j 3 / 2;  T36 : ℕ → ℕ → ℝ
  --> eT36 : T36 = fun j c => lin3 c (T34 j) (T35 j) (T14 j 0) (T14 j 1) (T14 j 2) (T14 j 3) (T14 j 4) (T14 j 5) (T14 j 6) (T14 j 7) (T14 j 8) (T14 j 9) (T14 j 10) (T10 j 0) (T10 j 1) (T10 j 2) (T10 j 3) (T10 j 4) (T10 j 5) (T10 j 6) (T10 j 7) (T10 j 8) (T10 j 9) (T10 j 10)
  --> T37 : ℕ → ℕ → ℝ
  --> eT37 : T37 = fun j c => mul3 c (T16 j 0) (T16 j 1) (T16 j 2) (T16 j 3) (T16 j 4) (T16 j 5) (T16 j 6) (T16 j 7) (T16 j 8) (T16 j 9) (T16 j 10) (T36 j 0) (T36 j 1) (T36 j 2) (T36 j 3) (T36 j 4) (T36 j 5) (T36 j 6) (T36 j 7) (T36 j 8) (T36 j 9) (T36 j 10)
  --> T38 : ℕ → ℕ → ℝ
  --> eT38 : T38 = fun j c => mul3 c (T15 j 0) (T15 j 1) (T15 j 2) (T15 j 3) (T15 j 4) (T15 j 5) (T15 j 6) (T15 j 7) (T15 j 8) (T15 j 9) (T15 j 10) (T17 j 0) (T17 j 1) (T17 j 2) (T17 j 3) (T17 j 4) (T17 j 5) (T17 j 6) (T17 j 7) (T17 j 8) (T17 j 9) (T17 j 10)
  --> T39 : ℕ → ℕ → ℝ
  --> eT39 : T39 = fun j c => lin3 c (co j 2) (-1) (T10 j 0) (T10 j 1) (T10 j 2) (T10 j 3) (T10 j 4) (T10 j 5) (T10 j 6) (T10 j 7) (T10 j 8) (T10 j 9) (T10 j 10) (T38 j 0) (T38 j 1) (T38 j 2) (T38 j 3) (T38 j 4) (T38 j 5) (T38 j 6) (T38 j 7) (T38 j 8) (T38 j 9) (T38 j 10)
  --> T40 : ℕ → ℕ → ℝ
  --> eT40 : T40 = fun j c => mul3 c (T18 j 0) (T18 j 1) (T18 j 2) (T18 j 3) (T18 j 4) (T18 j 5) (T18 j 6) (T18 j 7) (T18 j 8) (T18 j 9) (T18 j 10) (T10 j 0) (T10 j 1) (T10 j 2) (T10 j 3) (T10 j 4) (T10 j 5) (T10 j 6) (T10 j 7) (T10 j 8) (T10 j 9) (T10 j 10)
  --> T41 : ℕ → ℝ;  eT41 : T41 = fun j => -6 * T20 j;  T42 : ℕ → ℝ;  eT42 : T42 = fun j => 2 * T20 j
  --> T43 : ℕ → ℕ → ℝ
  --> eT43 : T43 = fun j c => aff3 c (T41 j) (T42 j) (T19 j 0) (T19 j 1) (T19 j 2) (T19 j 3) (T19 j 4) (T19 j 5) (T19 j 6) (T19 j 7) (T19 j 8) (T19 j 9) (T19 j 10)
  --> T44 : ℕ → ℕ → ℝ
  --> eT44 : T44 = fun j c => mul3 c (T18 j 0) (T18 j 1) (T18 j 2) (T18 j 3) (T18 j 4) (T18 j 5) (T18 j 6) (T18 j 7) (T18 j 8) (T18 j 9) (T18 j 10) (T27 j 0) (T27 j 1) (T27 j 2) (T27 j 3) (T27 j 4) (T27 j 5) (T27 j 6) (T27 j 7) (T27 j 8) (T27 j 9) (T27 j 10)
  --> T45 : ℕ → ℕ → ℝ
  --> eT45 : T45 = fun j c => add3 c (T43 j 0) (T43 j 1) (T43 j 2) (T43 j 3) (T43 j 4) (T43 j 5) (T43 j 6) (T43 j 7) (T43 j 8) (T43 j 9) (T43 j 10) (T44 j 0) (T44 j 1) (T44 j 2) (T44 j 3) (T44 j 4) (T44 j 5) (T44 j 6) (T44 j 7) (T44 j 8) (T44 j 9) (T44 j 10)
  --> T46 : ℕ → ℕ → ℝ
  --> eT46 : T46 = fun j c => mul3 c (T40 j 0) (T40 j 1) (T40 j 2) (T40 j 3) (T40 j 4) (T40 j 5) (T40 j 6) (T40 j 7) (T40 j 8) (T40 j 9) (T40 j 10) (T45 j 0) (T45 j 1) (T45 j 2) (T45 j 3) (T45 j 4) (T45 j 5) (T45 j 6) (T45 j 7) (T45 j 8) (T45 j 9) (T45 j 10)
  --> S : ℕ → ℕ → ℝ
  --> eS : S = fun f c => ∑ j ∈ Finset.range nA, if f = 0 then T28 j c else if f = 1 then T29 j c else if f = 2 then T15 j c else if f = 3 then T30 j c else if f = 4 then T33 j c else if f = 5 then T37 j c else if f = 6 then T39 j c else T46 j c
  --> ⊢ ↑(∑ f ∈ Finset.range 8, if 0 < gap k f x y u (S f 0) (S f 1) (S f 2) (S f 3) (S f 4) (S f 5) (S f 6) (S f 7) (S f 8) (S f 9) (S f 10) then 0 else 1) = 0 → E3 s (Fl f p) (fm k f)
  intro H
  --> H : ↑(∑ f ∈ Finset.range 8, if 0 < gap k f x y u (S f 0) (S f 1) (S f 2) (S f 3) (S f 4) (S f 5) (S f 6) (S f 7) (S f 8) (S f 9) (S f 10) then 0 else 1) = 0
  have H := Finset.sum_eq_zero_iff.1 (Nat.cast_eq_zero.1 H) f (Finset.mem_range.2 hf)
  --> H : (if … then 0 else 1) = 0
  refine gap_ok (A := S f) (E3.oe (congrFun eS f) (e_sum3 fun j hj => ?_)) sx sy (by by_contra c; rw [if_neg c] at H; /-> H : 1 = 0;  c : ¬0 < gap k f x y u (S f 0) (S f 1) (S f 2) (S f 3) (S f 4) (S f 5) (S f 6) (S f 7) (S f 8) (S f 9) (S f 10)  ⊢ False -/ omega)
  --> j : ℕ;  hj : j < nA
  --> ⊢ E3 t (atF f j (ww (ac j) (aa j) p) (p.1 * ww (ac j) (aa j) p) ((p.2 - ac j) * ww (ac j) (aa j) p)) fun c => if f = 0 then T28 j c else if f = 1 then T29 j c else if f = 2 then T15 j c else if f = 3 then T30 j c else if f = 4 then T33 j c else if f = 5 then T37 j c else if f = 6 then T39 j c else T46 j c
  have ha := (FT.f6.2.2.2.1 j hj).1
  --> ha : 0 < aa j
  subst eT1
  --> eT3 : T3 = fun j c => aff3 c ((fun j => 1 / T0 j 0) j) (-1) (T0 j 0) (T0 j 1) (T0 j 2) (T0 j 3) (T0 j 4) (T0 j 5) (T0 j 6) (T0 j 7) (T0 j 8) (T0 j 9) (T0 j 10)
  subst eT2
  --> eT8 : T8 = fun j c => aff3 c ((fun j => 1 / √(T0 j 0)) j) ((fun j => 1 / √(T0 j 0)) j) (T7 j 0) (T7 j 1) (T7 j 2) (T7 j 3) (T7 j 4) (T7 j 5) (T7 j 6) (T7 j 7) (T7 j 8) (T7 j 9) (T7 j 10)
  subst eT9
  --> eT10 : T10 = fun j c => wid3 c ((fun j => rerr (T0 j 0) (mag3 (T3 j 0) (T3 j 1) (T3 j 2) (T3 j 3) (T3 j 4) (T3 j 5) (T3 j 6) (T3 j 7) (T3 j 8) (T3 j 9) (T3 j 10)) (aa j ^ 2)) j) (T8 j 0) (T8 j 1) (T8 j 2) (T8 j 3) (T8 j 4) (T8 j 5) (T8 j 6) (T8 j 7) (T8 j 8) (T8 j 9) (T8 j 10)
  subst eT20
  --> eT24 : T24 = fun j c => lin3 c (T23 j) ((fun j => cl j 0 - cl j 2) j) (T18 j 0) (T18 j 1) (T18 j 2) (T18 j 3) (T18 j 4) (T18 j 5) (T18 j 6) (T18 j 7) (T18 j 8) (T18 j 9) (T18 j 10) (T19 j 0) (T19 j 1) (T19 j 2) (T19 j 3) (T19 j 4) (T19 j 5) (T19 j 6) (T19 j 7) (T19 j 8) (T19 j 9) (T19 j 10)
  --> eT26 : T26 = fun j => T21 j * 3 * ((fun j => cl j 0 - cl j 2) j - cl j 1)
  --> eT41 : T41 = fun j => -6 * (fun j => cl j 0 - cl j 2) j
  --> eT42 : T42 = fun j => 2 * (fun j => cl j 0 - cl j 2) j
  subst eT21
  --> eT22 : T22 = fun j => -15 * (fun j => aa j ^ 2) j
  --> eT23 : T23 = fun j => cl j 0 * (fun j => aa j ^ 2) j
  --> eT26 : T26 = fun j => (fun j => aa j ^ 2) j * 3 * ((fun j => cl j 0 - cl j 2) j - cl j 1)
  subst eT22
  --> eT27 : T27 = fun j c => aff3 c ((fun j => -15 * (fun j => aa j ^ 2) j) j) (T26 j) (T25 j 0) (T25 j 1) (T25 j 2) (T25 j 3) (T25 j 4) (T25 j 5) (T25 j 6) (T25 j 7) (T25 j 8) (T25 j 9) (T25 j 10)
  subst eT23
  --> eT24 : T24 = fun j c => lin3 c ((fun j => cl j 0 * (fun j => aa j ^ 2) j) j) ((fun j => cl j 0 - cl j 2) j) (T18 j 0) (T18 j 1) (T18 j 2) (T18 j 3) (T18 j 4) (T18 j 5) (T18 j 6) (T18 j 7) (T18 j 8) (T18 j 9) (T18 j 10) (T19 j 0) (T19 j 1) (T19 j 2) (T19 j 3) (T19 j 4) (T19 j 5) (T19 j 6) (T19 j 7) (T19 j 8) (T19 j 9) (T19 j 10)
  subst eT26
  --> eT27 : T27 = fun j c => aff3 c … ((fun j => (fun j => aa j ^ 2) j * 3 * ((fun j => cl j 0 - cl j 2) j - cl j 1)) j) (T25 j 0) (T25 j 1) (T25 j 2) (T25 j 3) (T25 j 4) (T25 j 5) (T25 j 6) (T25 j 7) (T25 j 8) (T25 j 9) (T25 j 10)
  subst eT34
  --> eT36 : T36 = fun j c => lin3 c ((fun j => -(co j 0 + co j 2) / 2) j) (T35 j) (T14 j 0) (T14 j 1) (T14 j 2) (T14 j 3) (T14 j 4) (T14 j 5) (T14 j 6) (T14 j 7) (T14 j 8) (T14 j 9) (T14 j 10) (T10 j 0) (T10 j 1) (T10 j 2) (T10 j 3) (T10 j 4) (T10 j 5) (T10 j 6) (T10 j 7) (T10 j 8) (T10 j 9) (T10 j 10)
  subst eT35
  --> eT36 : T36 = fun j c => lin3 c … ((fun j => -co j 3 / 2) j) (T14 j 0) (T14 j 1) (T14 j 2) (T14 j 3) (T14 j 4) (T14 j 5) (T14 j 6) (T14 j 7) (T14 j 8) (T14 j 9) (T14 j 10) (T10 j 0) (T10 j 1) (T10 j 2) (T10 j 3) (T10 j 4) (T10 j 5) (T10 j 6) (T10 j 7) (T10 j 8) (T10 j 9) (T10 j 10)
  subst eT41
  --> eT43 : T43 = fun j c => aff3 c ((fun j => -6 * (fun j => cl j 0 - cl j 2) j) j) (T42 j) (T19 j 0) (T19 j 1) (T19 j 2) (T19 j 3) (T19 j 4) (T19 j 5) (T19 j 6) (T19 j 7) (T19 j 8) (T19 j 9) (T19 j 10)
  subst eT42
  --> eT43 : T43 = fun j c => aff3 c … ((fun j => 2 * (fun j => cl j 0 - cl j 2) j) j) (T19 j 0) (T19 j 1) (T19 j 2) (T19 j 3) (T19 j 4) (T19 j 5) (T19 j 6) (T19 j 7) (T19 j 8) (T19 j 9) (T19 j 10)
  have hT0 : E3 t (_) (T0 j) := E3.oe (congrFun eT0 j) (e_dsq3 hx (hy.sub _) _)
  --> hT0 : E3 t (p.1 ^ 2 + (p.2 - ac j) ^ 2 + aa j ^ 2) (T0 j)
  have hT3 : E3 t (_) (T3 j) := E3.oe (congrFun eT3 j) (e_aff3 hT0)
  --> hT3 : E3 t ((fun j => 1 / T0 j 0) j * (p.1 ^ 2 + (p.2 - ac j) ^ 2 + aa j ^ 2) + -1) (T3 j)
  have hT4 : E3 t (_) (T4 j) := E3.oe (congrFun eT4 j) (e_mul3 hT3 hT3)
  --> hT4 : E3 t (((fun j => 1 / T0 j 0) j * (p.1 ^ 2 + (p.2 - ac j) ^ 2 + aa j ^ 2) + -1) * ((fun j => 1 / T0 j 0) j * (p.1 ^ 2 + (p.2 - ac j) ^ 2 + aa j ^ 2) + -1)) (T4 j)
  have hT5 : E3 t (_) (T5 j) := E3.oe (congrFun eT5 j) (e_aff3 hT3)
  --> hT5 : E3 t (-0.3125 * ((fun j => 1 / T0 j 0) j * (p.1 ^ 2 + (p.2 - ac j) ^ 2 + aa j ^ 2) + -1) + 0.375) (T5 j)
  have hT6 : E3 t (_) (T6 j) := E3.oe (congrFun eT6 j) (e_mul3 hT4 hT5)
  --> hT6 : E3 t (((fun j => 1 / T0 j 0) j * (p.1 ^ 2 + (p.2 - ac j) ^ 2 + aa j ^ 2) + -1) * ((fun j => 1 / T0 j 0) j * (p.1 ^ 2 + (p.2 - ac j) ^ 2 + aa j ^ 2) + -1) * (-0.3125 * ((fun j => 1 / T0 j 0) j * (p.1 ^ 2 + (p.2 - ac j) ^ 2 + aa j ^ 2) + -1) + 0.375)) (T6 j)
  have hT7 : E3 t (_) (T7 j) := E3.oe (congrFun eT7 j) (e_lin3 hT6 hT3)
  --> hT7 : E3 t (1 * (((fun j => 1 / T0 j 0) j * (p.1 ^ 2 + (p.2 - ac j) ^ 2 + aa j ^ 2) + -1) * ((fun j => 1 / T0 j 0) j * (p.1 ^ 2 + (p.2 - ac j) ^ 2 + aa j ^ 2) + -1) * (-0.3125 * ((fun j => 1 / T0 j 0) j * (p.1 ^ 2 + (p.2 - ac j) ^ 2 + aa j ^ 2) + -1) + 0.375)) + -0.5 * ((fun j => 1 / T0 j 0) j * (p.1 ^ 2 + (p.2 - ac j) ^ 2 + aa j ^ 2) + -1)) (T7 j)
  have hT8 : E3 t (_) (T8 j) := E3.oe (congrFun eT8 j) (e_aff3 hT7)
  --> hT8 : E3 t ((fun j => 1 / √(T0 j 0)) j * (1 * (((fun j => 1 / T0 j 0) j * (p.1 ^ 2 + (p.2 - ac j) ^ 2 + aa j ^ 2) + -1) * ((fun j => 1 / T0 j 0) j * (p.1 ^ 2 + (p.2 - ac j) ^ 2 + aa j ^ 2) + -1) * (-0.3125 * ((fun j => 1 / T0 j 0) j * (p.1 ^ 2 + (p.2 - ac j) ^ 2 + aa j ^ 2) + -1) + 0.375)) + -0.5 * ((fun j => 1 / T0 j 0) j * (p.1 ^ 2 + (p.2 - ac j) ^ 2 + aa j ^ 2) + -1)) + (fun j => 1 / √(T0 j 0)) j) (T8 j)
  have hT10 : E3 t (ww (ac j) (aa j) p) (T10 j) := E3.oe (congrFun eT10 j) (e_rsq3 hT3 hT8 (pow_pos ha 2) (le_add_of_nonneg_left (by positivity)))
  have hT11 : E3 t (_) (T11 j) := E3.oe (congrFun eT11 j) (e_vx hx)
  --> hT11 : E3 t p.1 (T11 j)
  have hT12 : E3 t (_) (T12 j) := E3.oe (congrFun eT12 j) (e_mul3 hT11 hT10)
  --> hT12 : E3 t (p.1 * ww (ac j) (aa j) p) (T12 j)
  have hT13 : E3 t (_) (T13 j) := E3.oe (congrFun eT13 j) (e_vy (hy.sub _))
  --> hT13 : E3 t (p.2 - ac j) (T13 j)
  have hT14 : E3 t (_) (T14 j) := E3.oe (congrFun eT14 j) (e_mul3 hT13 hT10)
  --> hT14 : E3 t ((p.2 - ac j) * ww (ac j) (aa j) p) (T14 j)
  have hT15 : E3 t (_) (T15 j) := E3.oe (congrFun eT15 j) (e_lin3 hT14 hT10)
  --> hT15 : E3 t (co j 2 * ((p.2 - ac j) * ww (ac j) (aa j) p) + co j 3 * ww (ac j) (aa j) p) (T15 j)
  have hT16 : E3 t (_) (T16 j) := E3.oe (congrFun eT16 j) (e_mul3 hT10 hT12)
  --> hT16 : E3 t (ww (ac j) (aa j) p * (p.1 * ww (ac j) (aa j) p)) (T16 j)
  have hT17 : E3 t (_) (T17 j) := E3.oe (congrFun eT17 j) (e_mul3 hT10 hT14)
  --> hT17 : E3 t (ww (ac j) (aa j) p * ((p.2 - ac j) * ww (ac j) (aa j) p)) (T17 j)
  have hT18 : E3 t (_) (T18 j) := E3.oe (congrFun eT18 j) (e_mul3 hT10 hT10)
  --> hT18 : E3 t (ww (ac j) (aa j) p * ww (ac j) (aa j) p) (T18 j)
  have hT19 : E3 t (_) (T19 j) := E3.oe (congrFun eT19 j) (e_mul3 hT14 hT14)
  --> hT19 : E3 t ((p.2 - ac j) * ww (ac j) (aa j) p * ((p.2 - ac j) * ww (ac j) (aa j) p)) (T19 j)
  have hT24 : E3 t (_) (T24 j) := E3.oe (congrFun eT24 j) (e_lin3 hT18 hT19)
  --> hT24 : E3 t ((fun j => cl j 0 * (fun j => aa j ^ 2) j) j * (ww (ac j) (aa j) p * ww (ac j) (aa j) p) + (fun j => cl j 0 - cl j 2) j * ((p.2 - ac j) * ww (ac j) (aa j) p * ((p.2 - ac j) * ww (ac j) (aa j) p))) (T24 j)
  have hT25 : E3 t (_) (T25 j) := E3.oe (congrFun eT25 j) (e_lin3 hT24 hT17)
  --> hT25 : E3 t (1 * ((fun j => cl j 0 * (fun j => aa j ^ 2) j) j * (ww (ac j) (aa j) p * ww (ac j) (aa j) p) + (fun j => cl j 0 - cl j 2) j * ((p.2 - ac j) * ww (ac j) (aa j) p * ((p.2 - ac j) * ww (ac j) (aa j) p))) + -cl j 3 * (ww (ac j) (aa j) p * ((p.2 - ac j) * ww (ac j) (aa j) p))) (T25 j)
  have hT27 : E3 t (_) (T27 j) := E3.oe (congrFun eT27 j) (e_aff3 hT25)
  --> hT27 : E3 t ((fun j => -15 * (fun j => aa j ^ 2) j) j * (1 * ((fun j => cl j 0 * (fun j => aa j ^ 2) j) j * (ww (ac j) (aa j) p * ww (ac j) (aa j) p) + (fun j => cl j 0 - cl j 2) j * ((p.2 - ac j) * ww (ac j) (aa j) p * ((p.2 - ac j) * ww (ac j) (aa j) p))) + -cl j 3 * (ww (ac j) (aa j) p * ((p.2 - ac j) * ww (ac j) (aa j) p))) + (fun j => (fun j => aa j ^ 2) j * 3 * ((fun j => cl j 0 - cl j 2) j - cl j 1)) j) (T27 j)
  have hT28 : E3 t (_) (T28 j) := E3.oe (congrFun eT28 j) (e_aff3 hT10)
  --> hT28 : E3 t (co j 1 * ww (ac j) (aa j) p + 0) (T28 j)
  have hT29 : E3 t (_) (T29 j) := E3.oe (congrFun eT29 j) (e_aff3 hT12)
  --> hT29 : E3 t (co j 0 * (p.1 * ww (ac j) (aa j) p) + 0) (T29 j)
  have hT30 : E3 t (_) (T30 j) := E3.oe (congrFun eT30 j) (e_aff3 hT10)
  --> hT30 : E3 t (co j 0 * ww (ac j) (aa j) p + 0) (T30 j)
  have hT31 : E3 t (_) (T31 j) := E3.oe (congrFun eT31 j) (e_mul3 hT16 hT12)
  --> hT31 : E3 t (ww (ac j) (aa j) p * (p.1 * ww (ac j) (aa j) p) * (p.1 * ww (ac j) (aa j) p)) (T31 j)
  have hT32 : E3 t (_) (T32 j) := E3.oe (congrFun eT32 j) (e_sub3 hT10 hT31)
  --> hT32 : E3 t (ww (ac j) (aa j) p - ww (ac j) (aa j) p * (p.1 * ww (ac j) (aa j) p) * (p.1 * ww (ac j) (aa j) p)) (T32 j)
  have hT33 : E3 t (_) (T33 j) := E3.oe (congrFun eT33 j) (e_aff3 hT32)
  --> hT33 : E3 t (co j 0 * (ww (ac j) (aa j) p - ww (ac j) (aa j) p * (p.1 * ww (ac j) (aa j) p) * (p.1 * ww (ac j) (aa j) p)) + 0) (T33 j)
  have hT36 : E3 t (_) (T36 j) := E3.oe (congrFun eT36 j) (e_lin3 hT14 hT10)
  --> hT36 : E3 t ((fun j => -(co j 0 + co j 2) / 2) j * ((p.2 - ac j) * ww (ac j) (aa j) p) + (fun j => -co j 3 / 2) j * ww (ac j) (aa j) p) (T36 j)
  have hT37 : E3 t (_) (T37 j) := E3.oe (congrFun eT37 j) (e_mul3 hT16 hT36)
  --> hT37 : E3 t (ww (ac j) (aa j) p * (p.1 * ww (ac j) (aa j) p) * ((fun j => -(co j 0 + co j 2) / 2) j * ((p.2 - ac j) * ww (ac j) (aa j) p) + (fun j => -co j 3 / 2) j * ww (ac j) (aa j) p)) (T37 j)
  have hT38 : E3 t (_) (T38 j) := E3.oe (congrFun eT38 j) (e_mul3 hT15 hT17)
  --> hT38 : E3 t ((co j 2 * ((p.2 - ac j) * ww (ac j) (aa j) p) + co j 3 * ww (ac j) (aa j) p) * (ww (ac j) (aa j) p * ((p.2 - ac j) * ww (ac j) (aa j) p))) (T38 j)
  have hT39 : E3 t (_) (T39 j) := E3.oe (congrFun eT39 j) (e_lin3 hT10 hT38)
  --> hT39 : E3 t (co j 2 * ww (ac j) (aa j) p + -1 * ((co j 2 * ((p.2 - ac j) * ww (ac j) (aa j) p) + co j 3 * ww (ac j) (aa j) p) * (ww (ac j) (aa j) p * ((p.2 - ac j) * ww (ac j) (aa j) p)))) (T39 j)
  have hT40 : E3 t (_) (T40 j) := E3.oe (congrFun eT40 j) (e_mul3 hT18 hT10)
  --> hT40 : E3 t (ww (ac j) (aa j) p * ww (ac j) (aa j) p * ww (ac j) (aa j) p) (T40 j)
  have hT43 : E3 t (_) (T43 j) := E3.oe (congrFun eT43 j) (e_aff3 hT19)
  --> hT43 : E3 t ((fun j => -6 * (fun j => cl j 0 - cl j 2) j) j * ((p.2 - ac j) * ww (ac j) (aa j) p * ((p.2 - ac j) * ww (ac j) (aa j) p)) + (fun j => 2 * (fun j => cl j 0 - cl j 2) j) j) (T43 j)
  have hT44 : E3 t (_) (T44 j) := E3.oe (congrFun eT44 j) (e_mul3 hT18 hT27)
  have hT45 : E3 t (_) (T45 j) := E3.oe (congrFun eT45 j) (e_add3 hT43 hT44)
  have hT46 : E3 t (_) (T46 j) := E3.oe (congrFun eT46 j) (e_mul3 hT40 hT45)
  interval_cases f
  --> hf : 0 < 8
  --> H : (if 0 < gap k 0 x y u (S 0 0) (S 0 1) (S 0 2) (S 0 3) (S 0 4) (S 0 5) (S 0 6) (S 0 7) (S 0 8) (S 0 9) (S 0 10) then 0 else 1) = 0
  --> ⊢ E3 t (atF 0 j (ww (ac j) (aa j) p) (p.1 * ww (ac j) (aa j) p) ((p.2 - ac j) * ww (ac j) (aa j) p)) fun c => if 0 = 0 then T28 j c else if 0 = 1 then T29 j c else if 0 = 2 then T15 j c else if 0 = 3 then T30 j c else if 0 = 4 then T33 j c else if 0 = 5 then T37 j c else if 0 = 6 then T39 j c else T46 j c
  · ev [Nat.zero_eq]; /-> ⊢ E3 t … fun c => T28 j c -/ exact hT28.cg (by ev [atF] <;> ring)
  --> hf : 1 < 8
  --> H : (if 0 < gap k 1 x y u (S 1 0) (S 1 1) (S 1 2) (S 1 3) (S 1 4) (S 1 5) (S 1 6) (S 1 7) (S 1 8) (S 1 9) (S 1 10) then 0 else 1) = 0
  --> ⊢ E3 t (atF 1 j (ww (ac j) (aa j) p) (p.1 * ww (ac j) (aa j) p) ((p.2 - ac j) * ww (ac j) (aa j) p)) fun c => if 1 = 0 then T28 j c else if 1 = 1 then T29 j c else if 1 = 2 then T15 j c else if 1 = 3 then T30 j c else if 1 = 4 then T33 j c else if 1 = 5 then T37 j c else if 1 = 6 then T39 j c else T46 j c
  · ev [Nat.zero_eq]; /-> ⊢ E3 t … fun c => T29 j c -/ exact hT29.cg (by ev [atF] <;> ring)
  --> hf : 2 < 8
  --> H : (if 0 < gap k 2 x y u (S 2 0) (S 2 1) (S 2 2) (S 2 3) (S 2 4) (S 2 5) (S 2 6) (S 2 7) (S 2 8) (S 2 9) (S 2 10) then 0 else 1) = 0
  --> ⊢ E3 t (atF 2 j (ww (ac j) (aa j) p) (p.1 * ww (ac j) (aa j) p) ((p.2 - ac j) * ww (ac j) (aa j) p)) fun c => if 2 = 0 then T28 j c else if 2 = 1 then T29 j c else if 2 = 2 then T15 j c else if 2 = 3 then T30 j c else if 2 = 4 then T33 j c else if 2 = 5 then T37 j c else if 2 = 6 then T39 j c else T46 j c
  · ev [Nat.zero_eq]; /-> ⊢ E3 t … fun c => T15 j c -/ exact hT15.cg (by ev [atF] <;> ring)
  --> hf : 3 < 8
  --> H : (if 0 < gap k 3 x y u (S 3 0) (S 3 1) (S 3 2) (S 3 3) (S 3 4) (S 3 5) (S 3 6) (S 3 7) (S 3 8) (S 3 9) (S 3 10) then 0 else 1) = 0
  --> ⊢ E3 t (atF 3 j (ww (ac j) (aa j) p) (p.1 * ww (ac j) (aa j) p) ((p.2 - ac j) * ww (ac j) (aa j) p)) fun c => if 3 = 0 then T28 j c else if 3 = 1 then T29 j c else if 3 = 2 then T15 j c else if 3 = 3 then T30 j c else if 3 = 4 then T33 j c else if 3 = 5 then T37 j c else if 3 = 6 then T39 j c else T46 j c
  · ev [Nat.zero_eq]; /-> ⊢ E3 t … fun c => T30 j c -/ exact hT30.cg (by ev [atF] <;> ring)
  --> hf : 4 < 8
  --> H : (if 0 < gap k 4 x y u (S 4 0) (S 4 1) (S 4 2) (S 4 3) (S 4 4) (S 4 5) (S 4 6) (S 4 7) (S 4 8) (S 4 9) (S 4 10) then 0 else 1) = 0
  --> ⊢ E3 t (atF 4 j (ww (ac j) (aa j) p) (p.1 * ww (ac j) (aa j) p) ((p.2 - ac j) * ww (ac j) (aa j) p)) fun c => if 4 = 0 then T28 j c else if 4 = 1 then T29 j c else if 4 = 2 then T15 j c else if 4 = 3 then T30 j c else if 4 = 4 then T33 j c else if 4 = 5 then T37 j c else if 4 = 6 then T39 j c else T46 j c
  · ev [Nat.zero_eq]; /-> ⊢ E3 t … fun c => T33 j c -/ exact hT33.cg (by ev [atF] <;> ring)
  --> hf : 5 < 8
  --> H : (if 0 < gap k 5 x y u (S 5 0) (S 5 1) (S 5 2) (S 5 3) (S 5 4) (S 5 5) (S 5 6) (S 5 7) (S 5 8) (S 5 9) (S 5 10) then 0 else 1) = 0
  --> ⊢ E3 t (atF 5 j (ww (ac j) (aa j) p) (p.1 * ww (ac j) (aa j) p) ((p.2 - ac j) * ww (ac j) (aa j) p)) fun c => if 5 = 0 then T28 j c else if 5 = 1 then T29 j c else if 5 = 2 then T15 j c else if 5 = 3 then T30 j c else if 5 = 4 then T33 j c else if 5 = 5 then T37 j c else if 5 = 6 then T39 j c else T46 j c
  · ev [Nat.zero_eq]; /-> ⊢ E3 t … fun c => T37 j c -/ exact hT37.cg (by ev [atF] <;> ring)
  --> hf : 6 < 8
  --> H : (if 0 < gap k 6 x y u (S 6 0) (S 6 1) (S 6 2) (S 6 3) (S 6 4) (S 6 5) (S 6 6) (S 6 7) (S 6 8) (S 6 9) (S 6 10) then 0 else 1) = 0
  --> ⊢ E3 t (atF 6 j (ww (ac j) (aa j) p) (p.1 * ww (ac j) (aa j) p) ((p.2 - ac j) * ww (ac j) (aa j) p)) fun c => if 6 = 0 then T28 j c else if 6 = 1 then T29 j c else if 6 = 2 then T15 j c else if 6 = 3 then T30 j c else if 6 = 4 then T33 j c else if 6 = 5 then T37 j c else if 6 = 6 then T39 j c else T46 j c
  · ev [Nat.zero_eq]; /-> ⊢ E3 t … fun c => T39 j c -/ exact hT39.cg (by ev [atF] <;> ring)
  --> hf : 7 < 8
  --> H : (if 0 < gap k 7 x y u (S 7 0) (S 7 1) (S 7 2) (S 7 3) (S 7 4) (S 7 5) (S 7 6) (S 7 7) (S 7 8) (S 7 9) (S 7 10) then 0 else 1) = 0
  --> ⊢ E3 t (atF 7 j (ww (ac j) (aa j) p) (p.1 * ww (ac j) (aa j) p) ((p.2 - ac j) * ww (ac j) (aa j) p)) fun c => if 7 = 0 then T28 j c else if 7 = 1 then T29 j c else if 7 = 2 then T15 j c else if 7 = 3 then T30 j c else if 7 = 4 then T33 j c else if 7 = 5 then T37 j c else if 7 = 6 then T39 j c else T46 j c
  · ev [Nat.zero_eq]; /-> ⊢ E3 t … fun c => T46 j c -/ exact hT46.cg (by ev [atF] <;> ring)
lemma subdiv {n : ℕ} (h : 0 < n) {x : ℝ} (hx : |x| ≤ 1) : ∃ a < n, ∃ y : ℝ, |y| ≤ 1 ∧ x = (2*(a:ℕ)+1)/n-1+1/n*y := by
  have n0 : (0:ℝ) < n := by positivity
  obtain ⟨_,_⟩ := abs_le.1 hx
  --> left✝ : -1 ≤ x;  right✝ : x ≤ 1
  obtain ⟨a,l,b,c⟩ : ∃ a < n, (a:ℕ) ≤ (x+1)/2*n ∧ (x+1)/2*n ≤ a+1 := by
    by_cases e : ⌊(x+1)/2*n⌋₊ < n
    --> e : ⌊(x + 1) / 2 * ↑n⌋₊ < n
    · exact ⟨_,e,Nat.floor_le (by nlinarith),(Nat.lt_floor_add_one _).le⟩
    --> e : ¬⌊(x + 1) / 2 * ↑n⌋₊ < n
    · rw [Nat.floor_lt' h.ne'] at e; /-> e : ¬(x + 1) / 2 * ↑n < ↑n -/ refine ⟨n-1,by omega,?_,?_⟩ <;> rw [Nat.cast_pred h] <;> nlinarith
  exact ⟨a,l,(x+1)*n-2*a-1,abs_le.2 ⟨by linarith,by linarith⟩,by field_simp; /-> ⊢ x * ↑n = 2 * ↑a + 1 - ↑n + (↑n * (x + 1) - 2 * ↑a - 1) -/ ring⟩
def FL (k : ℕ) := rt k = 0 ∧ kd k < 2
lemma FL.res {P : Prop} (h : FL k) (o : rt k ≠ 0 ∨ 2 ≤ kd k ∨ P) : P := (o.resolve_left (not_not.2 h.1)).resolve_left h.2.not_ge
lemma fl_enc (l : FL k) (a : At k p t) (f) (hf : f < 8) : E3 t (Fl f p) (fm k f) := by
  obtain ⟨n,H⟩ := l.res (FT.f9 k a.n)
  --> n : 0 < ns (li k)
  --> H : ∀ a < ns (li k), ∀ b < ns (li k), sub1 k ((2 * ↑a + 1) / ↑(ns (li k)) - 1) ((2 * ↑b + 1) / ↑(ns (li k)) - 1) (1 / ↑(ns (li k))) = 0
  obtain ⟨i,hi,x,hx,ex⟩ := subdiv n t.hx
  --> i : ℕ;  hi : i < ns (li k);  x : ℝ;  hx : |x| ≤ 1
  --> ex : t.x = (2 * ↑i + 1) / ↑(ns (li k)) - 1 + 1 / ↑(ns (li k)) * x
  obtain ⟨j,hj,y,hy,ey⟩ := subdiv n t.hy
  --> j : ℕ;  hj : j < ns (li k);  y : ℝ;  hy : |y| ≤ 1
  --> ey : t.y = (2 * ↑j + 1) / ↑(ns (li k)) - 1 + 1 / ↑(ns (li k)) * y
  exact sub_ok (t := ⟨x,y,hx,hy⟩) ex ey ⟨by rw [a.x.1,ex]; ring⟩ ⟨by rw [a.y.1,ey]; ring⟩ (H i hi j hj) f hf
lemma ff_enc (l : FL k) (a : At k p t) (m : p ∈ Bx k) (f) : E3 t (FF f p) (fm k f) := by
  by_cases h : f < 8
  --> h : f < 8
  · rw [FF,if_pos h]; /-> ⊢ E3 t (Fl f p) (fm k f) -/ exact fl_enc l a f h
  --> h : ¬f < 8
  have S := sel_lf a.n l.2 m; rw [l.1] at S
  --> S : p ∈ Bx (root 0) ∧ sel (root 0) p = k
  obtain ⟨x,y⟩ := hpos a.n
  --> x : 0 < hr k;  y : 0 < hz k
  rw [FF,if_neg h,if_pos S.1,S.2]
  --> ⊢ E3 t (pp k f p) (fm k f)
  exact ⟨bg abs_zero.le (by simp [pp,a.x.1,a.y.1,x.ne',y.ne',pol,H1,H2,H3]) (by simp [fm,h])⟩
def WW (p : P2) := 9*FF 8 p+ -0.5*∑ f ∈ .range (nE+nO), FF (9+f) p*FF (9+f) p
lemma fw_enc (l : FL k) (a : At k p t) (m : p ∈ Bx k) : E3 t (WW p) (fw k) := by
  have R := ff_enc l a m
  --> R : ∀ (f : ℕ), E3 t (FF f p) (fm k f)
  have Q (f) : E3 t _ (fsq k f) := e_mul3 (R f) (R f)
  --> Q : ∀ (f : ℕ), E3 t (FF f p * FF f p) (fsq k f)
  exact e_lin3 (R 8) (e_sum3 fun f _ => Q (9+f))
def Src (k : ℕ) := sr k < nN ∧ FL (sr k) ∧ Ins k (sr k)
lemma src (h : k < nN) (o : hs k ≠ 0 ∨ kd k < 2) : Src k := by
  obtain ⟨a,b,c,d⟩ := (FT.f5 k h).resolve_left (by omega); /-> a : sr k < nN;  b : rt (sr k) = 0;  c : kd (sr k) < 2;  d : r0 (sr k) ≤ r0 k ∧ r1 k ≤ r1 (sr k) ∧ z0 (sr k) ≤ z0 k ∧ z1 k ≤ z1 (sr k) -/ exact ⟨a,⟨b,c⟩,d⟩
lemma rs_enc (S : Src k) (a : At k p t) (m : p ∈ Bx k) : (∀ f, E3 t (FF f p) (rs k f)) ∧ E3 t (WW p) (Numerics.rw k) := by
  obtain ⟨u,b⟩ := (S.2.2.c a.c).at S.1
  --> u : T2;  b : At (sr k) p u
  have x : u.x = tr k 0+tr k 2*t.x := (a.rel b).1
  have y : u.y = tr k 1+tr k 3*t.y := (a.rel b).2
  exact ⟨fun f => e_res3 (ff_enc S.2.1 b (S.2.2.b m) f) x y,e_res3 (fw_enc S.2.1 b (S.2.2.b m)) x y⟩
lemma exa_ok {w r z : ℝ} (h1 : |w| ≤ om) (h2 : |r| ≤ 1) (h3 : |z| ≤ 1) (j f) (hf : f < 8) : E0' (atF f j w r z) (fun c => exa j f c) := by
  unfold exa
  peels T0 T1 T2 T3 T4 T5 T6 T7 T8 T9 T10 T11 T12 T13 T14 T15 T16 T17 T18 T19 T20 T21 T22 T23 T24 T25 T26 T27 T28 T29 T30 T31 T32 T33 T34
  --> T0 : ℕ → ℝ;  eT0 : T0 = fun c => var0 c om;  T1 : ℕ → ℝ;  eT1 : T1 = fun c => var0 c 1;  T2 : ℕ → ℝ
  --> eT2 : T2 = fun c => var0 c 1;  T3 : ℕ → ℝ
  --> eT3 : T3 = fun c => lin0 c (co j 2) (co j 3) (T2 0) (T2 1) (T0 0) (T0 1);  T4 : ℕ → ℝ
  --> eT4 : T4 = fun c => mul0 c (T0 0) (T0 1) (T1 0) (T1 1);  T5 : ℕ → ℝ
  --> eT5 : T5 = fun c => mul0 c (T0 0) (T0 1) (T2 0) (T2 1);  T6 : ℕ → ℝ
  --> eT6 : T6 = fun c => mul0 c (T0 0) (T0 1) (T0 0) (T0 1);  T7 : ℕ → ℝ
  --> eT7 : T7 = fun c => mul0 c (T2 0) (T2 1) (T2 0) (T2 1);  T8 : ℝ;  eT8 : T8 = cl j 0 - cl j 2;  T9 : ℝ
  --> eT9 : T9 = aa j ^ 2;  T10 : ℝ;  eT10 : T10 = -15 * T9;  T11 : ℝ;  eT11 : T11 = cl j 0 * T9
  --> T12 : ℕ → ℝ;  eT12 : T12 = fun c => lin0 c T11 T8 (T6 0) (T6 1) (T7 0) (T7 1);  T13 : ℕ → ℝ
  --> eT13 : T13 = fun c => lin0 c 1 (-cl j 3) (T12 0) (T12 1) (T5 0) (T5 1);  T14 : ℝ
  --> eT14 : T14 = T9 * 3 * (T8 - cl j 1);  T15 : ℕ → ℝ
  --> eT15 : T15 = fun c => aff0 c T10 T14 (T13 0) (T13 1);  T16 : ℕ → ℝ
  --> eT16 : T16 = fun c => aff0 c (co j 1) 0 (T0 0) (T0 1);  T17 : ℕ → ℝ
  --> eT17 : T17 = fun c => aff0 c (co j 0) 0 (T1 0) (T1 1);  T18 : ℕ → ℝ
  --> eT18 : T18 = fun c => aff0 c (co j 0) 0 (T0 0) (T0 1);  T19 : ℕ → ℝ
  --> eT19 : T19 = fun c => mul0 c (T4 0) (T4 1) (T1 0) (T1 1);  T20 : ℕ → ℝ
  --> eT20 : T20 = fun c => sub0 c (T0 0) (T0 1) (T19 0) (T19 1);  T21 : ℕ → ℝ
  --> eT21 : T21 = fun c => aff0 c (co j 0) 0 (T20 0) (T20 1);  T22 : ℝ
  --> eT22 : T22 = -(co j 0 + co j 2) / 2;  T23 : ℝ;  eT23 : T23 = -co j 3 / 2;  T24 : ℕ → ℝ
  --> eT24 : T24 = fun c => lin0 c T22 T23 (T2 0) (T2 1) (T0 0) (T0 1);  T25 : ℕ → ℝ
  --> eT25 : T25 = fun c => mul0 c (T4 0) (T4 1) (T24 0) (T24 1);  T26 : ℕ → ℝ
  --> eT26 : T26 = fun c => mul0 c (T3 0) (T3 1) (T5 0) (T5 1);  T27 : ℕ → ℝ
  --> eT27 : T27 = fun c => lin0 c (co j 2) (-1) (T0 0) (T0 1) (T26 0) (T26 1);  T28 : ℕ → ℝ
  --> eT28 : T28 = fun c => mul0 c (T6 0) (T6 1) (T0 0) (T0 1);  T29 : ℝ;  eT29 : T29 = -6 * T8;  T30 : ℝ
  --> eT30 : T30 = 2 * T8;  T31 : ℕ → ℝ;  eT31 : T31 = fun c => aff0 c T29 T30 (T7 0) (T7 1);  T32 : ℕ → ℝ
  --> eT32 : T32 = fun c => mul0 c (T6 0) (T6 1) (T15 0) (T15 1);  T33 : ℕ → ℝ
  --> eT33 : T33 = fun c => add0 c (T31 0) (T31 1) (T32 0) (T32 1);  T34 : ℕ → ℝ
  --> eT34 : T34 = fun c => mul0 c (T28 0) (T28 1) (T33 0) (T33 1)
  --> ⊢ E0' (atF f j w r z) fun c => if f = 0 then T16 c else if f = 1 then T17 c else if f = 2 then T3 c else if f = 3 then T18 c else if f = 4 then T21 c else if f = 5 then T25 c else if f = 6 then T27 c else T34 c
  subst eT8
  --> eT12 : T12 = fun c => lin0 c T11 (cl j 0 - cl j 2) (T6 0) (T6 1) (T7 0) (T7 1)
  --> eT14 : T14 = T9 * 3 * (cl j 0 - cl j 2 - cl j 1);  eT29 : T29 = -6 * (cl j 0 - cl j 2)
  --> eT30 : T30 = 2 * (cl j 0 - cl j 2)
  subst eT9
  --> eT10 : T10 = -15 * aa j ^ 2;  eT11 : T11 = cl j 0 * aa j ^ 2
  --> eT14 : T14 = aa j ^ 2 * 3 * (cl j 0 - cl j 2 - cl j 1)
  subst eT10
  --> eT15 : T15 = fun c => aff0 c (-15 * aa j ^ 2) T14 (T13 0) (T13 1)
  subst eT11
  --> eT12 : T12 = fun c => lin0 c (cl j 0 * aa j ^ 2) (cl j 0 - cl j 2) (T6 0) (T6 1) (T7 0) (T7 1)
  subst eT14
  --> eT15 : T15 = fun c => aff0 c (-15 * aa j ^ 2) (aa j ^ 2 * 3 * (cl j 0 - cl j 2 - cl j 1)) (T13 0) (T13 1)
  subst eT22
  --> eT24 : T24 = fun c => lin0 c (-(co j 0 + co j 2) / 2) T23 (T2 0) (T2 1) (T0 0) (T0 1)
  subst eT23
  --> eT24 : T24 = fun c => lin0 c (-(co j 0 + co j 2) / 2) (-co j 3 / 2) (T2 0) (T2 1) (T0 0) (T0 1)
  subst eT29
  --> eT31 : T31 = fun c => aff0 c (-6 * (cl j 0 - cl j 2)) T30 (T7 0) (T7 1)
  subst eT30
  --> eT31 : T31 = fun c => aff0 c (-6 * (cl j 0 - cl j 2)) (2 * (cl j 0 - cl j 2)) (T7 0) (T7 1)
  have hT0 : E0' (_) (T0) := E0'.oe (eT0) (e_var0 h1)
  --> hT0 : E0' w T0
  have hT1 : E0' (_) (T1) := E0'.oe (eT1) (e_var0 h2)
  --> hT1 : E0' r T1
  have hT2 : E0' (_) (T2) := E0'.oe (eT2) (e_var0 h3)
  --> hT2 : E0' z T2
  have hT3 : E0' (_) (T3) := E0'.oe (eT3) (e_lin0 hT2 hT0)
  --> hT3 : E0' (co j 2 * z + co j 3 * w) T3
  have hT4 : E0' (_) (T4) := E0'.oe (eT4) (e_mul0 hT0 hT1)
  --> hT4 : E0' (w * r) T4
  have hT5 : E0' (_) (T5) := E0'.oe (eT5) (e_mul0 hT0 hT2)
  --> hT5 : E0' (w * z) T5
  have hT6 : E0' (_) (T6) := E0'.oe (eT6) (e_mul0 hT0 hT0)
  --> hT6 : E0' (w * w) T6
  have hT7 : E0' (_) (T7) := E0'.oe (eT7) (e_mul0 hT2 hT2)
  --> hT7 : E0' (z * z) T7
  have hT12 : E0' (_) (T12) := E0'.oe (eT12) (e_lin0 hT6 hT7)
  --> hT12 : E0' (cl j 0 * aa j ^ 2 * (w * w) + (cl j 0 - cl j 2) * (z * z)) T12
  have hT13 : E0' (_) (T13) := E0'.oe (eT13) (e_lin0 hT12 hT5)
  --> hT13 : E0' (1 * (cl j 0 * aa j ^ 2 * (w * w) + (cl j 0 - cl j 2) * (z * z)) + -cl j 3 * (w * z)) T13
  have hT15 : E0' (_) (T15) := E0'.oe (eT15) (e_aff0 hT13)
  --> hT15 : E0' (-15 * aa j ^ 2 * (1 * (cl j 0 * aa j ^ 2 * (w * w) + (cl j 0 - cl j 2) * (z * z)) + -cl j 3 * (w * z)) + aa j ^ 2 * 3 * (cl j 0 - cl j 2 - cl j 1)) T15
  have hT16 : E0' (_) (T16) := E0'.oe (eT16) (e_aff0 hT0)
  --> hT16 : E0' (co j 1 * w + 0) T16
  have hT17 : E0' (_) (T17) := E0'.oe (eT17) (e_aff0 hT1)
  --> hT17 : E0' (co j 0 * r + 0) T17
  have hT18 : E0' (_) (T18) := E0'.oe (eT18) (e_aff0 hT0)
  --> hT18 : E0' (co j 0 * w + 0) T18
  have hT19 : E0' (_) (T19) := E0'.oe (eT19) (e_mul0 hT4 hT1)
  --> hT19 : E0' (w * r * r) T19
  have hT20 : E0' (_) (T20) := E0'.oe (eT20) (e_sub0 hT0 hT19)
  --> hT20 : E0' (w - w * r * r) T20
  have hT21 : E0' (_) (T21) := E0'.oe (eT21) (e_aff0 hT20)
  --> hT21 : E0' (co j 0 * (w - w * r * r) + 0) T21
  have hT24 : E0' (_) (T24) := E0'.oe (eT24) (e_lin0 hT2 hT0)
  --> hT24 : E0' (-(co j 0 + co j 2) / 2 * z + -co j 3 / 2 * w) T24
  have hT25 : E0' (_) (T25) := E0'.oe (eT25) (e_mul0 hT4 hT24)
  --> hT25 : E0' (w * r * (-(co j 0 + co j 2) / 2 * z + -co j 3 / 2 * w)) T25
  have hT26 : E0' (_) (T26) := E0'.oe (eT26) (e_mul0 hT3 hT5)
  --> hT26 : E0' ((co j 2 * z + co j 3 * w) * (w * z)) T26
  have hT27 : E0' (_) (T27) := E0'.oe (eT27) (e_lin0 hT0 hT26)
  --> hT27 : E0' (co j 2 * w + -1 * ((co j 2 * z + co j 3 * w) * (w * z))) T27
  have hT28 : E0' (_) (T28) := E0'.oe (eT28) (e_mul0 hT6 hT0)
  --> hT28 : E0' (w * w * w) T28
  have hT31 : E0' (_) (T31) := E0'.oe (eT31) (e_aff0 hT7)
  --> hT31 : E0' (-6 * (cl j 0 - cl j 2) * (z * z) + 2 * (cl j 0 - cl j 2)) T31
  have hT32 : E0' (_) (T32) := E0'.oe (eT32) (e_mul0 hT6 hT15)
  --> hT32 : E0' (w * w * (-15 * aa j ^ 2 * (1 * (cl j 0 * aa j ^ 2 * (w * w) + (cl j 0 - cl j 2) * (z * z)) + -cl j 3 * (w * z)) + aa j ^ 2 * 3 * (cl j 0 - cl j 2 - cl j 1))) T32
  have hT33 : E0' (_) (T33) := E0'.oe (eT33) (e_add0 hT31 hT32)
  --> hT33 : E0' (-6 * (cl j 0 - cl j 2) * (z * z) + 2 * (cl j 0 - cl j 2) + w * w * (-15 * aa j ^ 2 * (1 * (cl j 0 * aa j ^ 2 * (w * w) + (cl j 0 - cl j 2) * (z * z)) + -cl j 3 * (w * z)) + aa j ^ 2 * 3 * (cl j 0 - cl j 2 - cl j 1))) T33
  have hT34 : E0' (_) (T34) := E0'.oe (eT34) (e_mul0 hT28 hT33)
  --> hT34 : E0' (w * w * w * (-6 * (cl j 0 - cl j 2) * (z * z) + 2 * (cl j 0 - cl j 2) + w * w * (-15 * aa j ^ 2 * (1 * (cl j 0 * aa j ^ 2 * (w * w) + (cl j 0 - cl j 2) * (z * z)) + -cl j 3 * (w * z)) + aa j ^ 2 * 3 * (cl j 0 - cl j 2 - cl j 1)))) T34
  interval_cases f
  --> hf : 0 < 8
  --> ⊢ E0' (atF 0 j w r z) fun c => if 0 = 0 then T16 c else if 0 = 1 then T17 c else if 0 = 2 then T3 c else if 0 = 3 then T18 c else if 0 = 4 then T21 c else if 0 = 5 then T25 c else if 0 = 6 then T27 c else T34 c
  · ev [Nat.zero_eq]; /-> ⊢ E0' (atF 0 j w r z) fun c => T16 c -/ exact hT16.cg (by ev [atF] <;> ring)
  --> hf : 1 < 8
  --> ⊢ E0' (atF 1 j w r z) fun c => if 1 = 0 then T16 c else if 1 = 1 then T17 c else if 1 = 2 then T3 c else if 1 = 3 then T18 c else if 1 = 4 then T21 c else if 1 = 5 then T25 c else if 1 = 6 then T27 c else T34 c
  · ev [Nat.zero_eq]; /-> ⊢ E0' (atF 1 j w r z) fun c => T17 c -/ exact hT17.cg (by ev [atF] <;> ring)
  --> hf : 2 < 8
  --> ⊢ E0' (atF 2 j w r z) fun c => if 2 = 0 then T16 c else if 2 = 1 then T17 c else if 2 = 2 then T3 c else if 2 = 3 then T18 c else if 2 = 4 then T21 c else if 2 = 5 then T25 c else if 2 = 6 then T27 c else T34 c
  · ev [Nat.zero_eq]; /-> ⊢ E0' (atF 2 j w r z) fun c => T3 c -/ exact hT3.cg (by ev [atF] <;> ring)
  --> hf : 3 < 8
  --> ⊢ E0' (atF 3 j w r z) fun c => if 3 = 0 then T16 c else if 3 = 1 then T17 c else if 3 = 2 then T3 c else if 3 = 3 then T18 c else if 3 = 4 then T21 c else if 3 = 5 then T25 c else if 3 = 6 then T27 c else T34 c
  · ev [Nat.zero_eq]; /-> ⊢ E0' (atF 3 j w r z) fun c => T18 c -/ exact hT18.cg (by ev [atF] <;> ring)
  --> hf : 4 < 8
  --> ⊢ E0' (atF 4 j w r z) fun c => if 4 = 0 then T16 c else if 4 = 1 then T17 c else if 4 = 2 then T3 c else if 4 = 3 then T18 c else if 4 = 4 then T21 c else if 4 = 5 then T25 c else if 4 = 6 then T27 c else T34 c
  · ev [Nat.zero_eq]; /-> ⊢ E0' (atF 4 j w r z) fun c => T21 c -/ exact hT21.cg (by ev [atF] <;> ring)
  --> hf : 5 < 8
  --> ⊢ E0' (atF 5 j w r z) fun c => if 5 = 0 then T16 c else if 5 = 1 then T17 c else if 5 = 2 then T3 c else if 5 = 3 then T18 c else if 5 = 4 then T21 c else if 5 = 5 then T25 c else if 5 = 6 then T27 c else T34 c
  · ev [Nat.zero_eq]; /-> ⊢ E0' (atF 5 j w r z) fun c => T25 c -/ exact hT25.cg (by ev [atF] <;> ring)
  --> hf : 6 < 8
  --> ⊢ E0' (atF 6 j w r z) fun c => if 6 = 0 then T16 c else if 6 = 1 then T17 c else if 6 = 2 then T3 c else if 6 = 3 then T18 c else if 6 = 4 then T21 c else if 6 = 5 then T25 c else if 6 = 6 then T27 c else T34 c
  · ev [Nat.zero_eq]; /-> ⊢ E0' (atF 6 j w r z) fun c => T27 c -/ exact hT27.cg (by ev [atF] <;> ring)
  --> hf : 7 < 8
  --> ⊢ E0' (atF 7 j w r z) fun c => if 7 = 0 then T16 c else if 7 = 1 then T17 c else if 7 = 2 then T3 c else if 7 = 3 then T18 c else if 7 = 4 then T21 c else if 7 = 5 then T25 c else if 7 = 6 then T27 c else T34 c
  · ev [Nat.zero_eq]; /-> ⊢ E0' (atF 7 j w r z) fun c => T34 c -/ exact hT34.cg (by ev [atF] <;> ring)
lemma ext_ok (h : 60000000^2 ≤ p.1^2+p.2^2) (f) (hf : f < 8) : |Fl f p| ≤ exb f := by
  refine (Finset.abs_sum_le_sum_abs _ _).trans (Finset.sum_le_sum fun j hj => ?_)
  --> j : ℕ;  hj : j ∈ Finset.range nA
  --> ⊢ |atF f j (ww (ac j) (aa j) p) (p.1 * ww (ac j) (aa j) p) ((p.2 - ac j) * ww (ac j) (aa j) p)| ≤ |exa j f 0| + exa j f 1
  obtain ⟨a,c⟩ := FT.f6.2.2.2.1 j (Finset.mem_range.1 hj)
  --> a : 0 < aa j;  c : |ac j| < 10
  have n (x : ℝ) (h : x^2 ≤ p.1^2+(p.2-ac j)^2+aa j^2) : |x*ww (ac j) (aa j) p| ≤ 1 := by
    rw [ww,← div_eq_mul_inv,abs_div,abs_of_nonneg (sqrt_nonneg _),div_le_one (by positivity)]; /-> ⊢ |x| ≤ √(p.1 ^ 2 + (p.2 - ac j) ^ 2 + aa j ^ 2) -/ exact abs_le_sqrt h
  refine bg (ba (le_refl |exa j f 0|) (exa_ok (w := ww (ac j) (aa j) p) ?_ (n p.1 (by nlinarith [sq_nonneg (p.2-ac j)])) (n (p.2-ac j) (by nlinarith [sq_nonneg p.1])) j f hf).1) (by ring) rfl
  --> ⊢ |ww (ac j) (aa j) p| ≤ om
  rw [ww,abs_of_pos (by positivity),om]; refine inv_le_of_inv_le₀ (by norm_num) (le_sqrt_of_sq_le ?_)
  --> ⊢ 2e-8⁻¹ ^ 2 ≤ p.1 ^ 2 + (p.2 - ac j) ^ 2 + aa j ^ 2
  obtain ⟨_,_⟩ := abs_lt.1 c
  --> left✝ : -10 < ac j;  right✝ : ac j < 10
  norm_num; /-> ⊢ 2500000000000000 ≤ p.1 ^ 2 + (p.2 - ac j) ^ 2 + aa j ^ 2 -/ nlinarith [sq_nonneg (p.2-10*ac j),sq_nonneg p.1]
lemma root_b (i) (hi : i < 3) (h : 0 < p.1) : p ∈ Bx (root i) ↔ p.1 ≤ 67108864 ∧ -67108864 < p.2 ∧ p.2 ≤ 67108864 := by simp [mBx,FT.f4 i hi,h]
lemma out_b (h : 0 < p.1) (m : p ∉ Bx (root 0)) : 67108864^2 ≤ p.1^2+p.2^2 := by
  rw [root_b 0 (by norm_num) h] at m; contrapose! m; /-> m : p.1 ^ 2 + p.2 ^ 2 < 67108864 ^ 2  ⊢ p.1 ≤ 67108864 ∧ -67108864 < p.2 ∧ p.2 ≤ 67108864 -/ refine ⟨?_,?_,?_⟩ <;> nlinarith [sq_nonneg p.1,sq_nonneg p.2]
lemma cover (m : p ∈ Bx (root 0)) : ∃ k t, FL k ∧ At k p t ∧ p ∈ Bx k :=
  tree_ind 0 (P := fun k => p ∈ Bx k → ∃ k t, FL k ∧ At k p t ∧ p ∈ Bx k) (fun k h r d m => ((Bx_c m).at h).elim fun t a => ⟨k,t,⟨r,d⟩,a,m⟩) (fun k _ _ _ S a b m => by rw [S.un] at m; exact m.elim a b) _ (FT.f4 0 (by norm_num)).1 (FT.f4 0 (by norm_num)).2.1 m
lemma out_c (h : 0 ≤ p.1) : Cx (root 0) p ∨ 60000000^2 ≤ p.1^2+p.2^2 := by
  rw [or_iff_not_imp_right]; intro m; simp only [Cx,FT.f4 0 (by norm_num)]; /-> m : ¬60000000 ^ 2 ≤ p.1 ^ 2 + p.2 ^ 2  ⊢ 0 ≤ p.1 ∧ p.1 ≤ 67108864 ∧ -67108864 ≤ p.2 ∧ p.2 ≤ 67108864 -/ refine ⟨h,?_,?_,?_⟩ <;> nlinarith [sq_nonneg p.1,sq_nonneg p.2]
def PP (f : ℕ) (p : P2) := (mu+bc+Fl 0 p)/2-0.000012+Fl f p
lemma mu_pos : 0.05 < mu := FT.f6.2.2.2.2.1
lemma bc_lt : bc < 0.001 := FT.f6.2.2.2.2.2.2
lemma glob (h : 0 ≤ p.1) : 0 ≤ bc+Fl 0 p ∧ |Fl 1 p| ≤ 1000 ∧ |Fl 2 p| ≤ 1000 ∧ 0 ≤ PP 3 p ∧ 0 < PP 4 p ∧ Fl 5 p^2 ≤ PP 4 p*PP 6 p := by
  rcases out_c h with c|c
  --> c : Cx (root 0) p
  · obtain ⟨k,t,l,a⟩ := tree_ind 0 (P := fun k => Cx k p → ∃ k t, FL k ∧ At k p t) (fun k h r d m => (m.at h).elim fun t a => ⟨k,t,⟨r,d⟩,a⟩) (fun k _ _ _ S a b m => (S.c p m).elim a b) _ (FT.f4 0 (by norm_num)).1 (FT.f4 0 (by norm_num)).2.1 c
    --> k : ℕ;  t : T2;  l : FL k;  a : At k p t
    have E := fl_enc l a
    --> E : ∀ f < 8, E3 t (Fl f p) (fm k f)
    have L (f hf) : flo k f ≤ Fl f p := (E f hf).lo
    have P (f) (hf : f < 8) : plo k f ≤ PP f p := by unfold plo PP; /-> ⊢ (mu + bc + flo k 0) / 2 - 12e-6 + flo k f ≤ (mu + bc + Fl 0 p) / 2 - 12e-6 + Fl f p -/ linarith [L f hf,L 0 (by norm_num)]
    obtain ⟨h0,h1,h2,h3,h4,h5,-⟩ := l.res (FT.f8 k a.n)
    --> h0 : 0 < bc + flo k 0;  h1 : fmg k 1 < 1000;  h2 : fmg k 2 < 1000;  h3 : 0 < plo k 3
    --> h4 : 0 < plo k 4;  h5 : fmg k 5 ^ 2 < plo k 4 * plo k 6
    have p4 := h4.trans_le (P 4 (by norm_num))
    --> p4 : 0 < PP 4 p
    refine ⟨by linarith [L 0 (by norm_num)],(E 1 (by norm_num)).mag.trans h1.le,(E 2 (by norm_num)).mag.trans h2.le,h3.le.trans (P 3 (by norm_num)),p4,?_⟩
    --> ⊢ Fl 5 p ^ 2 ≤ PP 4 p * PP 6 p
    exact (sq_le_sq.2 ((E 5 (by norm_num)).mag.trans (le_abs_self _))).trans (h5.le.trans (mul_le_mul (P 4 (by norm_num)) (P 6 (by norm_num)) (nonneg_of_mul_nonneg_right ((sq_nonneg _).trans h5.le) h4) p4.le))
  --> c : 60000000 ^ 2 ≤ p.1 ^ 2 + p.2 ^ 2
  · have E := ext_ok c
    --> E : ∀ f < 8, |Fl f p| ≤ exb f
    obtain ⟨h0,h1,h2,h3,h4,h5,h6,-⟩ := FT.f7
    --> h0 : exb 0 < bc;  h1 : exb 1 < 1000;  h2 : exb 2 < 1000;  h3 : exb 3 < 1e-3;  h4 : exb 4 < 1e-3
    --> h5 : exb 5 < 1e-3;  h6 : exb 6 < 1e-3
    have := mu_pos
    --> this : 5e-2 < mu
    have e0 := abs_le.1 (E 0 (by norm_num))
    --> e0 : -exb 0 ≤ Fl 0 p ∧ Fl 0 p ≤ exb 0
    have e5 := abs_le.1 ((E 5 (by norm_num)).trans h5.le)
    --> e5 : -1e-3 ≤ Fl 5 p ∧ Fl 5 p ≤ 1e-3
    have P (f) (hf : f < 8) (h : exb f < 0.001) : 0.01 ≤ PP f p := by unfold PP; /-> ⊢ 1e-2 ≤ (mu + bc + Fl 0 p) / 2 - 12e-6 + Fl f p -/ linarith [e0.1,(abs_le.1 (E f hf)).1]
    have := P 3 (by norm_num) h3; have := P 4 (by norm_num) h4; have := P 6 (by norm_num) h6
    --> this✝¹ : 1e-2 ≤ PP 3 p;  this✝ : 1e-2 ≤ PP 4 p;  this : 1e-2 ≤ PP 6 p
    exact ⟨by linarith [e0.1],(E 1 (by norm_num)).trans h1.le,(E 2 (by norm_num)).trans h2.le,by linarith,by linarith,by nlinarith [e5.1,e5.2]⟩
lemma near_b {q : P2} (h : s < nN) (l : FL s) (c : Cx s p) (q0 : 0 ≤ q.1) (d1 : |q.1-p.1| ≤ d0 s) (d2 : |q.2-p.2| ≤ d0 s) : Fl 0 q ≤ nb s := by
  obtain ⟨a,b⟩ := l.res (FT.f10 s h)
  --> a : 1e-3 < nb s;  b : qry (root 0) s = 0
  rcases out_c q0 with e|e
  swap; /-> e : 60000000 ^ 2 ≤ q.1 ^ 2 + q.2 ^ 2 -/ linarith [(abs_le.1 (ext_ok e 0 (by norm_num))).2,FT.f7.1,bc_lt]
  --> e : Cx (root 0) q
  have B := tree_ind 0 (P := fun k => Cx k q → Fl 0 q ≤ bhi k) (fun k h r d m => by
    --> k : ℕ;  h : k < nN;  r : rt k = 0;  d : kd k < 2;  m : Cx k q  ⊢ Fl 0 q ≤ bhi k
    obtain ⟨t,a⟩ := m.at h; rw [bhi,if_neg (by omega)]; exact (fl_enc ⟨r,d⟩ a 0 (by norm_num)).hi) (fun k _ _ d S a b m => by
    --> k : ℕ;  x✝¹ : k < nN;  x✝ : rt k = 0;  d : 2 ≤ kd k;  S : Spl k
    --> a : Cx (lc k) q → Fl 0 q ≤ bhi (lc k);  b : Cx (uc k) q → Fl 0 q ≤ bhi (uc k);  m : Cx k q
    --> ⊢ Fl 0 q ≤ bhi k
    rw [bhi,if_pos ⟨d,S.l,S.u⟩,le_max_iff]; /-> ⊢ Fl 0 q ≤ bhi (lc k) ∨ Fl 0 q ≤ bhi (uc k) -/ exact (S.c q m).imp a b)
  --> B : ∀ k < nN, rt k = 0 → Cx k q → Fl 0 q ≤ bhi k
  suffices H : ∀ k < nN, rt k = 0 → Cx k q → qry k s = 0 → Fl 0 q ≤ nb s from H _ (FT.f4 0 (by norm_num)).1 (FT.f4 0 (by norm_num)).2.1 e b
  --> ⊢ ∀ k < nN, rt k = 0 → Cx k q → qry k s = 0 → Fl 0 q ≤ nb s
  intro k; induction k using Nat.strong_induction_on with | _ k ih => ?_
  --> k : ℕ;  ih : ∀ m < k, m < nN → rt m = 0 → Cx m q → qry m s = 0 → Fl 0 q ≤ nb s
  --> ⊢ k < nN → rt k = 0 → Cx k q → qry k s = 0 → Fl 0 q ≤ nb s
  intro h r m Q; rw [qry] at Q; split_ifs at Q with x y
  --> h : k < nN;  r : rt k = 0;  m : Cx k q
  --> x : bhi k < nb s ∨ r1 k + d0 s < r0 s ∨ r1 s + d0 s < r0 k ∨ z1 k + d0 s < z0 s ∨ z1 s + d0 s < z0 k
  --> Q : 0 = 0
  · have := B k h r m; obtain ⟨_,_,_,_⟩ := m; obtain ⟨_,_,_,_⟩ := c; obtain ⟨_,_⟩ := abs_le.1 d1; obtain ⟨_,_⟩ := abs_le.1 d2
    --> this : Fl 0 q ≤ bhi k;  left✝⁷ : r0 k ≤ q.1;  left✝⁶ : q.1 ≤ r1 k;  left✝⁵ : z0 k ≤ q.2
    --> right✝³ : q.2 ≤ z1 k;  left✝⁴ : r0 s ≤ p.1;  left✝³ : p.1 ≤ r1 s;  left✝² : z0 s ≤ p.2
    --> right✝² : p.2 ≤ z1 s;  left✝¹ : -d0 s ≤ q.1 - p.1;  right✝¹ : q.1 - p.1 ≤ d0 s
    --> left✝ : -d0 s ≤ q.2 - p.2;  right✝ : q.2 - p.2 ≤ d0 s
    rcases x with x|x|x|x|x <;> linarith
  --> h : k < nN;  r : rt k = 0;  m : Cx k q
  --> x : ¬(bhi k < nb s ∨ r1 k + d0 s < r0 s ∨ r1 s + d0 s < r0 k ∨ z1 k + d0 s < z0 s ∨ z1 s + d0 s < z0 k)
  --> y : 2 ≤ kd k ∧ lc k < k ∧ uc k < k;  Q : qry (lc k) s + qry (uc k) s = 0
  · have S := spl h y.1
    --> S : Spl k
    exact (S.c q m).elim (fun m => ih _ S.l (S.l.trans h) (S.rl.trans r) m (by omega)) fun m => ih _ S.u (S.u.trans h) (S.ru.trans r) m (by omega)
end
noncomputable section
open Numerics
variable [FT] {k i j : ℕ} {p q : P2}
section
variable {t : T5} {a b x y z : ℝ} {A B T : ℕ → ℝ}
lemma bs (h : |a| ≤ x) (k : |b| ≤ y) : |a-b| ≤ x+y := (abs_sub _ _).trans (add_le_add h k)
lemma bq {a0 a1 a2 c0 c1 c2 e f A0 A1 A2 C0 C1 C2 E F : ℝ} (h0 : |a0| ≤ A0) (h1 : |a1| ≤ A1) (h2 : |a2| ≤ A2) (k0 : |c0| ≤ C0) (k1 : |c1| ≤ C1) (k2 : |c2| ≤ C2) (h : |e| ≤ E) (k : |f| ≤ F) :
    |e*(c0+c1+c2+f)+(a0+a1+a2)*f+a1*c2+a2*(c1+c2)| ≤ qerr A0 A1 A2 C0 C1 C2 E F :=
  ba (ba (ba (bm h (ba (ba (ba k0 k1) k2) k)) (bm (ba (ba h0 h1) h2) k)) (bm h1 k2)) (bm h2 (ba k1 k2))
lemma lb1_ok (b a : ℝ) (h : |x| ≤ 1) : lb1 b a ≤ b*x+a*(x*x) := by
  have k := neg_abs_le (b*x); rw [abs_mul] at k; rw [← abs_mul_abs_self x,lb1,min_le_iff]
  --> k : -(|b| * |x|) ≤ b * x  ⊢ a - |b| ≤ b * x + a * (|x| * |x|) ∨ -|b| / 2 ≤ b * x + a * (|x| * |x|)
  have := abs_nonneg x; have := abs_nonneg b; have := sub_nonneg.2 h
  --> this✝¹ : 0 ≤ |x|;  this✝ : 0 ≤ |b|;  this : 0 ≤ 1 - |x|
  generalize |x| = u at *; generalize |b| = c at *
  --> u : ℝ;  h : u ≤ 1;  this✝¹ : 0 ≤ u;  this✝ : 0 ≤ 1 - u;  c : ℝ;  this : 0 ≤ c;  k : -(c * u) ≤ b * x
  --> ⊢ a - c ≤ b * x + a * (u * u) ∨ -c / 2 ≤ b * x + a * (u * u)
  rcases le_total (2*a) c with l|l <;> have l := sub_nonneg.2 l
  --> l✝ : 2 * a ≤ c;  l : 0 ≤ c - 2 * a
  · left; /-> ⊢ a - c ≤ b * x + a * (u * u) -/ linarith [show 0 ≤ c*(1-u)^2+(c-2*a)*(1-u)*(1+u) by positivity]
  --> l✝ : c ≤ 2 * a;  l : 0 ≤ 2 * a - c
  · right; /-> ⊢ -c / 2 ≤ b * x + a * (u * u) -/ linarith [show 0 ≤ c*(1-u)^2+(2*a-c)*u^2 by positivity]
lemma rsq2 {v m : ℝ} (x0 : 0 < x) (h : |1/x*v+ -1| ≤ m) (l : m < 0.98765432) : |(√v)⁻¹-(1/√x*((1/x*v+ -1)*(0.375*(1/x*v+ -1)+ -0.5))+1/√x)| ≤ 1/√x*(m^3*(0.3125/(1-m))) := by
  have v0 : 0 < v := pos_of_mul_pos_right (a := 1/x) (by linarith [(abs_le.1 h).1]) (by positivity)
  obtain ⟨u,u0,e1,e2⟩ : ∃ u : ℝ, 0 < u ∧ (√v)⁻¹ = 1/√x*u⁻¹ ∧ 1/x*v+ -1 = u^2-1 := ⟨√v/√x,by positivity,by field_simp,by rw [div_pow,sq_sqrt v0.le,sq_sqrt x0.le]; ring⟩
  rw [e2] at h ⊢; obtain ⟨m1,m2⟩ := abs_le.1 h
  --> h : |u ^ 2 - 1| ≤ m;  m1 : -m ≤ u ^ 2 - 1;  m2 : u ^ 2 - 1 ≤ m
  --> ⊢ |(√v)⁻¹ - (1 / √x * ((u ^ 2 - 1) * (0.375 * (u ^ 2 - 1) + -0.5)) + 1 / √x)| ≤ …
  have : |-((3*u^2+9*u+8)/(8*u*(1+u)^3))| ≤ 0.3125/(1-m) := by
    rw [abs_neg,abs_of_pos (by positivity),div_le_div_iff₀ (by positivity) (by linarith)]
    --> ⊢ (3 * u ^ 2 + 9 * u + 8) * (1 - m) ≤ 0.3125 * (8 * u * (1 + u) ^ 3)
    have P : 0 ≤ 3*u^2+9*u+8 := by positivity
    rcases le_total u 1 with k|k <;> have k := sub_nonneg.2 k
    --> k✝ : u ≤ 1;  k : 0 ≤ 1 - u
    · linarith [mul_le_mul_of_nonneg_left m1 P,show 0 ≤ u*(1-u)*(5+4*u+u^2) by positivity]
    --> k✝ : 1 ≤ u;  k : 0 ≤ u - 1
    · linarith [mul_nonneg (show 0 ≤ m by linarith) P,show 0 ≤ (u-1)*(5*u^3+20*u^2+29*u+16) by positivity]
  refine bg (bk (1/√x) (bm (bm (bm h h) h) this)) ?_ (by rw [abs_of_pos (by positivity)]; /-> ⊢ 1 / √x * (m ^ 3 * (0.3125 / (1 - m))) = 1 / √x * (m * m * m * (0.3125 / (1 - m))) -/ ring)
  --> ⊢ … = 1 / √x * ((u ^ 2 - 1) * (u ^ 2 - 1) * (u ^ 2 - 1) * -((3 * u ^ 2 + 9 * u + 8) / (8 * u * (1 + u) ^ 3)))
  rw [e1]; field_simp; /-> ⊢ (1 - u * ((u ^ 2 - 1) * ((u ^ 2 - 1) * 0.375 + -0.5) + 1)) * 8 * (1 + u) ^ 3 = -((u ^ 2 - 1) ^ 3 * (u * (u * 3 + 9) + 8)) -/ ring
structure Q0 (t : T5) (v : ℝ) (A : ℕ → ℝ) : Prop where
  h : |v-(A 0*(1)+A 1*(t.1.x)+A 2*(t.1.y)+A 3*(t.1.x*t.1.x)+A 4*(t.1.x*t.1.y)+A 5*(t.1.y*t.1.y))| ≤ A 6
structure Q1 (t : T5) (v : ℝ) (A : ℕ → ℝ) : Prop where
  h : |v-(A 0*(1)+A 1*(t.2.1.x)+A 2*(t.2.1.y)+A 3*(t.2.1.x*t.2.1.x)+A 4*(t.2.1.x*t.2.1.y)+A 5*(t.2.1.y*t.2.1.y))| ≤ A 6
structure Q2 (t : T5) (v : ℝ) (A : ℕ → ℝ) : Prop where
  h : |v-(A 0*(1)+A 1*(t.1.x)+A 2*(t.1.y)+A 3*(t.2.1.x)+A 4*(t.2.1.y)+A 5*(t.1.x*t.1.x)+A 6*(t.1.x*t.1.y)+A 7*(t.1.x*t.2.1.x)+A 8*(t.1.x*t.2.1.y)+A 9*(t.1.y*t.1.y)+A 10*(t.1.y*t.2.1.x)+A 11*(t.1.y*t.2.1.y)+A 12*(t.2.1.x*t.2.1.x)+A 13*(t.2.1.x*t.2.1.y)+A 14*(t.2.1.y*t.2.1.y))| ≤ A 15
structure Q3 (t : T5) (v : ℝ) (A : ℕ → ℝ) : Prop where
  h : |v-(A 0*(1)+A 1*(t.2.2.x))| ≤ A 2
lemma q4  (e : T = fun c => if c = 0 then x else if c = 1 then y else 0) (H : a = x+y*t.2.2.x) : Q3 t (a) T :=
  ⟨bg abs_zero.le (by ev [e,H] <;> ring) (by ev [e] <;> ring)⟩
structure Q4 (t : T5) (v : ℝ) (A : ℕ → ℝ) : Prop where
  h : |v-(A 0*(1)+A 1*(t.1.x)+A 2*(t.1.y)+A 3*(t.2.1.x)+A 4*(t.2.1.y)+A 5*(t.1.x*t.1.x)+A 6*(t.1.x*t.1.y)+A 7*(t.1.y*t.1.y)+A 8*(t.2.1.x*t.2.1.x)+A 9*(t.2.1.x*t.2.1.y)+A 10*(t.2.1.y*t.2.1.y))| ≤ A 11
lemma q6 (ha : Q0 t a A) (hb : Q1 t b B) (e : T = fun c => if c = 0 then (A 0)+(B 0) else if c = 1 then (A 1) else if c = 2 then (A 2) else if c = 3 then (B 1) else if c = 4 then (B 2) else if c = 5 then (A 3) else if c = 6 then (A 4) else if c = 7 then (A 5) else if c = 8 then (B 3) else if c = 9 then (B 4) else if c = 10 then (B 5) else (A 6)+(B 6))  : Q4 t (a+b) T :=
  ⟨bg (ba ha.1 hb.1) (by ev [e] <;> ring) (by ev [e] <;> ring)⟩
lemma q7 (ha : Q4 t a A) (hb : Q2 t b B) (e : T = fun c => if c = 0 then (A 0)+(B 0) else if c = 1 then (A 1)+(B 1) else if c = 2 then (A 2)+(B 2) else if c = 3 then (A 3)+(B 3) else if c = 4 then (A 4)+(B 4) else if c = 5 then (A 5)+(B 5) else if c = 6 then (A 6)+(B 6) else if c = 7 then (B 7) else if c = 8 then (B 8) else if c = 9 then (A 7)+(B 9) else if c = 10 then (B 10) else if c = 11 then (B 11) else if c = 12 then (A 8)+(B 12) else if c = 13 then (A 9)+(B 13) else if c = 14 then (A 10)+(B 14) else (A 11)+(B 15))  : Q2 t (a+b) T :=
  ⟨bg (ba ha.1 hb.1) (by ev [e] <;> ring) (by ev [e] <;> ring)⟩
lemma q8 (ha : Q3 t a A) (e : T = fun c => if c = 0 then x*(A 0)+y else if c = 1 then x*(A 1) else abs (x)*(A 2))  : Q3 t (x*a+y) T :=
  ⟨bg (bk x ha.1) (by ev [e] <;> ring) (by ev [e] <;> ring)⟩
structure Q5 (t : T5) (v : ℝ) (A : ℕ → ℝ) : Prop where
  h : |v-(A 0*(1)+A 1*(t.1.x)+A 2*(t.1.y)+A 3*(t.2.1.x)+A 4*(t.2.1.y)+A 5*(t.2.2.x)+A 6*(t.1.x*t.1.x)+A 7*(t.1.x*t.1.y)+A 8*(t.1.x*t.2.1.x)+A 9*(t.1.x*t.2.1.y)+A 10*(t.1.x*t.2.2.x)+A 11*(t.1.y*t.1.y)+A 12*(t.1.y*t.2.1.x)+A 13*(t.1.y*t.2.1.y)+A 14*(t.1.y*t.2.2.x)+A 15*(t.2.1.x*t.2.1.x)+A 16*(t.2.1.x*t.2.1.y)+A 17*(t.2.1.x*t.2.2.x)+A 18*(t.2.1.y*t.2.1.y)+A 19*(t.2.1.y*t.2.2.x))| ≤ A 20
lemma q10 (ha : Q3 t a A) (hb : Q2 t b B) (e : T = fun c => if c = 0 then (A 0)*(B 0) else if c = 1 then (A 0)*(B 1) else if c = 2 then (A 0)*(B 2) else if c = 3 then (A 0)*(B 3) else if c = 4 then (A 0)*(B 4) else if c = 5 then (A 1)*(B 0) else if c = 6 then (A 0)*(B 5) else if c = 7 then (A 0)*(B 6) else if c = 8 then (A 0)*(B 7) else if c = 9 then (A 0)*(B 8) else if c = 10 then (A 1)*(B 1) else if c = 11 then (A 0)*(B 9) else if c = 12 then (A 0)*(B 10) else if c = 13 then (A 0)*(B 11) else if c = 14 then (A 1)*(B 2) else if c = 15 then (A 0)*(B 12) else if c = 16 then (A 0)*(B 13) else if c = 17 then (A 1)*(B 3) else if c = 18 then (A 0)*(B 14) else if c = 19 then (A 1)*(B 4) else z) (H : qerr (abs ((A 0))) (abs ((A 1))) (0) (abs ((B 0))) (abs ((B 1))+abs ((B 2))+abs ((B 3))+abs ((B 4))) (abs ((B 5))+abs ((B 6))+abs ((B 7))+abs ((B 8))+abs ((B 9))+abs ((B 10))+abs ((B 11))+abs ((B 12))+abs ((B 13))+abs ((B 14))) (A 2) (B 15) = z) : Q5 t (a*b) T :=
  ⟨bg ((bq (b1 (A 0) abs_one.le) (b1 (A 1) t.2.2.hx) abs_zero.le (b1 (B 0) abs_one.le) (ba (ba (ba (b1 (B 1) t.1.hx) (b1 (B 2) t.1.hy)) (b1 (B 3) t.2.1.hx)) (b1 (B 4) t.2.1.hy)) (ba (ba (ba (ba (ba (ba (ba (ba (ba (b1 (B 5) (bu t.1.hx t.1.hx)) (b1 (B 6) (bu t.1.hx t.1.hy))) (b1 (B 7) (bu t.1.hx t.2.1.hx))) (b1 (B 8) (bu t.1.hx t.2.1.hy))) (b1 (B 9) (bu t.1.hy t.1.hy))) (b1 (B 10) (bu t.1.hy t.2.1.hx))) (b1 (B 11) (bu t.1.hy t.2.1.hy))) (b1 (B 12) (bu t.2.1.hx t.2.1.hx))) (b1 (B 13) (bu t.2.1.hx t.2.1.hy))) (b1 (B 14) (bu t.2.1.hy t.2.1.hy))) ha.1 hb.1).trans_eq H) (by ev [e] <;> ring) (by ev [e] <;> ring)⟩
lemma q11 (ha : Q2 t a A) (hb : Q5 t b B) (e : T = fun c => if c = 0 then (A 0)+(B 0) else if c = 1 then (A 1)+(B 1) else if c = 2 then (A 2)+(B 2) else if c = 3 then (A 3)+(B 3) else if c = 4 then (A 4)+(B 4) else if c = 5 then (B 5) else if c = 6 then (A 5)+(B 6) else if c = 7 then (A 6)+(B 7) else if c = 8 then (A 7)+(B 8) else if c = 9 then (A 8)+(B 9) else if c = 10 then (B 10) else if c = 11 then (A 9)+(B 11) else if c = 12 then (A 10)+(B 12) else if c = 13 then (A 11)+(B 13) else if c = 14 then (B 14) else if c = 15 then (A 12)+(B 15) else if c = 16 then (A 13)+(B 16) else if c = 17 then (B 17) else if c = 18 then (A 14)+(B 18) else if c = 19 then (B 19) else (A 15)+(B 20))  : Q5 t (a+b) T :=
  ⟨bg (ba ha.1 hb.1) (by ev [e] <;> ring) (by ev [e] <;> ring)⟩
lemma q12 (ha : Q5 t a A) : a ≤ (A 0)+(abs ((A 1))+abs ((A 2))+abs ((A 3))+abs ((A 4))+abs ((A 5))+abs ((A 6))+abs ((A 7))+abs ((A 8))+abs ((A 9))+abs ((A 10))+abs ((A 11))+abs ((A 12))+abs ((A 13))+abs ((A 14))+abs ((A 15))+abs ((A 16))+abs ((A 17))+abs ((A 18))+abs ((A 19)))+(A 20) := by linarith only [(abs_le.1 (ba (ba (ba (ba (ba (ba (ba (ba (ba (ba (ba (ba (ba (ba (ba (ba (ba (ba (ba (b1 (A 1) t.1.hx) (b1 (A 2) t.1.hy)) (b1 (A 3) t.2.1.hx)) (b1 (A 4) t.2.1.hy)) (b1 (A 5) t.2.2.hx)) (b1 (A 6) (bu t.1.hx t.1.hx))) (b1 (A 7) (bu t.1.hx t.1.hy))) (b1 (A 8) (bu t.1.hx t.2.1.hx))) (b1 (A 9) (bu t.1.hx t.2.1.hy))) (b1 (A 10) (bu t.1.hx t.2.2.hx))) (b1 (A 11) (bu t.1.hy t.1.hy))) (b1 (A 12) (bu t.1.hy t.2.1.hx))) (b1 (A 13) (bu t.1.hy t.2.1.hy))) (b1 (A 14) (bu t.1.hy t.2.2.hx))) (b1 (A 15) (bu t.2.1.hx t.2.1.hx))) (b1 (A 16) (bu t.2.1.hx t.2.1.hy))) (b1 (A 17) (bu t.2.1.hx t.2.2.hx))) (b1 (A 18) (bu t.2.1.hy t.2.1.hy))) (b1 (A 19) (bu t.2.1.hy t.2.2.hx))) ha.1)).2]

-- Left out here: 6 repetitive declarations (q13, q14, q15, …, q18).
structure Q6 (t : T5) (v : ℝ) (A : ℕ → ℝ) : Prop where
  h : |v-(A 0*(1)+A 1*(t.1.x))| ≤ A 2
lemma q20  (e : T = fun c => if c = 0 then x else if c = 1 then y else 0) (H : a = x+y*t.1.x) : Q6 t (a) T :=
  ⟨bg abs_zero.le (by ev [e,H] <;> ring) (by ev [e] <;> ring)⟩
structure Q7 (t : T5) (v : ℝ) (A : ℕ → ℝ) : Prop where
  h : |v-(A 0*(1)+A 1*(t.2.1.x))| ≤ A 2
lemma q22  (e : T = fun c => if c = 0 then x else if c = 1 then y else 0) (H : a = x+y*t.2.1.x) : Q7 t (a) T :=
  ⟨bg abs_zero.le (by ev [e,H] <;> ring) (by ev [e] <;> ring)⟩
structure Q8 (t : T5) (v : ℝ) (A : ℕ → ℝ) : Prop where
  h : |v-(A 0*(1)+A 1*(t.1.y)+A 2*(t.2.1.y))| ≤ A 3
lemma q24  (e : T = fun c => if c = 0 then x else if c = 1 then y else if c = 2 then z else 0) (H : a = x+y*t.1.y+z*t.2.1.y) : Q8 t (a) T :=
  ⟨bg abs_zero.le (by ev [e,H] <;> ring) (by ev [e] <;> ring)⟩
structure Q9 (t : T5) (v : ℝ) (A : ℕ → ℝ) : Prop where
  h : |v-(A 0*(1)+A 1*(t.1.x)+A 2*(t.2.1.x))| ≤ A 3
lemma q26 (ha : Q6 t a A) (hb : Q7 t b B) (e : T = fun c => if c = 0 then (A 0)-(B 0) else if c = 1 then (A 1) else if c = 2 then -(B 1) else (A 2)+(B 2))  : Q9 t (a-b) T :=
  ⟨bg (bs ha.1 hb.1) (by ev [e] <;> ring) (by ev [e] <;> ring)⟩
structure Q10 (t : T5) (v : ℝ) (A : ℕ → ℝ) : Prop where
  h : |v-(A 0*(1)+A 1*(t.1.x)+A 2*(t.2.2.x)+A 3*(t.1.x*t.2.2.x))| ≤ A 4
lemma q28 (ha : Q6 t a A) (hb : Q3 t b B) (e : T = fun c => if c = 0 then (A 0)*(B 0) else if c = 1 then (A 1)*(B 0) else if c = 2 then (A 0)*(B 1) else if c = 3 then (A 1)*(B 1) else z) (H : qerr (abs ((A 0))) (abs ((A 1))) (0) (abs ((B 0))) (abs ((B 1))) (0) (A 2) (B 2) = z) : Q10 t (a*b) T :=
  ⟨bg ((bq (b1 (A 0) abs_one.le) (b1 (A 1) t.1.hx) abs_zero.le (b1 (B 0) abs_one.le) (b1 (B 1) t.2.2.hx) abs_zero.le ha.1 hb.1).trans_eq H) (by ev [e] <;> ring) (by ev [e] <;> ring)⟩
structure Q11 (t : T5) (v : ℝ) (A : ℕ → ℝ) : Prop where
  h : |v-(A 0*(1)+A 1*(t.2.1.x)+A 2*(t.2.2.x)+A 3*(t.2.1.x*t.2.2.x))| ≤ A 4
lemma q30 (ha : Q7 t a A) (hb : Q3 t b B) (e : T = fun c => if c = 0 then (A 0)*(B 0) else if c = 1 then (A 1)*(B 0) else if c = 2 then (A 0)*(B 1) else if c = 3 then (A 1)*(B 1) else z) (H : qerr (abs ((A 0))) (abs ((A 1))) (0) (abs ((B 0))) (abs ((B 1))) (0) (A 2) (B 2) = z) : Q11 t (a*b) T := …  -- left out, as it's much like another proof
structure Q12 (t : T5) (v : ℝ) (A : ℕ → ℝ) : Prop where
  h : |v-(A 0*(1)+A 1*(t.1.x)+A 2*(t.2.1.x)+A 3*(t.2.2.x)+A 4*(t.2.1.x*t.2.2.x))| ≤ A 5
lemma q32 (ha : Q9 t a A) (hb : Q11 t b B) (e : T = fun c => if c = 0 then (A 0)+(B 0) else if c = 1 then (A 1) else if c = 2 then (A 2)+(B 1) else if c = 3 then (B 2) else if c = 4 then (B 3) else (A 3)+(B 4))  : Q12 t (a+b) T :=
  ⟨bg (ba ha.1 hb.1) (by ev [e] <;> ring) (by ev [e] <;> ring)⟩
structure Q13 (t : T5) (v : ℝ) (A : ℕ → ℝ) : Prop where
  h : |v-(A 0*(1)+A 1*(t.1.x)+A 2*(t.2.1.x)+A 3*(t.2.2.x)+A 4*(t.1.x*t.2.2.x))| ≤ A 5
lemma q34 (ha : Q10 t a A) (hb : Q9 t b B) (e : T = fun c => if c = 0 then (A 0)-(B 0) else if c = 1 then (A 1)-(B 1) else if c = 2 then -(B 2) else if c = 3 then (A 2) else if c = 4 then (A 3) else (A 4)+(B 3))  : Q13 t (a-b) T :=
  ⟨bg (bs ha.1 hb.1) (by ev [e] <;> ring) (by ev [e] <;> ring)⟩
structure Q14 (t : T5) (v : ℝ) (A : ℕ → ℝ) : Prop where
  h : |v-(A 0*(1)+A 1*(t.1.x)+A 2*(t.2.1.x)+A 3*(t.2.2.x)+A 4*(t.1.x*t.1.x)+A 5*(t.1.x*t.2.1.x)+A 6*(t.1.x*t.2.2.x)+A 7*(t.2.1.x*t.2.2.x))| ≤ A 8
lemma q36 (ha : Q6 t a A) (hb : Q12 t b B) (e : T = fun c => if c = 0 then (A 0)*(B 0) else if c = 1 then (A 0)*(B 1)+(A 1)*(B 0) else if c = 2 then (A 0)*(B 2) else if c = 3 then (A 0)*(B 3) else if c = 4 then (A 1)*(B 1) else if c = 5 then (A 1)*(B 2) else if c = 6 then (A 1)*(B 3) else if c = 7 then (A 0)*(B 4) else z) (H : qerr (abs ((A 0))) (abs ((A 1))) (0) (abs ((B 0))) (abs ((B 1))+abs ((B 2))+abs ((B 3))) (abs ((B 4))) (A 2) (B 5) = z) : Q14 t (a*b) T :=
  ⟨bg ((bq (b1 (A 0) abs_one.le) (b1 (A 1) t.1.hx) abs_zero.le (b1 (B 0) abs_one.le) (ba (ba (b1 (B 1) t.1.hx) (b1 (B 2) t.2.1.hx)) (b1 (B 3) t.2.2.hx)) (b1 (B 4) (bu t.2.1.hx t.2.2.hx)) ha.1 hb.1).trans_eq H) (by ev [e] <;> ring) (by ev [e] <;> ring)⟩
structure Q15 (t : T5) (v : ℝ) (A : ℕ → ℝ) : Prop where
  h : |v-(A 0*(1)+A 1*(t.1.x)+A 2*(t.2.1.x)+A 3*(t.2.2.x)+A 4*(t.1.x*t.2.1.x)+A 5*(t.1.x*t.2.2.x)+A 6*(t.2.1.x*t.2.1.x)+A 7*(t.2.1.x*t.2.2.x))| ≤ A 8
lemma q38 (ha : Q7 t a A) (hb : Q13 t b B) (e : T = fun c => if c = 0 then (A 0)*(B 0) else if c = 1 then (A 0)*(B 1) else if c = 2 then (A 0)*(B 2)+(A 1)*(B 0) else if c = 3 then (A 0)*(B 3) else if c = 4 then (A 1)*(B 1) else if c = 5 then (A 0)*(B 4) else if c = 6 then (A 1)*(B 2) else if c = 7 then (A 1)*(B 3) else z) (H : qerr (abs ((A 0))) (abs ((A 1))) (0) (abs ((B 0))) (abs ((B 1))+abs ((B 2))+abs ((B 3))) (abs ((B 4))) (A 2) (B 5) = z) : Q15 t (a*b) T := …  -- left out, as it's much like another proof
structure Q16 (t : T5) (v : ℝ) (A : ℕ → ℝ) : Prop where
  h : |v-(A 0*(1)+A 1*(t.1.x)+A 2*(t.2.1.x)+A 3*(t.2.2.x)+A 4*(t.1.x*t.1.x)+A 5*(t.1.x*t.2.1.x)+A 6*(t.1.x*t.2.2.x)+A 7*(t.2.1.x*t.2.1.x)+A 8*(t.2.1.x*t.2.2.x))| ≤ A 9
lemma q40 (ha : Q14 t a A) (hb : Q15 t b B) (e : T = fun c => if c = 0 then (A 0)+(B 0) else if c = 1 then (A 1)+(B 1) else if c = 2 then (A 2)+(B 2) else if c = 3 then (A 3)+(B 3) else if c = 4 then (A 4) else if c = 5 then (A 5)+(B 4) else if c = 6 then (A 6)+(B 5) else if c = 7 then (B 6) else if c = 8 then (A 7)+(B 7) else (A 8)+(B 8))  : Q16 t (a+b) T :=
  ⟨bg (ba ha.1 hb.1) (by ev [e] <;> ring) (by ev [e] <;> ring)⟩
structure Q17 (t : T5) (v : ℝ) (A : ℕ → ℝ) : Prop where
  h : |v-(A 0*(1)+A 1*(t.1.y)+A 2*(t.2.1.y)+A 3*(t.1.y*t.1.y)+A 4*(t.1.y*t.2.1.y)+A 5*(t.2.1.y*t.2.1.y))| ≤ A 6
lemma q42 (ha : Q8 t a A) (hb : Q8 t b B) (e : T = fun c => if c = 0 then (A 0)*(B 0) else if c = 1 then (A 0)*(B 1)+(A 1)*(B 0) else if c = 2 then (A 0)*(B 2)+(A 2)*(B 0) else if c = 3 then (A 1)*(B 1) else if c = 4 then (A 1)*(B 2)+(A 2)*(B 1) else if c = 5 then (A 2)*(B 2) else z) (H : qerr (abs ((A 0))) (abs ((A 1))+abs ((A 2))) (0) (abs ((B 0))) (abs ((B 1))+abs ((B 2))) (0) (A 3) (B 3) = z) : Q17 t (a*b) T :=
  ⟨bg ((bq (b1 (A 0) abs_one.le) (ba (b1 (A 1) t.1.hy) (b1 (A 2) t.2.1.hy)) abs_zero.le (b1 (B 0) abs_one.le) (ba (b1 (B 1) t.1.hy) (b1 (B 2) t.2.1.hy)) abs_zero.le ha.1 hb.1).trans_eq H) (by ev [e] <;> ring) (by ev [e] <;> ring)⟩
structure Q18 (t : T5) (v : ℝ) (A : ℕ → ℝ) : Prop where
  h : |v-(A 0*(1)+A 1*(t.1.x)+A 2*(t.1.y)+A 3*(t.2.1.x)+A 4*(t.2.1.y)+A 5*(t.2.2.x)+A 6*(t.1.x*t.1.x)+A 7*(t.1.x*t.2.1.x)+A 8*(t.1.x*t.2.2.x)+A 9*(t.1.y*t.1.y)+A 10*(t.1.y*t.2.1.y)+A 11*(t.2.1.x*t.2.1.x)+A 12*(t.2.1.x*t.2.2.x)+A 13*(t.2.1.y*t.2.1.y))| ≤ A 14
lemma q44 (ha : Q16 t a A) (hb : Q17 t b B) (e : T = fun c => if c = 0 then (A 0)+(B 0) else if c = 1 then (A 1) else if c = 2 then (B 1) else if c = 3 then (A 2) else if c = 4 then (B 2) else if c = 5 then (A 3) else if c = 6 then (A 4) else if c = 7 then (A 5) else if c = 8 then (A 6) else if c = 9 then (B 3) else if c = 10 then (B 4) else if c = 11 then (A 7) else if c = 12 then (A 8) else if c = 13 then (B 5) else (A 9)+(B 6))  : Q18 t (a+b) T :=
  ⟨bg (ba ha.1 hb.1) (by ev [e] <;> ring) (by ev [e] <;> ring)⟩
lemma q45 (ha : Q18 t a A) (e : T = fun c => if c = 0 then x*(A 0)+y else if c = 1 then x*(A 1) else if c = 2 then x*(A 2) else if c = 3 then x*(A 3) else if c = 4 then x*(A 4) else if c = 5 then x*(A 5) else if c = 6 then x*(A 6) else if c = 7 then x*(A 7) else if c = 8 then x*(A 8) else if c = 9 then x*(A 9) else if c = 10 then x*(A 10) else if c = 11 then x*(A 11) else if c = 12 then x*(A 12) else if c = 13 then x*(A 13) else abs (x)*(A 14))  : Q18 t (x*a+y) T :=
  ⟨bg (bk x ha.1) (by ev [e] <;> ring) (by ev [e] <;> ring)⟩
lemma q46 (ha : Q18 t a A) : |a| ≤ (abs ((A 0))+abs ((A 1))+abs ((A 2))+abs ((A 3))+abs ((A 4))+abs ((A 5))+abs ((A 6))+abs ((A 7))+abs ((A 8))+abs ((A 9))+abs ((A 10))+abs ((A 11))+abs ((A 12))+abs ((A 13)))+(A 14) := bg (ba (ba (ba (ba (ba (ba (ba (ba (ba (ba (ba (ba (ba (ba (b1 (A 0) abs_one.le) (b1 (A 1) t.1.hx)) (b1 (A 2) t.1.hy)) (b1 (A 3) t.2.1.hx)) (b1 (A 4) t.2.1.hy)) (b1 (A 5) t.2.2.hx)) (b1 (A 6) (bu t.1.hx t.1.hx))) (b1 (A 7) (bu t.1.hx t.2.1.hx))) (b1 (A 8) (bu t.1.hx t.2.2.hx))) (b1 (A 9) (bu t.1.hy t.1.hy))) (b1 (A 10) (bu t.1.hy t.2.1.hy))) (b1 (A 11) (bu t.2.1.hx t.2.1.hx))) (b1 (A 12) (bu t.2.1.hx t.2.2.hx))) (b1 (A 13) (bu t.2.1.hy t.2.1.hy))) ha.1) (by ring) rfl
lemma q47 (ha : Q18 t a A) (e : T = fun c => if c = 0 then x*(A 0)+y else if c = 1 then x*(A 1) else if c = 2 then x*(A 2) else if c = 3 then x*(A 3) else if c = 4 then x*(A 4) else if c = 5 then x*(A 5) else if c = 6 then x*(A 6) else if c = 7 then x*(A 7) else if c = 8 then x*(A 8) else if c = 9 then x*(A 9) else if c = 10 then x*(A 10) else if c = 11 then x*(A 11) else if c = 12 then x*(A 12) else if c = 13 then x*(A 13) else abs (x)*(A 14))  : Q18 t (x*a+y) T :=
  ⟨bg (bk x ha.1) (by ev [e] <;> ring) (by ev [e] <;> ring)⟩
structure Q19 (t : T5) (v : ℝ) (A : ℕ → ℝ) : Prop where
  h : |v-(A 0*(1)+A 1*(t.1.x)+A 2*(t.1.y)+A 3*(t.2.1.x)+A 4*(t.2.1.y)+A 5*(t.2.2.x)+A 6*(t.1.x*t.1.x)+A 7*(t.1.x*t.1.y)+A 8*(t.1.x*t.2.1.x)+A 9*(t.1.x*t.2.1.y)+A 10*(t.1.x*t.2.2.x)+A 11*(t.1.y*t.1.y)+A 12*(t.1.y*t.2.1.x)+A 13*(t.1.y*t.2.1.y)+A 14*(t.1.y*t.2.2.x)+A 15*(t.2.1.x*t.2.1.x)+A 16*(t.2.1.x*t.2.1.y)+A 17*(t.2.1.x*t.2.2.x)+A 18*(t.2.1.y*t.2.1.y)+A 19*(t.2.1.y*t.2.2.x)+A 20*(t.2.2.x*t.2.2.x))| ≤ A 21
lemma q49 (ha : Q18 t a A) (hb : Q18 t b B) (e : T = fun c => if c = 0 then (A 0)*(B 0) else if c = 1 then (A 0)*(B 1)+(A 1)*(B 0) else if c = 2 then (A 0)*(B 2)+(A 2)*(B 0) else if c = 3 then (A 0)*(B 3)+(A 3)*(B 0) else if c = 4 then (A 0)*(B 4)+(A 4)*(B 0) else if c = 5 then (A 0)*(B 5)+(A 5)*(B 0) else if c = 6 then (A 0)*(B 6)+(A 1)*(B 1)+(A 6)*(B 0) else if c = 7 then (A 1)*(B 2)+(A 2)*(B 1) else if c = 8 then (A 0)*(B 7)+(A 1)*(B 3)+(A 3)*(B 1)+(A 7)*(B 0) else if c = 9 then (A 1)*(B 4)+(A 4)*(B 1) else if c = 10 then (A 0)*(B 8)+(A 1)*(B 5)+(A 5)*(B 1)+(A 8)*(B 0) else if c = 11 then (A 0)*(B 9)+(A 2)*(B 2)+(A 9)*(B 0) else if c = 12 then (A 2)*(B 3)+(A 3)*(B 2) else if c = 13 then (A 0)*(B 10)+(A 2)*(B 4)+(A 4)*(B 2)+(A 10)*(B 0) else if c = 14 then (A 2)*(B 5)+(A 5)*(B 2) else if c = 15 then (A 0)*(B 11)+(A 3)*(B 3)+(A 11)*(B 0) else if c = 16 then (A 3)*(B 4)+(A 4)*(B 3) else if c = 17 then (A 0)*(B 12)+(A 3)*(B 5)+(A 5)*(B 3)+(A 12)*(B 0) else if c = 18 then (A 0)*(B 13)+(A 4)*(B 4)+(A 13)*(B 0) else if c = 19 then (A 4)*(B 5)+(A 5)*(B 4) else if c = 20 then (A 5)*(B 5) else z) (H : qerr (abs ((A 0))) (abs ((A 1))+abs ((A 2))+abs ((A 3))+abs ((A 4))+abs ((A 5))) (abs ((A 6))+abs ((A 7))+abs ((A 8))+abs ((A 9))+abs ((A 10))+abs ((A 11))+abs ((A 12))+abs ((A 13))) (abs ((B 0))) (abs ((B 1))+abs ((B 2))+abs ((B 3))+abs ((B 4))+abs ((B 5))) (abs ((B 6))+abs ((B 7))+abs ((B 8))+abs ((B 9))+abs ((B 10))+abs ((B 11))+abs ((B 12))+abs ((B 13))) (A 14) (B 14) = z) : Q19 t (a*b) T := …  -- left out, as it's much like another proof
lemma q50 (ha : Q19 t a A) (e : T = fun c => if c = 0 then x*(A 0)+y else if c = 1 then x*(A 1) else if c = 2 then x*(A 2) else if c = 3 then x*(A 3) else if c = 4 then x*(A 4) else if c = 5 then x*(A 5) else if c = 6 then x*(A 6) else if c = 7 then x*(A 7) else if c = 8 then x*(A 8) else if c = 9 then x*(A 9) else if c = 10 then x*(A 10) else if c = 11 then x*(A 11) else if c = 12 then x*(A 12) else if c = 13 then x*(A 13) else if c = 14 then x*(A 14) else if c = 15 then x*(A 15) else if c = 16 then x*(A 16) else if c = 17 then x*(A 17) else if c = 18 then x*(A 18) else if c = 19 then x*(A 19) else if c = 20 then x*(A 20) else abs (x)*(A 21))  : Q19 t (x*a+y) T :=
  ⟨bg (bk x ha.1) (by ev [e] <;> ring) (by ev [e] <;> ring)⟩
lemma q51 (ha : Q19 t a A) (e : T = fun c => if c = 0 then (A 0) else if c = 1 then (A 1) else if c = 2 then (A 2) else if c = 3 then (A 3) else if c = 4 then (A 4) else if c = 5 then (A 5) else if c = 6 then (A 6) else if c = 7 then (A 7) else if c = 8 then (A 8) else if c = 9 then (A 9) else if c = 10 then (A 10) else if c = 11 then (A 11) else if c = 12 then (A 12) else if c = 13 then (A 13) else if c = 14 then (A 14) else if c = 15 then (A 15) else if c = 16 then (A 16) else if c = 17 then (A 17) else if c = 18 then (A 18) else if c = 19 then (A 19) else if c = 20 then (A 20) else (A 21)+x) (H : |b-a| ≤ x) : Q19 t (b) T :=
  ⟨bg (ba ha.1 H) (by ev [e] <;> ring) (by ev [e] <;> ring)⟩
structure Q20 (t : T5) (v : ℝ) (A : ℕ → ℝ) : Prop where
  h : |v-(A 0*(1)+A 1*(t.1.x)+A 2*(t.1.y)+A 3*(t.2.1.x)+A 4*(t.2.2.x)+A 5*(t.1.x*t.1.x)+A 6*(t.1.x*t.1.y)+A 7*(t.1.x*t.2.1.x)+A 8*(t.1.x*t.2.2.x)+A 9*(t.1.y*t.1.y)+A 10*(t.1.y*t.2.1.x)+A 11*(t.1.y*t.2.2.x)+A 12*(t.2.1.x*t.2.2.x))| ≤ A 13
lemma q53 (ha : Q0 t a A) (hb : Q12 t b B) (e : T = fun c => if c = 0 then (A 0)*(B 0) else if c = 1 then (A 0)*(B 1)+(A 1)*(B 0) else if c = 2 then (A 2)*(B 0) else if c = 3 then (A 0)*(B 2) else if c = 4 then (A 0)*(B 3) else if c = 5 then (A 1)*(B 1)+(A 3)*(B 0) else if c = 6 then (A 2)*(B 1)+(A 4)*(B 0) else if c = 7 then (A 1)*(B 2) else if c = 8 then (A 1)*(B 3) else if c = 9 then (A 5)*(B 0) else if c = 10 then (A 2)*(B 2) else if c = 11 then (A 2)*(B 3) else if c = 12 then (A 0)*(B 4) else z) (H : qerr (abs ((A 0))) (abs ((A 1))+abs ((A 2))) (abs ((A 3))+abs ((A 4))+abs ((A 5))) (abs ((B 0))) (abs ((B 1))+abs ((B 2))+abs ((B 3))) (abs ((B 4))) (A 6) (B 5) = z) : Q20 t (a*b) T := …  -- left out, as it's much like another proof
structure Q21 (t : T5) (v : ℝ) (A : ℕ → ℝ) : Prop where
  h : |v-(A 0*(1)+A 1*(t.1.x)+A 2*(t.2.1.x)+A 3*(t.2.1.y)+A 4*(t.2.2.x)+A 5*(t.1.x*t.2.1.x)+A 6*(t.1.x*t.2.1.y)+A 7*(t.1.x*t.2.2.x)+A 8*(t.2.1.x*t.2.1.x)+A 9*(t.2.1.x*t.2.1.y)+A 10*(t.2.1.x*t.2.2.x)+A 11*(t.2.1.y*t.2.1.y)+A 12*(t.2.1.y*t.2.2.x))| ≤ A 13
lemma q55 (ha : Q1 t a A) (hb : Q13 t b B) (e : T = fun c => if c = 0 then (A 0)*(B 0) else if c = 1 then (A 0)*(B 1) else if c = 2 then (A 0)*(B 2)+(A 1)*(B 0) else if c = 3 then (A 2)*(B 0) else if c = 4 then (A 0)*(B 3) else if c = 5 then (A 1)*(B 1) else if c = 6 then (A 2)*(B 1) else if c = 7 then (A 0)*(B 4) else if c = 8 then (A 1)*(B 2)+(A 3)*(B 0) else if c = 9 then (A 2)*(B 2)+(A 4)*(B 0) else if c = 10 then (A 1)*(B 3) else if c = 11 then (A 5)*(B 0) else if c = 12 then (A 2)*(B 3) else z) (H : qerr (abs ((A 0))) (abs ((A 1))+abs ((A 2))) (abs ((A 3))+abs ((A 4))+abs ((A 5))) (abs ((B 0))) (abs ((B 1))+abs ((B 2))+abs ((B 3))) (abs ((B 4))) (A 6) (B 5) = z) : Q21 t (a*b) T :=
  ⟨bg ((bq (b1 (A 0) abs_one.le) (ba (b1 (A 1) t.2.1.hx) (b1 (A 2) t.2.1.hy)) (ba (ba (b1 (A 3) (bu t.2.1.hx t.2.1.hx)) (b1 (A 4) (bu t.2.1.hx t.2.1.hy))) (b1 (A 5) (bu t.2.1.hy t.2.1.hy))) (b1 (B 0) abs_one.le) (ba (ba (b1 (B 1) t.1.hx) (b1 (B 2) t.2.1.hx)) (b1 (B 3) t.2.2.hx)) (b1 (B 4) (bu t.1.hx t.2.2.hx)) ha.1 hb.1).trans_eq H) (by ev [e] <;> ring) (by ev [e] <;> ring)⟩

-- Left out here: 13 repetitive declarations (Q22, q57, q58, …, q68).
lemma q69 (ha : Q19 t a A) : A 0+lb1 (A 1) (A 6)+lb1 (A 2) (A 11)+lb1 (A 3) (A 15)+lb1 (A 4) (A 18)+lb1 (A 5) (A 20)-(abs ((A 7))+abs ((A 8))+abs ((A 9))+abs ((A 10))+abs ((A 12))+abs ((A 13))+abs ((A 14))+abs ((A 16))+abs ((A 17))+abs ((A 19)))-(A 21) ≤ a := by linarith only [(abs_le.1 (ba (ba (ba (ba (ba (ba (ba (ba (ba (ba (b1 (A 7) (bu t.1.hx t.1.hy)) (b1 (A 8) (bu t.1.hx t.2.1.hx))) (b1 (A 9) (bu t.1.hx t.2.1.hy))) (b1 (A 10) (bu t.1.hx t.2.2.hx))) (b1 (A 12) (bu t.1.hy t.2.1.hx))) (b1 (A 13) (bu t.1.hy t.2.1.hy))) (b1 (A 14) (bu t.1.hy t.2.2.hx))) (b1 (A 16) (bu t.2.1.hx t.2.1.hy))) (b1 (A 17) (bu t.2.1.hx t.2.2.hx))) (b1 (A 19) (bu t.2.1.hy t.2.2.hx))) ha.1)).1,lb1_ok (A 1) (A 6) t.1.hx,lb1_ok (A 2) (A 11) t.1.hy,lb1_ok (A 3) (A 15) t.2.1.hx,lb1_ok (A 4) (A 18) t.2.1.hy,lb1_ok (A 5) (A 20) t.2.2.hx]
end
def pl2 (t : T2) (A : ℕ → ℝ) := A 0+H1 t A+H2 t A
lemma pf_enc (g k) : ∀ t, At k p t → p ∈ Bx k → |FF (fg g) p-pl2 t (pf k g)| ≤ pe k g := by
  induction k using Nat.strong_induction_on with | _ k ih => ?_
  --> ih : ∀ m < k, ∀ (t : T2), At m p t → p ∈ Bx m → |FF (fg g) p - pl2 t (pf m g)| ≤ pe m g
  intro t a m
  --> t : T2;  a : At k p t;  m : p ∈ Bx k
  by_cases c : hs k = 0 ∧ 2 ≤ kd k ∧ lc k < k ∧ uc k < k
  --> c : hs k = 0 ∧ 2 ≤ kd k ∧ lc k < k ∧ uc k < k
  · have S := spl a.n c.2.1
    --> S : Spl k
    have H (l) (h : l < k) (m : p ∈ Bx l) : |FF (fg g) p-pl2 t (pf k g)| ≤ pe l g+dev k l g := by
      obtain ⟨u,b⟩ := (Bx_c m).at (h.trans a.n)
      --> u : T2;  b : At l p u
      obtain ⟨ex,ey⟩ := b.rel a
      --> ex : t.x = (rc l - rc k) / hr k + hr l / hr k * u.x
      --> ey : t.y = (zc l - zc k) / hz k + hz l / hz k * u.y
      unfold dev
      --> ⊢ |FF (fg g) p - pl2 t (pf k g)| ≤ pe l g + ∑ c ∈ Finset.range 6, |pf l g c - res3 c ((rc l - rc k) / hr k) ((zc l - zc k) / hz k) (hr l / hr k) (hz l / hz k) (pf k g 0) (pf k g 1) (pf k g 2) (pf k g 3) (pf k g 4) (pf k g 5) 0 0 0 0 0|
      generalize (rc l-rc k)/hr k = x,(zc l-zc k)/hz k = y,hr l/hr k = v,hz l/hz k = w at *
      --> x y v w : ℝ;  ex : t.x = x + v * u.x;  ey : t.y = y + w * u.y
      --> ⊢ |FF (fg g) p - pl2 t (pf k g)| ≤ pe l g + ∑ c ∈ Finset.range 6, |pf l g c - res3 c x y v w (pf k g 0) (pf k g 1) (pf k g 2) (pf k g 3) (pf k g 4) (pf k g 5) 0 0 0 0 0|
      let D (c) := pf l g c-res3 c x y v w (pf k g 0) (pf k g 1) (pf k g 2) (pf k g 3) (pf k g 4) (pf k g 5) 0 0 0 0 0
      exact bg (ba (ih l h u b m) (ba (ba (le_refl |D 0|) (H1b u D)) (H2b u D))) (by ev [pl2,H1,H2,D,res3,ex,ey]; ring) (by simp only [Finset.sum_range_succ,Finset.sum_range_zero,D]; ring)
    rw [S.un] at m; rw [pe,if_pos c,le_max_iff]; /-> m : p ∈ Bx (lc k) ∪ Bx (uc k)  ⊢ |FF (fg g) p - pl2 t (pf k g)| ≤ pe (lc k) g + dev k (lc k) g ∨ |FF (fg g) p - pl2 t (pf k g)| ≤ pe (uc k) g + dev k (uc k) g -/ exact Or.imp (H _ S.l) (H _ S.u) m
  --> c : ¬(hs k = 0 ∧ 2 ≤ kd k ∧ lc k < k ∧ uc k < k)
  · have S := src a.n (by by_contra h; have S := spl a.n (by omega); /-> h : ¬(hs k ≠ 0 ∨ kd k < 2);  S : Spl k  ⊢ False -/ exact c ⟨by omega,by omega,S.l,S.u⟩)
    --> S : Src k
    have e (x) : pf k g x = p0 k g x := by rw [pf,if_neg c]
    have T {x : ℝ} (h : |x| ≤ 1) : |x^3-0.75*x| ≤ 1/4 := by
      rw [abs_le] at h ⊢; /-> h : -1 ≤ x ∧ x ≤ 1  ⊢ -(1 / 4) ≤ x ^ 3 - 0.75 * x ∧ x ^ 3 - 0.75 * x ≤ 1 / 4 -/ constructor <;> linarith [mul_le_mul_of_nonneg_right h.1 (sq_nonneg (2*x-1)),mul_le_mul_of_nonneg_right h.2 (sq_nonneg (2*x+1))]
    rw [pe,if_neg c]; ev [pl2,H1,H2,e,p0,p1,eco]
    --> ⊢ |FF (fg g) p - (rs k (fg g) 0 + ((rs k (fg g) 1 + 0.75 * rs k (fg g) 6 + 0.5 * rs k (fg g) 8) * t.x + (rs k (fg g) 2 + 0.75 * rs k (fg g) 9 + 0.5 * rs k (fg g) 7) * t.y) + (rs k (fg g) 3 * (t.x * t.x) + rs k (fg g) 4 * (t.x * t.y) + rs k (fg g) 5 * (t.y * t.y)))| ≤ (|rs k (fg g) 6| + |rs k (fg g) 9|) / 4 + (|rs k (fg g) 7| + |rs k (fg g) 8|) / 2 + rs k (fg g) 10
    have h := ((rs_enc S a m).1 (fg g)).1; generalize rs k (fg g) = A at *
    --> A : ℕ → ℝ;  h : |FF (fg g) p - pol t A| ≤ A 10
    --> ⊢ |FF (fg g) p - (A 0 + ((A 1 + 0.75 * A 6 + 0.5 * A 8) * t.x + (A 2 + 0.75 * A 9 + 0.5 * A 7) * t.y) + (A 3 * (t.x * t.x) + A 4 * (t.x * t.y) + A 5 * (t.y * t.y)))| ≤ (|A 6| + |A 9|) / 4 + (|A 7| + |A 8|) / 2 + A 10
    exact bg (ba (ba (ba (ba h (bk (A 6) (T t.hx))) (bk (A 9) (T t.hy))) (bk (A 7) (bm (sqc t.hx) t.hy))) (bk (A 8) (bm (sqc t.hy) t.hx))) (by unfold pol H1 H2 H3; ring) (by ring)
lemma pf_rad {t} (a : At k p t) (m : p ∈ Bx k) (g) : |FF (fg g) p-pf k g 0| ≤ prd k g :=
  bg (ba (ba (H1b t (pf k g)) (H2b t (pf k g))) (pf_enc g k t a m)) (by unfold pl2; ring) rfl
def KK (p q : P2) (e : ℝ) := FF 8 p+FF 8 q+∑ f ∈ .range nE, FF (9+f) p*FF (9+f) q+(1-e)*∑ f ∈ .range nO, FF (9+nE+f) p*FF (9+nE+f) q
def ds (p q : P2) (e : ℝ) := √((p.1-q.1)^2+(p.2-q.2)^2+2*(p.1*q.1*e))
def NN (p q : P2) (e : ℝ) := (Fl 1 p-Fl 1 q)*(p.1-q.1)+(Fl 2 p-Fl 2 q)*(p.2-q.2)+(Fl 1 p*q.1+Fl 1 q*p.1)*e
def vv (p q : P2) (e : ℝ) := (ds p q e)⁻¹*(Fl 0 p+Fl 0 q+mu2+NN p q e*(ds p q e)⁻¹^2)
lemma FF_l {f} (h : f < 8) (p) : FF f p = Fl f p := if_pos h
lemma pair_tm {t : T5} {x e h : ℝ} (a : At i p t.1) (b : At j q t.2.1) (m : p ∈ Bx i) (n : q ∈ Bx j) (ex : x = e+h*t.2.2.x) :
    KK p q x ≤ nk i j e h ∧ (0 < pv i j e h → KK p q x ≤ vv p q x) := by
  have PL (g) : Q0 t (FF (fg g) p) (pq i g) := ⟨bg (pf_enc g i _ a m) (by ev [pq,pl2,H1,H2]; ring) (by ev [pq])⟩
  have PR (g) : Q1 t (FF (fg g) q) (pq j g) := ⟨bg (pf_enc g j _ b n) (by ev [pq,pl2,H1,H2]; ring) (by ev [pq])⟩
  have KO (g) : Q2 t (FF (fg g) p*FF (fg g) q) (ko i j g) := ⟨bg (bq (le_refl |pf i g 0|) (H1b t.1 (pf i g)) (H2b t.1 (pf i g)) (le_refl |pf j g 0|) (H1b t.2.1 (pf j g)) (H2b t.2.1 (pf j g)) (pf_enc g i _ a m) (pf_enc g j _ b n)) (by ev [ko,pq,pl2,H1,H2]; ring) (by ev [ko,pq,pn,n1,n2,qerr])⟩
  have KS (o n) : Q2 t (∑ f ∈ .range n, FF (fg (o+f)) p*FF (fg (o+f)) q) (ks i j o n) := by
    induction n with
    --> n : q ∈ Bx j  ⊢ Q2 t (∑ f ∈ Finset.range 0, FF (fg (o + f)) p * FF (fg (o + f)) q) (ks i j o 0)
    | zero => constructor; simp [ks]
    --> ih : Q2 t (∑ f ∈ Finset.range n, FF (fg (o + f)) p * FF (fg (o + f)) q) (ks i j o n)
    --> ⊢ Q2 t (∑ f ∈ Finset.range (n + 1), FF (fg (o + f)) p * FF (fg (o + f)) q) (ks i j o (n + 1))
    | succ n ih => exact ⟨bg (ba ih.1 (KO (o+n)).1) (by simp only [ks,Finset.sum_range_succ]; ring) (Finset.sum_range_succ _ _)⟩
  have oe {v A B} (e : B = A) (h : Q2 t v A) : Q2 t v B := e ▸ h
  have Hz : p.2-q.2 = zc i-zc j+hz i*t.1.y+ -hz j*t.2.1.y := by rw [a.y.1,b.y.1]; /-> ⊢ zc i + hz i * t.1.y - (zc j + hz j * t.2.1.y) = zc i - zc j + hz i * t.1.y + -hz j * t.2.1.y -/ ring
  have g1 (f) : fg (4+f) = 9+f := by unfold fg; /-> ⊢ (if 4 + f < 3 then 4 + f else 4 + f + 5) = 9 + f -/ split_ifs <;> omega
  have g2 (f) : fg (4+nE+f) = 9+nE+f := by unfold fg; /-> ⊢ (if 4 + nE + f < 3 then 4 + nE + f else 4 + nE + f + 5) = 9 + nE + f -/ split_ifs <;> omega
  have g3 : fg 3 = 8 := rfl
  have g4 (p) : FF (fg 0) p = Fl 0 p ∧ FF (fg 1) p = Fl 1 p ∧ FF (fg 2) p = Fl 2 p := by simp [fg,FF]
  constructor
  --> ⊢ KK p q x ≤ nk i j e h
  · unfold nk
    peels KA KB T0 T1 T2 T3 T4 T5
    --> KA : ℕ → ℝ;  eKA : KA = fun c => ks i j 4 nE c;  KB : ℕ → ℝ;  eKB : KB = fun c => ks i j (4 + nE) nO c
    --> T0 : ℕ → ℝ;  eT0 : T0 = fun c => if c = 0 then e else if c = 1 then h else 0;  T1 : ℕ → ℝ
    --> eT1 : T1 = fun c => if c = 0 then pq i 3 0 + pq j 3 0 else if c = 1 then pq i 3 1 else if c = 2 then pq i 3 2 else if c = 3 then pq j 3 1 else if c = 4 then pq j 3 2 else if c = 5 then pq i 3 3 else if c = 6 then pq i 3 4 else if c = 7 then pq i 3 5 else if c = 8 then pq j 3 3 else if c = 9 then pq j 3 4 else if c = 10 then pq j 3 5 else pq i 3 6 + pq j 3 6
    --> T2 T3 : ℕ → ℝ
    --> eT3 : T3 = fun c => if c = 0 then -1 * T0 0 + 1 else if c = 1 then -1 * T0 1 else |(-1)| * T0 2
    --> T4 T5 : ℕ → ℝ
    --> ⊢ KK p q x ≤ T5 0 + (|T5 1| + |T5 2| + |T5 3| + |T5 4| + |T5 5| + |T5 6| + |T5 7| + |T5 8| + |T5 9| + |T5 10| + |T5 11| + |T5 12| + |T5 13| + |T5 14| + |T5 15| + |T5 16| + |T5 17| + |T5 18| + |T5 19|) + T5 20
    have hA := oe eKA (KS 4 nE)
    --> hA : Q2 t (∑ f ∈ Finset.range nE, FF (fg (4 + f)) p * FF (fg (4 + f)) q) KA
    have hB := oe eKB (KS (4+nE) nO)
    --> hB : Q2 t (∑ f ∈ Finset.range nO, FF (fg (4 + nE + f)) p * FF (fg (4 + nE + f)) q) KB
    have hT0 := q4 (t := t)  eT0 ex
    --> hT0 : Q3 t x T0
    have hT1 := q6 (t := t) (PL 3) (PR 3) eT1 
    --> hT1 : Q4 t (FF (fg 3) p + FF (fg 3) q) T1
    have hT2 := q7 (t := t) hT1 hA eT2 
    --> hT2 : Q2 t (FF (fg 3) p + FF (fg 3) q + ∑ f ∈ Finset.range nE, FF (fg (4 + f)) p * FF (fg (4 + f)) q) T2
    have hT3 := q8 (t := t) hT0 eT3 
    --> hT3 : Q3 t (-1 * x + 1) T3
    have hT4 := q10 (t := t) hT3 hB eT4 (by with_reducible rfl)
    --> hT4 : Q5 t ((-1 * x + 1) * ∑ f ∈ Finset.range nO, FF (fg (4 + nE + f)) p * FF (fg (4 + nE + f)) q) T4
    have hT5 := q11 (t := t) hT2 hT4 eT5 
    --> hT5 : Q5 t (FF (fg 3) p + FF (fg 3) q + ∑ f ∈ Finset.range nE, FF (fg (4 + f)) p * FF (fg (4 + f)) q + (-1 * x + 1) * ∑ f ∈ Finset.range nO, FF (fg (4 + nE + f)) p * FF (fg (4 + nE + f)) q) T5
    refine le_trans (le_of_eq ?_) (q12 hT5)
    --> ⊢ KK p q x = FF (fg 3) p + FF (fg 3) q + ∑ f ∈ Finset.range nE, FF (fg (4 + f)) p * FF (fg (4 + f)) q + (-1 * x + 1) * ∑ f ∈ Finset.range nO, FF (fg (4 + nE + f)) p * FF (fg (4 + nE + f)) q
    simp only [g1,g2,g3,KK]; /-> ⊢ FF 8 p + FF 8 q + ∑ f ∈ Finset.range nE, FF (9 + f) p * FF (9 + f) q + (1 - x) * ∑ f ∈ Finset.range nO, FF (9 + nE + f) p * FF (9 + nE + f) q = FF 8 p + FF 8 q + ∑ f ∈ Finset.range nE, FF (9 + f) p * FF (9 + f) q + (-1 * x + 1) * ∑ f ∈ Finset.range nO, FF (9 + nE + f) p * FF (9 + nE + f) q -/ ring
  --> ⊢ 0 < pv i j e h → KK p q x ≤ vv p q x
  · intro H; unfold pv at H
    revert H
    peels KA KB T0 T1 T2 T3 T4 T5 T6 T7 T8 T9 T10 T11 T12 T13 T14 T15 T16 T17 T18 T19 T20 T21 T22 T23 T24 T25 T26 T27 T28 T29 T30 T31 T32 T33 T34 T35 T36 T37 T38 T39
    --> KA : ℕ → ℝ;  eKA : KA = fun c => ks i j 4 nE c;  KB : ℕ → ℝ;  eKB : KB = fun c => ks i j (4 + nE) nO c
    --> T0 : ℕ → ℝ;  eT0 : T0 = fun c => if c = 0 then e else if c = 1 then h else 0;  T1 : ℕ → ℝ
    --> eT1 : T1 = fun c => if c = 0 then pq i 3 0 + pq j 3 0 else if c = 1 then pq i 3 1 else if c = 2 then pq i 3 2 else if c = 3 then pq j 3 1 else if c = 4 then pq j 3 2 else if c = 5 then pq i 3 3 else if c = 6 then pq i 3 4 else if c = 7 then pq i 3 5 else if c = 8 then pq j 3 3 else if c = 9 then pq j 3 4 else if c = 10 then pq j 3 5 else pq i 3 6 + pq j 3 6
    --> T2 T3 : ℕ → ℝ
    --> eT3 : T3 = fun c => if c = 0 then -1 * T0 0 + 1 else if c = 1 then -1 * T0 1 else |(-1)| * T0 2
    --> T4 T5 T6 : ℕ → ℝ;  eT6 : T6 = fun c => if c = 0 then rc i else if c = 1 then hr i else 0;  T7 : ℕ → ℝ
    --> eT7 : T7 = fun c => if c = 0 then rc j else if c = 1 then hr j else 0;  T8 : ℕ → ℝ
    --> eT8 : T8 = fun c => if c = 0 then zc i - zc j else if c = 1 then hz i else if c = 2 then -hz j else 0
    --> T9 : ℕ → ℝ
    --> eT9 : T9 = fun c => if c = 0 then T6 0 - T7 0 else if c = 1 then T6 1 else if c = 2 then -T7 1 else T6 2 + T7 2
    --> T10 : ℕ → ℝ
    --> eT10 : T10 = fun c => if c = 0 then T6 0 * T0 0 else if c = 1 then T6 1 * T0 0 else if c = 2 then T6 0 * T0 1 else if c = 3 then T6 1 * T0 1 else qerr |T6 0| |T6 1| 0 |T0 0| |T0 1| 0 (T6 2) (T0 2)
    --> T11 : ℕ → ℝ
    --> eT11 : T11 = fun c => if c = 0 then T7 0 * T0 0 else if c = 1 then T7 1 * T0 0 else if c = 2 then T7 0 * T0 1 else if c = 3 then T7 1 * T0 1 else qerr |T7 0| |T7 1| 0 |T0 0| |T0 1| 0 (T7 2) (T0 2)
    --> T12 : ℕ → ℝ
    --> eT12 : T12 = fun c => if c = 0 then T9 0 + T11 0 else if c = 1 then T9 1 else if c = 2 then T9 2 + T11 1 else if c = 3 then T11 2 else if c = 4 then T11 3 else T9 3 + T11 4
    --> T13 : ℕ → ℝ
    --> eT13 : T13 = fun c => if c = 0 then T10 0 - T9 0 else if c = 1 then T10 1 - T9 1 else if c = 2 then -T9 2 else if c = 3 then T10 2 else if c = 4 then T10 3 else T10 4 + T9 3
    --> T14 : ℕ → ℝ
    --> eT14 : T14 = fun c => if c = 0 then T6 0 * T12 0 else if c = 1 then T6 0 * T12 1 + T6 1 * T12 0 else if c = 2 then T6 0 * T12 2 else if c = 3 then T6 0 * T12 3 else if c = 4 then T6 1 * T12 1 else if c = 5 then T6 1 * T12 2 else if c = 6 then T6 1 * T12 3 else if c = 7 then T6 0 * T12 4 else qerr |T6 0| |T6 1| 0 |T12 0| (|T12 1| + |T12 2| + |T12 3|) |T12 4| (T6 2) (T12 5)
    --> T15 : ℕ → ℝ
    --> eT15 : T15 = fun c => if c = 0 then T7 0 * T13 0 else if c = 1 then T7 0 * T13 1 else if c = 2 then T7 0 * T13 2 + T7 1 * T13 0 else if c = 3 then T7 0 * T13 3 else if c = 4 then T7 1 * T13 1 else if c = 5 then T7 0 * T13 4 else if c = 6 then T7 1 * T13 2 else if c = 7 then T7 1 * T13 3 else qerr |T7 0| |T7 1| 0 |T13 0| (|T13 1| + |T13 2| + |T13 3|) |T13 4| (T7 2) (T13 5)
    --> T16 : ℕ → ℝ
    --> eT16 : T16 = fun c => if c = 0 then T14 0 + T15 0 else if c = 1 then T14 1 + T15 1 else if c = 2 then T14 2 + T15 2 else if c = 3 then T14 3 + T15 3 else if c = 4 then T14 4 else if c = 5 then T14 5 + T15 4 else if c = 6 then T14 6 + T15 5 else if c = 7 then T15 6 else if c = 8 then T14 7 + T15 7 else T14 8 + T15 8
    --> T17 : ℕ → ℝ
    --> eT17 : T17 = fun c => if c = 0 then T8 0 * T8 0 else if c = 1 then T8 0 * T8 1 + T8 1 * T8 0 else if c = 2 then T8 0 * T8 2 + T8 2 * T8 0 else if c = 3 then T8 1 * T8 1 else if c = 4 then T8 1 * T8 2 + T8 2 * T8 1 else if c = 5 then T8 2 * T8 2 else qerr |T8 0| (|T8 1| + |T8 2|) 0 |T8 0| (|T8 1| + |T8 2|) 0 (T8 3) (T8 3)
    --> T18 : ℕ → ℝ
    --> eT18 : T18 = fun c => if c = 0 then T16 0 + T17 0 else if c = 1 then T16 1 else if c = 2 then T17 1 else if c = 3 then T16 2 else if c = 4 then T17 2 else if c = 5 then T16 3 else if c = 6 then T16 4 else if c = 7 then T16 5 else if c = 8 then T16 6 else if c = 9 then T17 3 else if c = 10 then T17 4 else if c = 11 then T16 7 else if c = 12 then T16 8 else if c = 13 then T17 5 else T16 9 + T17 6
    --> T19 : ℝ;  eT19 : T19 = 1 / √(T18 0);  T20 : ℝ;  eT20 : T20 = 1 / T18 0;  T21 : ℕ → ℝ;  T22 : ℝ
    --> eT22 : T22 = |T21 0| + |T21 1| + |T21 2| + |T21 3| + |T21 4| + |T21 5| + |T21 6| + |T21 7| + |T21 8| + |T21 9| + |T21 10| + |T21 11| + |T21 12| + |T21 13| + T21 14
    --> T23 T24 T25 T26 T27 T28 T29 T30 : ℕ → ℝ
    --> eT30 : T30 = fun c => if c = 0 then pq i 2 0 - pq j 2 0 else if c = 1 then pq i 2 1 else if c = 2 then pq i 2 2 else if c = 3 then -pq j 2 1 else if c = 4 then -pq j 2 2 else if c = 5 then pq i 2 3 else if c = 6 then pq i 2 4 else if c = 7 then pq i 2 5 else if c = 8 then -pq j 2 3 else if c = 9 then -pq j 2 4 else if c = 10 then -pq j 2 5 else pq i 2 6 + pq j 2 6
    --> T31 T32 T33 : ℕ → ℝ
    --> eT33 : T33 = fun c => if c = 0 then pq i 0 0 + pq j 0 0 else if c = 1 then pq i 0 1 else if c = 2 then pq i 0 2 else if c = 3 then pq j 0 1 else if c = 4 then pq j 0 2 else if c = 5 then pq i 0 3 else if c = 6 then pq i 0 4 else if c = 7 then pq i 0 5 else if c = 8 then pq j 0 3 else if c = 9 then pq j 0 4 else if c = 10 then pq j 0 5 else pq i 0 6 + pq j 0 6
    --> T34 : ℕ → ℝ
    --> eT34 : T34 = fun c => if c = 0 then 1 * T33 0 + mu2 else if c = 1 then 1 * T33 1 else if c = 2 then 1 * T33 2 else if c = 3 then 1 * T33 3 else if c = 4 then 1 * T33 4 else if c = 5 then 1 * T33 5 else if c = 6 then 1 * T33 6 else if c = 7 then 1 * T33 7 else if c = 8 then 1 * T33 8 else if c = 9 then 1 * T33 9 else if c = 10 then 1 * T33 10 else |1| * T33 11
    --> T35 T36 T37 T38 T39 : ℕ → ℝ
    --> ⊢ (0 < if 0 < T18 0 ∧ T22 < 0.98765432 then T39 0 + lb1 (T39 1) (T39 6) + lb1 (T39 2) (T39 11) + lb1 (T39 3) (T39 15) + lb1 (T39 4) (T39 18) + lb1 (T39 5) (T39 20) - (|T39 7| + |T39 8| + |T39 9| + |T39 10| + |T39 12| + |T39 13| + |T39 14| + |T39 16| + |T39 17| + |T39 19|) - T39 21 else -1) → KK p q x ≤ vv p q x
    have hA := oe eKA (KS 4 nE)
    --> hA : Q2 t (∑ f ∈ Finset.range nE, FF (fg (4 + f)) p * FF (fg (4 + f)) q) KA
    have hB := oe eKB (KS (4+nE) nO)
    --> hB : Q2 t (∑ f ∈ Finset.range nO, FF (fg (4 + nE + f)) p * FF (fg (4 + nE + f)) q) KB
    intro H
    --> H : 0 < if 0 < T18 0 ∧ T22 < 0.98765432 then T39 0 + lb1 (T39 1) (T39 6) + lb1 (T39 2) (T39 11) + lb1 (T39 3) (T39 15) + lb1 (T39 4) (T39 18) + lb1 (T39 5) (T39 20) - (|T39 7| + |T39 8| + |T39 9| + |T39 10| + |T39 12| + |T39 13| + |T39 14| + |T39 16| + |T39 17| + |T39 19|) - T39 21 else -1
    split_ifs at H with hv
    swap; /-> hv : ¬(0 < T18 0 ∧ T22 < 0.98765432);  H : 0 < -1 -/ (exfalso; /-> ⊢ False -/ linarith only [H])
    --> hv : 0 < T18 0 ∧ T22 < 0.98765432
    --> H : 0 < T39 0 + lb1 (T39 1) (T39 6) + lb1 (T39 2) (T39 11) + lb1 (T39 3) (T39 15) + lb1 (T39 4) (T39 18) + lb1 (T39 5) (T39 20) - (|T39 7| + |T39 8| + |T39 9| + |T39 10| + |T39 12| + |T39 13| + |T39 14| + |T39 16| + |T39 17| + |T39 19|) - T39 21
    subst eT19
    subst eT20
    subst eT22
    --> hv : 0 < T18 0 ∧ |T21 0| + |T21 1| + |T21 2| + |T21 3| + |T21 4| + |T21 5| + |T21 6| + |T21 7| + |T21 8| + |T21 9| + |T21 10| + |T21 11| + |T21 12| + |T21 13| + T21 14 < 0.98765432
    have hT0 := q13 (t := t)  eT0 ex
    --> hT0 : Q3 t x T0
    have hT1 := q14 (t := t) (PL 3) (PR 3) eT1 
    --> hT1 : Q4 t (FF (fg 3) p + FF (fg 3) q) T1
    have hT2 := q15 (t := t) hT1 hA eT2 
    --> hT2 : Q2 t (FF (fg 3) p + FF (fg 3) q + ∑ f ∈ Finset.range nE, FF (fg (4 + f)) p * FF (fg (4 + f)) q) T2
    have hT3 := q16 (t := t) hT0 eT3 
    --> hT3 : Q3 t (-1 * x + 1) T3
    have hT4 := q17 (t := t) hT3 hB eT4 (by with_reducible rfl)
    --> hT4 : Q5 t ((-1 * x + 1) * ∑ f ∈ Finset.range nO, FF (fg (4 + nE + f)) p * FF (fg (4 + nE + f)) q) T4
    have hT5 := q18 (t := t) hT2 hT4 eT5 
    --> hT5 : Q5 t (FF (fg 3) p + FF (fg 3) q + ∑ f ∈ Finset.range nE, FF (fg (4 + f)) p * FF (fg (4 + f)) q + (-1 * x + 1) * ∑ f ∈ Finset.range nO, FF (fg (4 + nE + f)) p * FF (fg (4 + nE + f)) q) T5
    have hT6 := q20 (t := t)  eT6 a.x.1
    --> hT6 : Q6 t p.1 T6
    have hT7 := q22 (t := t)  eT7 b.x.1
    --> hT7 : Q7 t q.1 T7
    have hT8 := q24 (t := t)  eT8 Hz
    --> hT8 : Q8 t (p.2 - q.2) T8
    have hT9 := q26 (t := t) hT6 hT7 eT9 
    --> hT9 : Q9 t (p.1 - q.1) T9
    have hT10 := q28 (t := t) hT6 hT0 eT10 (by with_reducible rfl)
    --> hT10 : Q10 t (p.1 * x) T10
    have hT11 := q30 (t := t) hT7 hT0 eT11 (by with_reducible rfl)
    --> hT11 : Q11 t (q.1 * x) T11
    have hT12 := q32 (t := t) hT9 hT11 eT12 
    --> hT12 : Q12 t (p.1 - q.1 + q.1 * x) T12
    have hT13 := q34 (t := t) hT10 hT9 eT13 
    --> hT13 : Q13 t (p.1 * x - (p.1 - q.1)) T13
    have hT14 := q36 (t := t) hT6 hT12 eT14 (by with_reducible rfl)
    --> hT14 : Q14 t (p.1 * (p.1 - q.1 + q.1 * x)) T14
    have hT15 := q38 (t := t) hT7 hT13 eT15 (by with_reducible rfl)
    --> hT15 : Q15 t (q.1 * (p.1 * x - (p.1 - q.1))) T15
    have hT16 := q40 (t := t) hT14 hT15 eT16 
    --> hT16 : Q16 t (p.1 * (p.1 - q.1 + q.1 * x) + q.1 * (p.1 * x - (p.1 - q.1))) T16
    have hT17 := q42 (t := t) hT8 hT8 eT17 (by with_reducible rfl)
    --> hT17 : Q17 t ((p.2 - q.2) * (p.2 - q.2)) T17
    have hT18 := q44 (t := t) hT16 hT17 eT18 
    --> hT18 : Q18 t (p.1 * (p.1 - q.1 + q.1 * x) + q.1 * (p.1 * x - (p.1 - q.1)) + (p.2 - q.2) * (p.2 - q.2)) T18
    have hT21 := q45 (t := t) hT18 eT21 
    --> hT21 : Q18 t (1 / T18 0 * (p.1 * (p.1 - q.1 + q.1 * x) + q.1 * (p.1 * x - (p.1 - q.1)) + (p.2 - q.2) * (p.2 - q.2)) + -1) T21
    have hT23 := q47 (t := t) hT21 eT23 
    --> hT23 : Q18 t (0.375 * (1 / T18 0 * (p.1 * (p.1 - q.1 + q.1 * x) + q.1 * (p.1 * x - (p.1 - q.1)) + (p.2 - q.2) * (p.2 - q.2)) + -1) + -0.5) T23
    have hT24 := q49 (t := t) hT21 hT23 eT24 (by with_reducible rfl)
    --> hT24 : Q19 t ((1 / T18 0 * (p.1 * (p.1 - q.1 + q.1 * x) + q.1 * (p.1 * x - (p.1 - q.1)) + (p.2 - q.2) * (p.2 - q.2)) + -1) * (0.375 * (1 / T18 0 * (p.1 * (p.1 - q.1 + q.1 * x) + q.1 * (p.1 * x - (p.1 - q.1)) + (p.2 - q.2) * (p.2 - q.2)) + -1) + -0.5)) T24
    have hT25 := q50 (t := t) hT24 eT25 
    --> hT25 : Q19 t (1 / √(T18 0) * ((1 / T18 0 * (p.1 * (p.1 - q.1 + q.1 * x) + q.1 * (p.1 * x - (p.1 - q.1)) + (p.2 - q.2) * (p.2 - q.2)) + -1) * (0.375 * (1 / T18 0 * (p.1 * (p.1 - q.1 + q.1 * x) + q.1 * (p.1 * x - (p.1 - q.1)) + (p.2 - q.2) * (p.2 - q.2)) + -1) + -0.5)) + 1 / √(T18 0)) T25
    have hT26 := q51 (t := t) hT25 eT26 (rsq2 hv.1 (q46 hT21) hv.2)
    --> hT26 : Q19 t (√(p.1 * (p.1 - q.1 + q.1 * x) + q.1 * (p.1 * x - (p.1 - q.1)) + (p.2 - q.2) * (p.2 - q.2)))⁻¹ T26
    have hT27 := q53 (t := t) (PL 1) hT12 eT27 (by with_reducible rfl)
    --> hT27 : Q20 t (FF (fg 1) p * (p.1 - q.1 + q.1 * x)) T27
    have hT28 := q55 (t := t) (PR 1) hT13 eT28 (by with_reducible rfl)
    --> hT28 : Q21 t (FF (fg 1) q * (p.1 * x - (p.1 - q.1))) T28
    have hT29 := q57 (t := t) hT27 hT28 eT29 
    --> hT29 : Q22 t (FF (fg 1) p * (p.1 - q.1 + q.1 * x) + FF (fg 1) q * (p.1 * x - (p.1 - q.1))) T29
    have hT30 := q58 (t := t) (PL 2) (PR 2) eT30 
    --> hT30 : Q4 t (FF (fg 2) p - FF (fg 2) q) T30
    have hT31 := q60 (t := t) hT30 hT8 eT31 (by with_reducible rfl)
    --> hT31 : Q23 t ((FF (fg 2) p - FF (fg 2) q) * (p.2 - q.2)) T31
    have hT32 := q61 (t := t) hT29 hT31 eT32 
    --> hT32 : Q5 t (FF (fg 1) p * (p.1 - q.1 + q.1 * x) + FF (fg 1) q * (p.1 * x - (p.1 - q.1)) + (FF (fg 2) p - FF (fg 2) q) * (p.2 - q.2)) T32
    have hT33 := q62 (t := t) (PL 0) (PR 0) eT33 
    --> hT33 : Q4 t (FF (fg 0) p + FF (fg 0) q) T33
    have hT34 := q63 (t := t) hT33 eT34 
    --> hT34 : Q4 t (1 * (FF (fg 0) p + FF (fg 0) q) + mu2) T34
    have hT35 := q64 (t := t) hT26 hT26 eT35 (by with_reducible rfl)
    --> hT35 : Q19 t ((√(p.1 * (p.1 - q.1 + q.1 * x) + q.1 * (p.1 * x - (p.1 - q.1)) + (p.2 - q.2) * (p.2 - q.2)))⁻¹ * (√(p.1 * (p.1 - q.1 + q.1 * x) + q.1 * (p.1 * x - (p.1 - q.1)) + (p.2 - q.2) * (p.2 - q.2)))⁻¹) T35
    have hT36 := q65 (t := t) hT32 hT35 eT36 (by with_reducible rfl)
    --> hT36 : Q19 t ((FF (fg 1) p * (p.1 - q.1 + q.1 * x) + FF (fg 1) q * (p.1 * x - (p.1 - q.1)) + (FF (fg 2) p - FF (fg 2) q) * (p.2 - q.2)) * ((√(p.1 * (p.1 - q.1 + q.1 * x) + q.1 * (p.1 * x - (p.1 - q.1)) + (p.2 - q.2) * (p.2 - q.2)))⁻¹ * (√(p.1 * (p.1 - q.1 + q.1 * x) + q.1 * (p.1 * x - (p.1 - q.1)) + (p.2 - q.2) * (p.2 - q.2)))⁻¹)) T36
    have hT37 := q66 (t := t) hT34 hT36 eT37 
    --> hT37 : Q19 t (1 * (FF (fg 0) p + FF (fg 0) q) + mu2 + (FF (fg 1) p * (p.1 - q.1 + q.1 * x) + FF (fg 1) q * (p.1 * x - (p.1 - q.1)) + (FF (fg 2) p - FF (fg 2) q) * (p.2 - q.2)) * ((√(p.1 * (p.1 - q.1 + q.1 * x) + q.1 * (p.1 * x - (p.1 - q.1)) + (p.2 - q.2) * (p.2 - q.2)))⁻¹ * (√(p.1 * (p.1 - q.1 + q.1 * x) + q.1 * (p.1 * x - (p.1 - q.1)) + (p.2 - q.2) * (p.2 - q.2)))⁻¹)) T37
    have hT38 := q67 (t := t) hT26 hT37 eT38 (by with_reducible rfl)
    have hT39 := q68 (t := t) hT38 hT5 eT39 
    have := H.trans_le (q69 hT39)
    simp only [g1,g2,g3,g4,one_mul] at this
    unfold KK vv ds NN
    --> ⊢ FF 8 p + FF 8 q + ∑ f ∈ Finset.range nE, FF (9 + f) p * FF (9 + f) q + (1 - x) * ∑ f ∈ Finset.range nO, FF (9 + nE + f) p * FF (9 + nE + f) q ≤ (√((p.1 - q.1) ^ 2 + (p.2 - q.2) ^ 2 + 2 * (p.1 * q.1 * x)))⁻¹ * (Fl 0 p + Fl 0 q + mu2 + ((Fl 1 p - Fl 1 q) * (p.1 - q.1) + (Fl 2 p - Fl 2 q) * (p.2 - q.2) + (Fl 1 p * q.1 + Fl 1 q * p.1) * x) * (√((p.1 - q.1) ^ 2 + (p.2 - q.2) ^ 2 + 2 * (p.1 * q.1 * x)))⁻¹ ^ 2)
    rw [show (p.1-q.1)^2+(p.2-q.2)^2+2*(p.1*q.1*x) = p.1*(p.1-q.1+q.1*x)+q.1*(p.1*x-(p.1-q.1))+(p.2-q.2)*(p.2-q.2) by ring]
    --> ⊢ … ≤ (√(p.1 * (p.1 - q.1 + q.1 * x) + q.1 * (p.1 * x - (p.1 - q.1)) + (p.2 - q.2) * (p.2 - q.2)))⁻¹ * (Fl 0 p + Fl 0 q + mu2 + … * (√(p.1 * (p.1 - q.1 + q.1 * x) + q.1 * (p.1 * x - (p.1 - q.1)) + (p.2 - q.2) * (p.2 - q.2)))⁻¹ ^ 2)
    linarith only [this]
def Mvt (p q : P2) (x : ℝ) := ∃ y : P2, 0 ≤ y.1 ∧ |y.1-p.1| ≤ ds p q x ∧ |y.2-p.2| ≤ ds p q x ∧ -(mu+bc+Fl 0 y)/2 ≤ NN p q x*(ds p q x)⁻¹^2
lemma go_ok {x : ℝ} (d : 0 < ds p q x) (x0 : 0 ≤ x) (M : Mvt p q x) (n) : ∀ i < nN, ∀ j < nN, ∀ e h, 0 < h → p ∈ Bx i → q ∈ Bx j → |x-e| ≤ h → go n i j e h = 0 → KK p q x ≤ vv p q x := by
  induction n with
  --> ⊢ ∀ i < nN, ∀ j < nN, ∀ (e h : ℝ), 0 < h → p ∈ Bx i → q ∈ Bx j → |x - e| ≤ h → go 0 i j e h = 0 → KK p q x ≤ vv p q x
  | zero => intro i _ j _ e h _ _ _ _ H; rw [go] at H; simp at H
  | succ n ih => ?_
  --> ih : ∀ i < nN, ∀ j < nN, ∀ (e h : ℝ), 0 < h → p ∈ Bx i → q ∈ Bx j → |x - e| ≤ h → go n i j e h = 0 → KK p q x ≤ vv p q x
  --> ⊢ ∀ i < nN, ∀ j < nN, ∀ (e h : ℝ), 0 < h → p ∈ Bx i → q ∈ Bx j → |x - e| ≤ h → go (n + 1) i j e h = 0 → KK p q x ≤ vv p q x
  intro i hi j hj e h h0 m m' l H
  --> i : ℕ;  hi : i < nN;  j : ℕ;  hj : j < nN;  e h : ℝ;  h0 : 0 < h;  m : p ∈ Bx i;  m' : q ∈ Bx j
  --> l : |x - e| ≤ h;  H : go (n + 1) i j e h = 0
  obtain ⟨l1,l2⟩ := abs_le.1 l
  --> l1 : -h ≤ x - e;  l2 : x - e ≤ h
  rw [go,if_neg (by omega),Nat.add_sub_cancel] at H
  --> H : (if ok i j e h = 0 then 0 else if way i j e h = 0 ∧ 2 ≤ kd i then go n (lc i) j e h + go n (uc i) j e h else if way i j e h = 1 ∧ 2 ≤ kd j then go n i (lc j) e h + go n i (uc j) e h else go n i j (e - h / 2) (h / 2) + go n i j (e + h / 2) (h / 2)) = 0
  split_ifs at H with c1 c2 c3
  --> c1 : ok i j e h = 0;  H : 0 = 0
  · obtain ⟨t,a⟩ := (Bx_c m).at hi
    --> t : T2;  a : At i p t
    obtain ⟨u,b⟩ := (Bx_c m').at hj
    --> u : T2;  b : At j q u
    obtain ⟨A,B⟩ := pair_tm (t := (t,u,⟨(x-e)/h,0,by rwa [abs_div,abs_of_pos h0,div_le_one h0],by simp⟩)) (x := x) (e := e) (h := h) a b m m' (by field_simp; /-> ⊢ x = e + (x - e) -/ ring)
    --> A : KK p q x ≤ nk i j e h;  B : 0 < pv i j e h → KK p q x ≤ vv p q x
    unfold Numerics.ok at c1; split_ifs at c1 with c
    --> c : hs i ≠ 0 ∧ dmx i j (e + h) < d0 (sr i) ∧ 0 < nm i j ∧ max 0 (nk i j e h) * dmx i j (e + h) < nm i j ∨ big i j e h < 0.4012345 ∧ 0 < pv i j e h
    --> c1 : 0 = 0
    rcases c with ⟨s,k1,k2,k3⟩|c
    swap; /-> c : big i j e h < 0.4012345 ∧ 0 < pv i j e h -/ exact B c.2
    --> s : hs i ≠ 0;  k1 : dmx i j (e + h) < d0 (sr i);  k2 : 0 < nm i j
    --> k3 : max 0 (nk i j e h) * dmx i j (e + h) < nm i j
    have S := src hi (.inl s)
    --> S : Src i
    obtain ⟨i1,i2⟩ := hpos hi; obtain ⟨j1,j2⟩ := hpos hj
    --> i1 : 0 < hr i;  i2 : 0 < hz i;  j1 : 0 < hr j;  j2 : 0 < hz j
    have D : ds p q x ≤ dmx i j (e+h) := by
      refine le_add_of_le_of_nonneg (sqrt_le_sqrt (add_le_add (add_le_add (sq_le_sq.2 (le_trans ?_ (le_abs_self _))) (sq_le_sq.2 (le_trans ?_ (le_abs_self _)))) ?_)) (by norm_num)
      --> ⊢ |p.1 - q.1| ≤ |rc i - rc j| + hr i + hr j
      · exact bg (ba (ba (le_refl |rc i-rc j|) (b1 (hr i) t.hx)) (b1 (-hr j) u.hx)) (by rw [a.x.1,b.x.1]; ring) (by rw [abs_neg,abs_of_pos i1,abs_of_pos j1])
      --> ⊢ |p.2 - q.2| ≤ |zc i - zc j| + hz i + hz j
      · exact bg (ba (ba (le_refl |zc i-zc j|) (b1 (hz i) t.hy)) (b1 (-hz j) u.hy)) (by rw [a.y.1,b.y.1]; ring) (by rw [abs_neg,abs_of_pos i2,abs_of_pos j2])
      --> ⊢ 2 * (p.1 * q.1 * x) ≤ 2 * r1 i * r1 j * (e + h)
      have p0 := (FT.f1 i hi).1.trans m.1.1.le; have q0 := (FT.f1 j hj).1.trans m'.1.1.le
      --> p0 : 0 ≤ p.1;  q0 : 0 ≤ q.1
      have := mul_le_mul m.1.2 m'.1.2 q0 (p0.trans m.1.2)
      --> this : p.1 * q.1 ≤ r1 i * r1 j
      linarith [mul_le_mul this (show x ≤ e+h by linarith) x0 ((mul_nonneg p0 q0).trans this)]
    obtain ⟨y,y0,y1,y2,y3⟩ := M
    --> y : P2;  y0 : 0 ≤ y.1;  y1 : |y.1 - p.1| ≤ ds p q x;  y2 : |y.2 - p.2| ≤ ds p q x
    --> y3 : -(mu + bc + Fl 0 y) / 2 ≤ NN p q x * (ds p q x)⁻¹ ^ 2
    have N := near_b S.1 S.2.1 (S.2.2.c a.c) y0 (by linarith) (by linarith)
    --> N : Fl 0 y ≤ nb (sr i)
    have r1 := (abs_le.1 (pf_rad a m 0)).1; have r2 := (abs_le.1 (pf_rad b m' 0)).1
    --> r1 : -prd i 0 ≤ FF (fg 0) p - pf i 0 0;  r2 : -prd j 0 ≤ FF (fg 0) q - pf j 0 0
    rw [show fg 0 = 0 from rfl,FF_l (by norm_num)] at r1 r2
    --> r1 : -prd i 0 ≤ Fl 0 p - pf i 0 0;  r2 : -prd j 0 ≤ Fl 0 q - pf j 0 0
    rw [vv,le_inv_mul_iff₀ d]; unfold nm at k3; unfold mu2
    --> k3 : … < mu / 2 + 1.5 * bc + (pf i 0 0 - prd i 0) + (pf j 0 0 - prd j 0) - nb (sr i) / 2
    --> ⊢ ds p q x * KK p q x ≤ Fl 0 p + Fl 0 q + (mu + 2 * bc) + NN p q x * (ds p q x)⁻¹ ^ 2
    linarith [mul_le_mul (A.trans (le_max_right 0 _)) D d.le (le_max_left _ _)]
  --> c1 : ¬ok i j e h = 0;  c2 : way i j e h = 0 ∧ 2 ≤ kd i;  H : go n (lc i) j e h + go n (uc i) j e h = 0
  · have S := spl hi c2.2; rw [S.un] at m
    --> m : p ∈ Bx (lc i) ∪ Bx (uc i);  S : Spl i
    exact m.elim (fun m => ih _ (S.l.trans hi) j hj e h h0 m m' l (by omega)) fun m => ih _ (S.u.trans hi) j hj e h h0 m m' l (by omega)
  --> c1 : ¬ok i j e h = 0;  c2 : ¬(way i j e h = 0 ∧ 2 ≤ kd i);  c3 : way i j e h = 1 ∧ 2 ≤ kd j
  --> H : go n i (lc j) e h + go n i (uc j) e h = 0
  · have S := spl hj c3.2; rw [S.un] at m'
    --> m' : q ∈ Bx (lc j) ∪ Bx (uc j);  S : Spl j
    exact m'.elim (fun m' => ih i hi _ (S.l.trans hj) e h h0 m m' l (by omega)) fun m' => ih i hi _ (S.u.trans hj) e h h0 m m' l (by omega)
  --> c1 : ¬ok i j e h = 0;  c2 : ¬(way i j e h = 0 ∧ 2 ≤ kd i);  c3 : ¬(way i j e h = 1 ∧ 2 ≤ kd j)
  --> H : go n i j (e - h / 2) (h / 2) + go n i j (e + h / 2) (h / 2) = 0
  · rcases le_total x e with c|c
    --> c : x ≤ e
    · exact ih i hi j hj (e-h/2) (h/2) (by linarith) m m' (abs_le.2 ⟨by linarith,by linarith⟩) (by omega)
    --> c : e ≤ x
    · exact ih i hi j hj (e+h/2) (h/2) (by linarith) m m' (abs_le.2 ⟨by linarith,by linarith⟩) (by omega)
lemma top_cov (k) : k < nN → tp k ≠ 0 → p ∈ Bx k → ∃ i < nN, tp i = 1 ∧ p ∈ Bx i := by
  induction k using Nat.strong_induction_on with | _ k ih => ?_
  --> ih : ∀ m < k, m < nN → tp m ≠ 0 → p ∈ Bx m → ∃ i < nN, tp i = 1 ∧ p ∈ Bx i
  intro h t m; rcases FT.f11.2 k h with c|⟨a,b,c⟩
  --> h : k < nN;  t : tp k ≠ 0;  m : p ∈ Bx k;  c : tp k < 2
  · exact ⟨k,h,by omega,m⟩
  --> h : k < nN;  t : tp k ≠ 0;  m : p ∈ Bx k;  a : 2 ≤ kd k;  b : tp (lc k) ≠ 0;  c : tp (uc k) ≠ 0
  have S := spl h a; rw [S.un] at m
  --> m : p ∈ Bx (lc k) ∪ Bx (uc k);  S : Spl k
  exact m.elim (ih _ S.l (S.l.trans h) b) (ih _ S.u (S.u.trans h) c)
lemma pair_ext {x : ℝ} (p0 : 0 < p.1) (q0 : 0 < q.1) (d : 0 < ds p q x) (M : Mvt p q x) (B : -4000*ds p q x ≤ NN p q x) (o : p ∉ Bx (root 0)) : KK p q x ≤ vv p q x := by
  have E {p} (o : p ∉ Bx (root 0)) : FF 8 p = fi 8 ∧ ∀ f, FF (9+f) p = fi (9+f) := ⟨by simp [FF,o],fun f => by rw [FF,if_neg (by omega),if_neg o]⟩
  obtain ⟨e0,-,-,-,-,-,-,-,e1,e2⟩ := FT.f7
  --> e0 : exb 0 < bc;  e1 : 2 * fi 8 + ∑ f ∈ Finset.range nE, fi (9 + f) ^ 2 < 0
  --> e2 : ∀ f < nO, fi (9 + nE + f) = 0
  refine le_trans (b := 0) ?_ (mul_nonneg (by positivity) ?_)
  --> ⊢ KK p q x ≤ 0
  · rw [KK,Finset.sum_eq_zero (s := .range nO) fun f h => by rw [add_assoc,(E o).2,← add_assoc,e2 f (by simpa using h),zero_mul]]
    --> ⊢ FF 8 p + FF 8 q + ∑ f ∈ Finset.range nE, FF (9 + f) p * FF (9 + f) q + (1 - x) * 0 ≤ 0
    by_cases c : q ∈ Bx (root 0)
    --> c : q ∈ Bx (root 0)
    · obtain ⟨k,t,l,a,m⟩ := cover c
      --> k : ℕ;  t : T2;  l : FL k;  a : At k q t;  m : q ∈ Bx k
      have R := ff_enc l a m
      --> R : ∀ (f : ℕ), E3 t (FF f q) (fm k f)
      have : _ ≤ fx k := (e_add3 (R 8) (e_sum3 (n := nE) fun f _ => e_aff3 (x := fi (9+f)) (y := 0) (R (9+f)))).hi
      --> this : FF 8 q + ∑ j ∈ Finset.range nE, (fi (9 + j) * FF (9 + j) q + 0) ≤ fx k
      simp only [E o,add_zero] at this ⊢; /-> this : FF 8 q + ∑ x ∈ Finset.range nE, fi (9 + x) * FF (9 + x) q ≤ fx k  ⊢ fi 8 + FF 8 q + ∑ x ∈ Finset.range nE, fi (9 + x) * FF (9 + x) q + (1 - x) * 0 ≤ 0 -/ linarith [(l.res (FT.f8 k a.n)).2.2.2.2.2.2]
    --> c : q ∉ Bx (root 0)
    · simp only [E o,E c,← sq]; /-> ⊢ fi 8 + fi 8 + ∑ x ∈ Finset.range nE, fi (9 + x) ^ 2 + (1 - x) * 0 ≤ 0 -/ linarith
  --> ⊢ 0 ≤ Fl 0 p + Fl 0 q + mu2 + NN p q x * (ds p q x)⁻¹ ^ 2
  have a := (glob p0.le).1; have b := (glob q0.le).1; have := mu_pos; have := bc_lt
  --> a : 0 ≤ bc + Fl 0 p;  b : 0 ≤ bc + Fl 0 q;  this✝ : 5e-2 < mu;  this : bc < 1e-3
  unfold mu2
  --> ⊢ 0 ≤ Fl 0 p + Fl 0 q + (mu + 2 * bc) + NN p q x * (ds p q x)⁻¹ ^ 2
  rcases le_total (ds p q x) 100000 with c|c
  --> c : ds p q x ≤ 100000
  · obtain ⟨y,y0,y1,y2,y3⟩ := M
    --> y : P2;  y0 : 0 ≤ y.1;  y1 : |y.1 - p.1| ≤ ds p q x;  y2 : |y.2 - p.2| ≤ ds p q x
    --> y3 : -(mu + bc + Fl 0 y) / 2 ≤ NN p q x * (ds p q x)⁻¹ ^ 2
    have O := out_b p0 o
    --> O : 67108864 ^ 2 ≤ p.1 ^ 2 + p.2 ^ 2
    have s1 := abs_le.1 (y1.trans c); have s2 := abs_le.1 (y2.trans c)
    --> s1 : -100000 ≤ y.1 - p.1 ∧ y.1 - p.1 ≤ 100000;  s2 : -100000 ≤ y.2 - p.2 ∧ y.2 - p.2 ≤ 100000
    have := ext_ok (p := y) (by linarith [sq_le_sq' s1.1 s1.2,sq_le_sq' s2.1 s2.2,sq_nonneg (11*y.1-10*p.1),sq_nonneg (11*y.2-10*p.2)]) 0 (by norm_num)
    --> this : |Fl 0 y| ≤ exb 0
    linarith [(abs_le.1 this).2]
  --> c : 100000 ≤ ds p q x
  · have : -0.04 ≤ NN p q x*(ds p q x)⁻¹^2 := by rw [inv_pow,le_mul_inv_iff₀ (by positivity)]; /-> ⊢ -4e-2 * ds p q x ^ 2 ≤ NN p q x -/ nlinarith
    linarith
lemma pair2 {x : ℝ} (p0 : 0 < p.1) (q0 : 0 < q.1) (d : 0 < ds p q x) (x0 : 0 ≤ x) (x2 : x ≤ 2) (M : Mvt p q x) (M' : Mvt q p x) (B : -4000*ds p q x ≤ NN p q x) : KK p q x ≤ vv p q x := by
  have s1 : ds q p x = ds p q x := by unfold ds; /-> ⊢ √((q.1 - p.1) ^ 2 + (q.2 - p.2) ^ 2 + 2 * (q.1 * p.1 * x)) = √((p.1 - q.1) ^ 2 + (p.2 - q.2) ^ 2 + 2 * (p.1 * q.1 * x)) -/ ring_nf
  have s2 : NN q p x = NN p q x := by unfold NN; /-> ⊢ (Fl 1 q - Fl 1 p) * (q.1 - p.1) + (Fl 2 q - Fl 2 p) * (q.2 - p.2) + (Fl 1 q * p.1 + Fl 1 p * q.1) * x = (Fl 1 p - Fl 1 q) * (p.1 - q.1) + (Fl 2 p - Fl 2 q) * (p.2 - q.2) + (Fl 1 p * q.1 + Fl 1 q * p.1) * x -/ ring
  have sy : KK q p x ≤ vv q p x → KK p q x ≤ vv p q x := by simp only [vv,s1,s2,KK,mul_comm (FF _ q)]; intro h; linarith
  by_cases a : p ∈ Bx (root 0)
  swap; /-> a : p ∉ Bx (root 0) -/ exact pair_ext p0 q0 d M B a
  --> a : p ∈ Bx (root 0)
  by_cases b : q ∈ Bx (root 0)
  swap; /-> b : q ∉ Bx (root 0) -/ exact sy (pair_ext q0 p0 (by rwa [s1]) M' (by rwa [s1,s2]) b)
  --> b : q ∈ Bx (root 0)
  rw [root_b 0 (by norm_num) (by assumption),← root_b 1 (by norm_num) (by assumption)] at a b
  --> a : p ∈ Bx (root 1);  b : q ∈ Bx (root 1)
  obtain ⟨i,hi,ti,a⟩ := top_cov _ (FT.f4 1 (by norm_num)).1 FT.f11.1 a
  --> i : ℕ;  hi : i < nN;  ti : tp i = 1;  a : p ∈ Bx i
  obtain ⟨j,hj,tj,b⟩ := top_cov _ (FT.f4 1 (by norm_num)).1 FT.f11.1 b
  --> j : ℕ;  hj : j < nN;  tj : tp j = 1;  b : q ∈ Bx j
  have l : |x-1.0000001| ≤ 1.0000001 := abs_le.2 ⟨by linarith,by linarith⟩
  rcases le_total j i with c|c
  --> c : j ≤ i
  · exact go_ok d x0 M _ i hi j hj _ _ (by norm_num) a b l (((FT.f12 i hi).resolve_left (by omega) j (by omega)).resolve_left (by omega))
  --> c : i ≤ j
  · exact sy (go_ok (by rwa [s1]) x0 M' _ j hj i hi _ _ (by norm_num) b a l (((FT.f12 j hj).resolve_left (by omega) i (by omega)).resolve_left (by omega)))
end
noncomputable section
open Numerics
variable [FT] {k : ℕ} {p : P2} {t : T2} {u u1 u2 : P2 → ℝ}
def wn (c : ℝ) (p : P2) := (√(p.1^2+(p.2-c)^2+0))⁻¹
def Tn (c : ℝ) (p : P2) := 0.000001*wn c p^2-6*(mu+bc+Fl 0 p+0.00001)*wn c p-6*((Fl 1 p*p.1+Fl 2 p*(p.2-c))*wn c p^3)
def UU (p : P2) := WW p-lam-Fl 7 p/4-0.0001+0.00002/√(p.1^2+1e-30)+Tn (-1.274) p+Tn 1.274 p
def Um (m : ℕ) (p : P2) := UU p+m*(PP 3 p/(p.1^2+1e-30))
lemma rs_l (S : Src k) (a : At k p t) (m : p ∈ Bx k) (f) (h : f < 8) : E3 t (Fl f p) (rs k f) := ((rs_enc S a m).1 f).cg (if_pos h).symm
lemma kin_enc (S : Src k) (a : At k p t) (m : p ∈ Bx k) (f) (hf : f < 8) (x : ℝ) : E3 t (p.1*(x*((mu+bc+Fl 0 p)/2-0.000012)+Fl f p)) fun c => kin1 k f c x := by
  have R := rs_l S a m; have hx := a.x
  --> R : ∀ f < 8, E3 t (Fl f p) (rs k f);  hx : Co p.1 (rc k) (hr k) t.x
  unfold kin1
  peels T0 T1 T2 T3 T4 T5
  --> T0 : ℕ → ℝ;  eT0 : T0 = fun c => var3 c (rc k) (hr k) 0;  T1 : ℕ → ℝ;  eT1 : T1 = fun c => rs k 0 c
  --> T2 : ℕ → ℝ
  --> eT2 : T2 = fun c => aff3 c (x / 2) (x * ((mu + bc) / 2 - 12e-6)) (T1 0) (T1 1) (T1 2) (T1 3) (T1 4) (T1 5) (T1 6) (T1 7) (T1 8) (T1 9) (T1 10)
  --> T3 : ℕ → ℝ;  eT3 : T3 = fun c => rs k f c;  T4 : ℕ → ℝ
  --> eT4 : T4 = fun c => add3 c (T2 0) (T2 1) (T2 2) (T2 3) (T2 4) (T2 5) (T2 6) (T2 7) (T2 8) (T2 9) (T2 10) (T3 0) (T3 1) (T3 2) (T3 3) (T3 4) (T3 5) (T3 6) (T3 7) (T3 8) (T3 9) (T3 10)
  --> T5 : ℕ → ℝ
  --> eT5 : T5 = fun c => mul3 c (T0 0) (T0 1) (T0 2) (T0 3) (T0 4) (T0 5) (T0 6) (T0 7) (T0 8) (T0 9) (T0 10) (T4 0) (T4 1) (T4 2) (T4 3) (T4 4) (T4 5) (T4 6) (T4 7) (T4 8) (T4 9) (T4 10)
  --> ⊢ E3 t (p.1 * (x * ((mu + bc + Fl 0 p) / 2 - 12e-6) + Fl f p)) fun c => T5 c
  have hT0 : E3 t (_) (T0) := E3.oe (eT0) (e_vx hx)
  --> hT0 : E3 t p.1 T0
  have hT1 : E3 t (_) (T1) := E3.oe (eT1) (R 0 (by norm_num))
  --> hT1 : E3 t (Fl 0 p) T1
  have hT2 : E3 t (_) (T2) := E3.oe (eT2) (e_aff3 hT1)
  --> hT2 : E3 t (x / 2 * Fl 0 p + x * ((mu + bc) / 2 - 12e-6)) T2
  have hT3 : E3 t (_) (T3) := E3.oe (eT3) (R f hf)
  --> hT3 : E3 t (Fl f p) T3
  have hT4 : E3 t (_) (T4) := E3.oe (eT4) (e_add3 hT2 hT3)
  --> hT4 : E3 t (x / 2 * Fl 0 p + x * ((mu + bc) / 2 - 12e-6) + Fl f p) T4
  have hT5 : E3 t (_) (T5) := E3.oe (eT5) (e_mul3 hT0 hT4)
  --> hT5 : E3 t (p.1 * (x / 2 * Fl 0 p + x * ((mu + bc) / 2 - 12e-6) + Fl f p)) T5
  exact hT5.cg (by ring)
lemma pot_enc (S : Src k) (a : At k p t) (m : p ∈ Bx k) (r : 0.0000000000001 < r0 k) (x : ℝ) (x0 : 0 ≤ x) : ∃ v, (E3 t v fun c => pot k c x) ∧ v ≤ p.1*(UU p+x*(PP 3 p/(p.1^2+1e-30))) := by
  have R := rs_l S a m; have hx := a.x; have hy := a.y; have RW := (rs_enc S a m).2
  have r0p : 0 < r0 k := by linarith
  have r0l := m.1.1.le
  have lo := pow_pos r0p 2
  have ld (z : ℝ) : r0 k^2 ≤ p.1^2+z^2+0 := by nlinarith [sq_nonneg z]
  have p0 := r0p.trans_le r0l
  have p2 : 1e-26 ≤ p.1^2 := by nlinarith
  have A : 0.000019 ≤ p.1*(0.00002/√(p.1^2+1e-30)) := by
    rw [← mul_div_assoc,le_div_iff₀ (by positivity)]; linarith [show √(p.1^2+1e-30) ≤ 1.01*p.1 from sqrt_le_iff.2 ⟨by positivity,by linarith⟩]
  have B : 0.9999*((√p.1)⁻¹*(√p.1)⁻¹) ≤ p.1/(p.1^2+1e-30) := by
    rw [← mul_inv,mul_self_sqrt p0.le,← div_eq_mul_inv,div_le_div_iff₀ p0 (by positivity)]; linarith
  have B := mul_le_mul_of_nonneg_left B (mul_nonneg x0 (glob p0.le).2.2.2.1)
  unfold pot
  peels T0 T1 T2 T3 T4 T5 T6 T7 T8 T9 T10 T11 T12 T13 T14 T15 T16 T17 T18 T19 T20 T21 T22 T23 T24 T25 T26 T27 T28 T29 T30 T31 T32 T33 T34 T35 T36 T37 T38 T39 T40 T41 T42 T43 T44 T45 T46 T47 T48 T49 T50 T51 T52 T53 T54 T55 T56 T57 T58 T59 T60 T61 T62 T63 T64 T65 T66 T67
  subst eT10
  subst eT11
  subst eT18
  subst eT30
  subst eT31
  subst eT38
  subst eT52
  subst eT53
  subst eT60
  have hT0 : E3 t (_) (T0) := E3.oe (eT0) (e_vx hx)
  have hT1 : E3 t (_) (T1) := E3.oe (eT1) (R 0 (by norm_num))
  have hT2 : E3 t (_) (T2) := E3.oe (eT2) (e_aff3 hT1)
  have hT3 : E3 t (_) (T3) := E3.oe (eT3) (R 1 (by norm_num))
  have hT4 : E3 t (_) (T4) := E3.oe (eT4) (e_mul3 hT3 hT0)
  have hT5 : E3 t (_) (T5) := E3.oe (eT5) (R 2 (by norm_num))
  have hT6 : E3 t (_) (T6) := E3.oe (eT6) (RW)
  have hT7 : E3 t (_) (T7) := E3.oe (eT7) (R 7 (by norm_num))
  have hT8 : E3 t (_) (T8) := E3.oe (eT8) (e_lin3 hT6 hT7)
  have hT9 : E3 t (_) (T9) := E3.oe (eT9) (e_dsq3 hx (hy.sub _) _)
  have hT12 : E3 t (_) (T12) := E3.oe (eT12) (e_aff3 hT9)
  have hT13 : E3 t (_) (T13) := E3.oe (eT13) (e_mul3 hT12 hT12)
  have hT14 : E3 t (_) (T14) := E3.oe (eT14) (e_aff3 hT12)
  have hT15 : E3 t (_) (T15) := E3.oe (eT15) (e_mul3 hT13 hT14)
  have hT16 : E3 t (_) (T16) := E3.oe (eT16) (e_lin3 hT15 hT12)
  have hT17 : E3 t (_) (T17) := E3.oe (eT17) (e_aff3 hT16)
  have hT19 : E3 t (wn (-1.274) p) (T19) := E3.oe (eT19) (e_rsq3 hT12 hT17 lo (ld _))
  have hT20 : E3 t (_) (T20) := E3.oe (eT20) (e_vy (hy.sub _))
  have hT21 : E3 t (_) (T21) := E3.oe (eT21) (e_mul3 hT5 hT20)
  have hT22 : E3 t (_) (T22) := E3.oe (eT22) (e_add3 hT4 hT21)
  have hT23 : E3 t (_) (T23) := E3.oe (eT23) (e_mul3 hT22 hT19)
  have hT24 : E3 t (_) (T24) := E3.oe (eT24) (e_aff3 hT23)
  have hT25 : E3 t (_) (T25) := E3.oe (eT25) (e_mul3 hT19 hT24)
  have hT26 : E3 t (_) (T26) := E3.oe (eT26) (e_add3 hT2 hT25)
  have hT27 : E3 t (_) (T27) := E3.oe (eT27) (e_mul3 hT19 hT26)
  have hT28 : E3 t (_) (T28) := E3.oe (eT28) (e_add3 hT8 hT27)
  have hT29 : E3 t (_) (T29) := E3.oe (eT29) (e_dsq3 hx (hy.sub _) _)
  have hT32 : E3 t (_) (T32) := E3.oe (eT32) (e_aff3 hT29)
  have hT33 : E3 t (_) (T33) := E3.oe (eT33) (e_mul3 hT32 hT32)
  have hT34 : E3 t (_) (T34) := E3.oe (eT34) (e_aff3 hT32)
  have hT35 : E3 t (_) (T35) := E3.oe (eT35) (e_mul3 hT33 hT34)
  have hT36 : E3 t (_) (T36) := E3.oe (eT36) (e_lin3 hT35 hT32)
  have hT37 : E3 t (_) (T37) := E3.oe (eT37) (e_aff3 hT36)
  have hT39 : E3 t (wn (1.274) p) (T39) := E3.oe (eT39) (e_rsq3 hT32 hT37 lo (ld _))
  have hT40 : E3 t (_) (T40) := E3.oe (eT40) (e_vy (hy.sub _))
  have hT41 : E3 t (_) (T41) := E3.oe (eT41) (e_mul3 hT5 hT40)
  have hT42 : E3 t (_) (T42) := E3.oe (eT42) (e_add3 hT4 hT41)
  have hT43 : E3 t (_) (T43) := E3.oe (eT43) (e_mul3 hT42 hT39)
  … (13 more lines like those above)
  have hT59 : E3 t (_) (T59) := E3.oe (eT59) (e_aff3 hT58)
  have hT61 : E3 t (_) (T61) := E3.oe (eT61) (e_rsq3 hT54 hT59 r0p r0l)
  have hT62 : E3 t (_) (T62) := E3.oe (eT62) (e_mul3 hT61 hT61)
  have hT63 : E3 t (_) (T63) := E3.oe (eT63) (e_aff3 hT1)
  have hT64 : E3 t (_) (T64) := E3.oe (eT64) (R 3 (by norm_num))
  have hT65 : E3 t (_) (T65) := E3.oe (eT65) (e_add3 hT63 hT64)
  have hT66 : E3 t (_) (T66) := E3.oe (eT66) (e_mul3 hT62 hT65)
  have hT67 : E3 t (_) (T67) := E3.oe (eT67) (e_lin3 hT51 hT66)
  refine ⟨_,hT67,?_⟩
  simp only [UU,Tn,PP,div_eq_mul_inv _ (p.1^2+_)] at B ⊢; linarith only [A,B]
def ZZ (k i : ℕ) (f g : P2 → ℝ) (t : P2) := mean0 k i*((f t-mom f 0)*(g t-mom g 0))+(mean0 k i+mm k i 1*t.1+mm k i 2*t.2)*(mom f 0*(g t-mom g 0)+mom g 0*(f t-mom f 0))+(mm k i 0+mm k i 1*t.1+mm k i 2*t.2+mm k i 3*t.1^2+mm k i 4*t.1*t.2+mm k i 5*t.2^2+mm k i 6*t.1^3+mm k i 7*t.1^2*t.2+mm k i 8*t.1*t.2^2+mm k i 9*t.2^3)*(mom f 0*mom g 0)
def ZE (k i : ℕ) (f : P2 → ℝ) (t : P2) := dbig k i*((f t-mom f 0)*(f t-mom f 0))+dsm k i*mom f 0^2
lemma av_ZE (k i) {f} (h : Continuous f) : AV (ZE k i f) (dbig k i*cov f f+dsm k i*mom f 0^2) := ((AV.cov h h).mul _).add (.const _)
lemma av_ZZ (k i) {f g} (h : Continuous f) (h' : Continuous g) : AV (ZZ k i f g) (mean0 k i*(cov f g+mom f 0*mom g 0)+mm k i 1*(mom f 0*mom g 1+mom g 0*mom f 1)+mm k i 2*(mom f 0*mom g 2+mom g 0*mom f 2)) := by
  have L {f} (h : Continuous f) := (((AV.mom h 0).mul (mean0 k i)).add ((AV.mom h 1).mul (mm k i 1))).add ((AV.mom h 2).mul (mm k i 2))
  --> L : ∀ {f : P2 → ℝ}, Continuous f → AV (fun x => mean0 k i * (eb2 0 x * f x) + mm k i 1 * (eb2 1 x * f x) + mm k i 2 * (eb2 2 x * f x)) (mean0 k i * mom f 0 + mm k i 1 * mom f 1 + mm k i 2 * mom f 2)
  have M (a b c) := (AV.mon a b).mul (mm k i c)
  --> M : ∀ (a b c : ℕ), AV (fun x => mm k i c * (x.1 ^ a * x.2 ^ b)) (mm k i c * ((1 - (-1) ^ (a + 1)) / (↑a + 1) / 2 * ((1 - (-1) ^ (b + 1)) / (↑b + 1) / 2)))
  refine (((((AV.cov h h').mul (mean0 k i)).add ((L h).mul (mom g 0))).add ((L h').mul (mom f 0))).add (((((((((M 2 0 3).add (M 1 1 4)).add (M 0 2 5)).add (M 3 0 6)).add (M 2 1 7)).add (M 1 2 8)).add (M 0 3 9)).add ((((M 1 0 1).add (M 0 1 2)).mul (-1)).add (.const (mm k i 0-2*mean0 k i)))).mul (mom f 0*mom g 0))).cg (fun t => ?_) ?_
  --> t : P2  ⊢ (long)
  · simp [ZZ,eb2,le1]; ring
  · unfold mean0; push_cast; ring
lemma ZZ_le {v i} (h : E3 t v (mm k i)) (th0 : 0 < th k) (f g : P2 → ℝ) : ZZ k i f g (t.x,t.y)-(ZE k i f (t.x,t.y)+ZE k i g (t.x,t.y))/2 ≤ v*f (t.x,t.y)*g (t.x,t.y) := by
  have s {x : ℝ} (h : |x| ≤ 1) : |x*x-1/3| ≤ 1 := by have := sqc h; rw [abs_le] at *; /-> h : -1 ≤ x ∧ x ≤ 1;  this : -(1 ^ 2 / 2) ≤ x * x - 1 ^ 2 / 2 ∧ x * x - 1 ^ 2 / 2 ≤ 1 ^ 2 / 2  ⊢ -1 ≤ x * x - 1 / 3 ∧ x * x - 1 / 3 ≤ 1 -/ constructor <;> linarith [this.1,this.2]
  have q : |v-(mean0 k i+H1 t (mm k i))| ≤ qq k i := bg (ba (ba (ba (ba (b1 (mm k i 3) (s t.hx)) (b1 (mm k i 4) (bu t.hx t.hy))) (b1 (mm k i 5) (s t.hy))) (H3b t (mm k i))) h.1) (by unfold pol H2 mean0; ring) rfl
  have Y {a q : ℝ} (h : |a| ≤ q) (x y : ℝ) {c : ℝ} (c0 : 0 < c) : 0 ≤ 2*a*x*y+c*q*x^2+q/c*y^2 := by
    obtain ⟨h1,h2⟩ := abs_le.1 h
    --> h1 : -q ≤ a;  h2 : a ≤ q
    have h1 := sub_nonneg.2 h1; have h2 := sub_nonneg.2 h2
    --> h1 : 0 ≤ a - -q;  h2 : 0 ≤ q - a
    rw [show 2*a*x*y+c*q*x^2+q/c*y^2 = ((a- -q)*(c*x+y)^2+(q-a)*(c*x-y)^2)/(2*c) by field_simp; ring]; /-> ⊢ 0 ≤ ((a - -q) * (c * x + y) ^ 2 + (q - a) * (c * x - y) ^ 2) / (2 * c) -/ positivity
  have th0 : 0 < tt k i := by unfold tt; split_ifs; /-> h✝ : i = 1  ⊢ 0 < 0.7 -/ exacts [by norm_num,th0]
  have a1 := Y q (mom f 0) (g (t.x,t.y)-mom g 0) th0
  --> a1 : 0 ≤ 2 * (v - (mean0 k i + H1 t (mm k i))) * mom f 0 * (g (t.x, t.y) - mom g 0) + tt k i * qq k i * mom f 0 ^ 2 + qq k i / tt k i * (g (t.x, t.y) - mom g 0) ^ 2
  have a2 := Y q (mom g 0) (f (t.x,t.y)-mom f 0) th0
  --> a2 : 0 ≤ 2 * (v - (mean0 k i + H1 t (mm k i))) * mom g 0 * (f (t.x, t.y) - mom f 0) + tt k i * qq k i * mom g 0 ^ 2 + qq k i / tt k i * (f (t.x, t.y) - mom f 0) ^ 2
  have a3 := Y (ba (H1b t (mm k i)) q) (f (t.x,t.y)-mom f 0) (g (t.x,t.y)-mom g 0) one_pos
  --> a3 : 0 ≤ 2 * (H1 t (mm k i) + (v - (mean0 k i + H1 t (mm k i)))) * (f (t.x, t.y) - mom f 0) * (g (t.x, t.y) - mom g 0) + 1 * (|mm k i 1| + |mm k i 2| + qq k i) * (f (t.x, t.y) - mom f 0) ^ 2 + (|mm k i 1| + |mm k i 2| + qq k i) / 1 * (g (t.x, t.y) - mom g 0) ^ 2
  have a4 := Y h.1 (mom f 0) (mom g 0) one_pos
  --> a4 : 0 ≤ 2 * (v - pol t (mm k i)) * mom f 0 * mom g 0 + 1 * mm k i 10 * mom f 0 ^ 2 + mm k i 10 / 1 * mom g 0 ^ 2
  simp only [ZZ,ZE,dbig,dsm,pol,H1,H2,H3] at a1 a2 a3 a4 ⊢; linarith only [a1,a2,a3,a4]
def GG (m a : ℕ) : P2 → ℝ := (Bx (root 2)).indicator fun p => gg m (min nN (sel (root 2) p)) a
lemma GG_m (m a) : Measurable (GG m a) := ((measurable_from_nat (f := fun k => gg m (min nN k) a)).comp (sel_m _)).indicator (Bx_m _)
lemma GG_b (m a p) : ‖GG m a p‖ ≤ ∑ k ∈ .range (nN+1), |gg m k a| := (norm_indicator_le_norm_self _ _).trans (Finset.single_le_sum (f := fun k => |gg m k a|) (fun _ _ => abs_nonneg _) (by simp))
lemma GG_i (m a k) {f : P2 → ℝ} (h : IntegrableOn f (Bx k)) : IntegrableOn (fun p => GG m a p*f p) (Bx k) := Integrable.bdd_mul h (GG_m m a).aestronglyMeasurable (ae_of_all _ (GG_b m a))
lemma GG_lf (h : k < nN) (r : rt k = 2) (d : kd k < 2) (b : p ∈ Bx k) (m a) : GG m a p = gg m k a := by
  have S := sel_lf h d b; rw [r] at S; /-> S : p ∈ Bx (root 2) ∧ sel (root 2) p = k -/ rw [GG,Set.indicator_of_mem S.1,S.2,min_eq_right h.le]
def edg (u : P2 → ℝ) (d : ℕ) (c a b : ℝ) := ∫ x in a..b, if d = 2 then u (c,x) else u (x,c)
def val (m : ℕ) (u : P2 → ℝ) (v : ℕ) := if v%7 < 3 then ∫ p in Bx (v/7), GG m (v%7) p*(p.1*u p) else edg u (vd v) (ec v) (ea v) (eb v)
lemma dm7 (k) {a} (h : a < 7) : (7*k+a)%7 = a ∧ (7*k+a)/7 = k := by omega
lemma val_g (m u k) {a} (h : a < 3) : val m u (7*k+a) = ∫ p in Bx k, GG m a p*(p.1*u p) := by simp only [val,dm7 k (show a < 7 by omega),if_pos h]
def QS (m k : ℕ) (x : ℕ → ℝ) := ∑ a ∈ .range (nv k), ∑ b ∈ .range (nv k), x a*ss m k a b*x b
lemma QS_cg {m k} {x y : ℕ → ℝ} (h : ∀ a < nv k, x a = y a) : QS m k x = QS m k y := Finset.sum_congr rfl fun a ha => Finset.sum_congr rfl fun b hb => by rw [h a (by simpa using ha),h b (by simpa using hb)]
lemma QS_tr (m k n) (T : ℕ → ℕ → ℝ) (y : ℕ → ℝ) : ∑ i ∈ .range n, ∑ j ∈ .range n, y i*(∑ a ∈ .range (nv k), ∑ b ∈ .range (nv k), ss m k a b*(T a i*T b j))*y j = QS m k fun a => ∑ i ∈ .range n, T a i*y i := by
  simp only [QS,Finset.mul_sum,Finset.sum_mul]
  --> ⊢ ∑ x ∈ Finset.range n, ∑ x_1 ∈ Finset.range n, ∑ x_2 ∈ Finset.range (nv k), ∑ i ∈ Finset.range (nv k), y x * (ss m k x_2 i * (T x_2 x * T i x_1)) * y x_1 = ∑ x ∈ Finset.range (nv k), ∑ x_1 ∈ Finset.range (nv k), ∑ x_2 ∈ Finset.range n, ∑ i ∈ Finset.range n, T x i * y i * ss m k x x_1 * (T x_1 x_2 * y x_2)
  rw [Finset.sum_comm_cycle]; refine Finset.sum_congr rfl fun a _ => ?_
  --> a : ℕ;  x✝ : a ∈ Finset.range (nv k)
  --> ⊢ ∑ x ∈ Finset.range n, ∑ y_1 ∈ Finset.range n, ∑ i ∈ Finset.range (nv k), y x * (ss m k a i * (T a x * T i y_1)) * y y_1 = ∑ x ∈ Finset.range (nv k), ∑ x_1 ∈ Finset.range n, ∑ i ∈ Finset.range n, T a i * y i * ss m k a x * (T x x_1 * y x_1)
  rw [Finset.sum_comm_cycle]; refine Finset.sum_congr rfl fun b _ => ?_
  --> b : ℕ;  x✝ : b ∈ Finset.range (nv k)
  --> ⊢ ∑ x ∈ Finset.range n, ∑ y_1 ∈ Finset.range n, y x * (ss m k a b * (T a x * T b y_1)) * y y_1 = ∑ x ∈ Finset.range n, ∑ i ∈ Finset.range n, T a i * y i * ss m k a b * (T b x * y x)
  rw [Finset.sum_comm]; /-> ⊢ ∑ y_1 ∈ Finset.range n, ∑ x ∈ Finset.range n, … = … -/ exact Finset.sum_congr rfl fun i _ => Finset.sum_congr rfl fun j _ => by ring
abbrev DD (m : ℕ) := D2 (Um m) (PP 4) (Fl 5) (PP 6)
lemma ends (k) : r0 k = rc k-hr k ∧ r1 k = rc k+hr k ∧ z0 k = zc k-hz k ∧ z1 k = zc k+hz k := by unfold rc zc hr hz; /-> ⊢ r0 k = (r0 k + r1 k) / 2 - (r1 k - r0 k) / 2 ∧ r1 k = (r0 k + r1 k) / 2 + (r1 k - r0 k) / 2 ∧ z0 k = (z0 k + z1 k) / 2 - (z1 k - z0 k) / 2 ∧ z1 k = (z0 k + z1 k) / 2 + (z1 k - z0 k) / 2 -/ refine ⟨?_,?_,?_,?_⟩ <;> ring
def pb (k : ℕ) (u : P2 → ℝ) (t : P2) := u (rc k+hr k*t.1,zc k+hz k*t.2)
lemma Bx_av (h : k < nN) (c : Continuous u) : ∫ p in Bx k, u p = 4*hr k*hz k*av (pb k u) := by simp only [Bx,ends]; /-> ⊢ ∫ (p : P2) in Set.Ioc (rc k - hr k) (rc k + hr k) ×ˢ Set.Ioc (zc k - hz k) (zc k + hz k), u p = 4 * hr k * hz k * av (pb k u) -/ exact box_av c _ _ (hpos h).1 (hpos h).2
lemma leaf1 {m} (hm : m < 2) (T : Tr u u1 u2) (h : k < nN) (r : rt k = 2) (d : kd k = 1) (I : IntegrableOn (DD m u u1 u2) (Bx k)) : QS m k (fun a => val m u (vid k a)) ≤ ∫ p in Bx k, DD m u u1 u2 p := by
  obtain ⟨tk,r0p,th0,H⟩ := ((FT.f13 k h).resolve_left (by omega)).resolve_left (by omega)
  --> tk : tP ≤ k;  r0p : 1e-13 < r0 k;  th0 : 0 < th k
  --> H : ∀ m < 2, 0 < tau m k ∧ 0 < cn m k m ∧ 0 < cn m k 2 ∧ cn m k 3 ^ 2 < cn m k 2 * cn m k 4 ∧ psd 15 fun i j => lm m k i j
  obtain ⟨ta,n0,n2,n3,PS⟩ := H m hm; clear H
  --> ta : 0 < tau m k;  n0 : 0 < cn m k m;  n2 : 0 < cn m k 2;  n3 : cn m k 3 ^ 2 < cn m k 2 * cn m k 4
  --> PS : psd 15 fun i j => lm m k i j
  obtain ⟨h1,h2⟩ := hpos h
  --> h1 : 0 < hr k;  h2 : 0 < hz k
  have S := src h (.inr (by omega))
  --> S : Src k
  obtain ⟨c0,c1,c2,d1,d2⟩ := T
  --> c0 : Continuous u;  c1 : Continuous u1;  c2 : Continuous u2
  --> d1 : ∀ (r z : ℝ), HasDerivAt (fun r => u (r, z)) (u1 (r, z)) r
  --> d2 : ∀ (r z : ℝ), HasDerivAt (fun z => u (r, z)) (u2 (r, z)) z
  have cp {u} (h : Continuous u) : Continuous (pb k u) := by unfold pb; /-> ⊢ Continuous fun t => u (rc k + hr k * t.1, zc k + hz k * t.2) -/ fun_prop
  have cu := cp c0; have cf := cp c1; have cg := cp c2
  --> cu : Continuous (pb k u);  cf : Continuous (pb k u1);  cg : Continuous (pb k u2)
  have T : Tr (pb k u) (fun t => hr k*pb k u1 t) (fun t => hz k*pb k u2 t) := ⟨cu,by fun_prop,by fun_prop,
    fun x y => ((d1 _ (zc k+hz k*y)).comp x (((hasDerivAt_id' x).const_mul (hr k)).const_add (rc k))).congr_deriv (by unfold pb; /-> x y : ℝ  ⊢ u1 (rc k + hr k * x, zc k + hz k * y) * (hr k * 1) = hr k * u1 (rc k + hr k * (x, y).1, zc k + hz k * (x, y).2) -/ ring),
    fun x y => ((d2 (rc k+hr k*x) _).comp y (((hasDerivAt_id' y).const_mul (hz k)).const_add (zc k))).congr_deriv (by unfold pb; /-> x y : ℝ  ⊢ u2 (rc k + hr k * x, zc k + hz k * y) * (hz k * 1) = hz k * u2 (rc k + hr k * (x, y).1, zc k + hz k * (x, y).2) -/ ring)⟩
  obtain ⟨E,R1,R2⟩ := rels2 cf cg T
  --> E : ∀ (s : ℝ), s = 1 ∨ s = -1 → (a1 fun y => pb k u (s, y)) = mom (pb k u) 0 + hr k * (mom (pb k u1) 1 + s * mom (pb k u1) 0) ∧ (a1 fun x => pb k u (x, s)) = mom (pb k u) 0 + hz k * (mom (pb k u2) 2 + s * mom (pb k u2) 0)
  --> R1 : 3 * mom (pb k u) 1 + hr k * (mom (pb k u1) 3 - mom (pb k u1) 0) = 0
  --> R2 : 3 * mom (pb k u) 2 + hz k * (mom (pb k u2) 4 - mom (pb k u2) 0) = 0
  let y (i : ℕ) := if i < 5 then mom (pb k u) i else if i < 10 then mom (pb k u1) (i-5) else mom (pb k u2) (i-10)
  have n7 : nv k = 7 := by simp [nv,d]
  have Z (i) {f g} (a : Continuous f) (b : Continuous g) := (av_ZZ k i a b).add (((av_ZE k i a).add (av_ZE k i b)).mul (-1/2))
  --> Z : ∀ (i : ℕ) {f g : P2 → ℝ}, Continuous f → Continuous g → AV (fun x => ZZ k i f g x + -1 / 2 * (ZE k i f x + ZE k i g x)) (mean0 k i * (cov f g + mom f 0 * mom g 0) + mm k i 1 * (mom f 0 * mom g 1 + mom g 0 * mom f 1) + mm k i 2 * (mom f 0 * mom g 2 + mom g 0 * mom f 2) + -1 / 2 * (dbig k i * cov f f + dsm k i * mom f 0 ^ 2 + (dbig k i * cov g g + dsm k i * mom g 0 ^ 2)))
  have key {Z v} (a : AV Z v) (l : ∀ p t, p ∈ Bx k → At k p t → Z (t.x,t.y) ≤ DD m u u1 u2 p) : 4*hr k*hz k*v ≤ ∫ p in Bx k, DD m u u1 u2 p := by
    have c : Continuous fun p : P2 => Z ((p.1-rc k)/hr k,(p.2-zc k)/hz k) := a.1.comp (by fun_prop)
    refine le_trans (le_of_eq ?_) (setIntegral_mono_on (s := Bx k) (box_i c _ _ _ _) I (Bx_m k) fun p b => ?_)
    --> ⊢ 4 * hr k * hz k * v = ∫ (x : P2) in Bx k, Z ((x.1 - rc k) / hr k, (x.2 - zc k) / hz k)
    · rw [Bx_av h c,← a.2]; congr 2; ext t; /-> t : P2  ⊢ Z t = pb k (fun p => Z ((p.1 - rc k) / hr k, (p.2 - zc k) / hz k)) t -/ simp [pb,h1.ne',h2.ne']
    --> p : P2;  b : p ∈ Bx k  ⊢ Z ((p.1 - rc k) / hr k, (p.2 - zc k) / hz k) ≤ DD m u u1 u2 p
    · obtain ⟨t,a⟩ := (Bx_c b).at h; /-> t : T2;  a : At k p t -/ simpa [a.x.1,a.y.1,h1.ne',h2.ne'] using l p t b a
  refine le_trans (b := 4*hr k*hz k*∑ i ∈ .range 15, ∑ j ∈ .range 15, y i*ql m k i j*y j) ?_ (le_trans (mul_le_mul_of_nonneg_left ?_ (by positivity)) (key ((((Z m cu cu).add (Z 2 cf cf)).add ((Z 3 cf cg).mul 2)).add (Z 4 cg cg)) fun p t b a => ?_))
  --> ⊢ (QS m k fun a => val m u (vid k a)) ≤ 4 * hr k * hz k * ∑ i ∈ Finset.range 15, ∑ j ∈ Finset.range 15, y i * ql m k i j * y j
  · have Q := QS_tr m k 15 (tv m k) y
    --> Q : ∑ i ∈ Finset.range 15, ∑ j ∈ Finset.range 15, (y i * ∑ a ∈ Finset.range (nv k), ∑ b ∈ Finset.range (nv k), ss m k a b * (tv m k a i * tv m k b j)) * y j = QS m k fun a => ∑ i ∈ Finset.range 15, tv m k a i * y i
    rw [QS_cg (y := fun a => val m u (vid k a)),n7] at Q
    --> Q : ∑ i ∈ Finset.range 15, ∑ j ∈ Finset.range 15, (y i * ∑ a ∈ Finset.range 7, ∑ b ∈ Finset.range 7, …) * y j = QS m k fun a => val m u (vid k a)
    · have r0 : ∑ i ∈ .range 15, rl k 0 i*y i = 0 := by ev [Finset.sum_range_succ,Finset.sum_range_zero,rl,y]; /-> ⊢ 0 + 0 * mom (pb k u) 0 + 3 * mom (pb k u) 1 + 0 * mom (pb k u) 2 + 0 * mom (pb k u) 3 + 0 * mom (pb k u) 4 + -hr k * mom (pb k u1) 0 + 0 * mom (pb k u1) 1 + 0 * mom (pb k u1) 2 + hr k * mom (pb k u1) 3 + 0 * mom (pb k u1) 4 + 0 * mom (pb k u2) 0 + 0 * mom (pb k u2) 1 + 0 * mom (pb k u2) 2 + 0 * mom (pb k u2) 3 + 0 * mom (pb k u2) 4 = 0 -/ linarith only [R1]
      have r1 : ∑ i ∈ .range 15, rl k 1 i*y i = 0 := by ev [Finset.sum_range_succ,Finset.sum_range_zero,rl,y]; /-> ⊢ 0 + 0 * mom (pb k u) 0 + 0 * mom (pb k u) 1 + 3 * mom (pb k u) 2 + 0 * mom (pb k u) 3 + 0 * mom (pb k u) 4 + 0 * mom (pb k u1) 0 + 0 * mom (pb k u1) 1 + 0 * mom (pb k u1) 2 + 0 * mom (pb k u1) 3 + 0 * mom (pb k u1) 4 + -hz k * mom (pb k u2) 0 + 0 * mom (pb k u2) 1 + 0 * mom (pb k u2) 2 + 0 * mom (pb k u2) 3 + hz k * mom (pb k u2) 4 = 0 -/ linarith only [R2]
      have P := PS y
      have e (i j) : y i*lm m k i j*y j = 4*hr k*hz k*(y i*ql m k i j*y j)+pen k*y i*rl k 0 i*(rl k 0 j*y j)+pen k*y i*rl k 1 i*(rl k 1 j*y j)-y i*(∑ a ∈ .range 7, ∑ b ∈ .range 7, ss m k a b*(tv m k a i*tv m k b j))*y j := by
        rw [lm,Finset.sum_congr rfl (g := fun a => ∑ b ∈ .range 7, ss m k a b*(tv m k a i*tv m k b j)) fun a _ => by by_cases c : tv m k a i = 0 <;> simp [c]]; /-> ⊢ y i * (4 * hr k * hz k * ql m k i j + pen k * (rl k 0 i * rl k 0 j + rl k 1 i * rl k 1 j) - …) * y j = 4 * hr k * hz k * (y i * ql m k i j * y j) + pen k * y i * rl k 0 i * (rl k 0 j * y j) + pen k * y i * rl k 1 i * (rl k 1 j * y j) - (y i * ∑ a ∈ Finset.range 7, ∑ b ∈ Finset.range 7, ss m k a b * (tv m k a i * tv m k b j)) * y j -/ ring
      simp only [e,Finset.sum_sub_distrib,Finset.sum_add_distrib,← Finset.mul_sum,r0,r1,mul_zero,add_zero] at P
      --> P : 0 ≤ 4 * hr k * hz k * ∑ i ∈ Finset.range 15, ∑ i_1 ∈ Finset.range 15, y i * ql m k i i_1 * y i_1 - ∑ x ∈ Finset.range 15, ∑ x_1 ∈ Finset.range 15, (y x * ∑ a ∈ Finset.range 7, ∑ b ∈ Finset.range 7, ss m k a b * (tv m k a x * tv m k b x_1)) * y x_1
      linarith only [P,Q]
    --> ⊢ ∀ a < nv k, ∑ i ∈ Finset.range 15, tv m k a i * y i = val m u (vid k a)
    intro a ha; rw [n7] at ha; rw [vid,if_pos (by omega)]
    --> a : ℕ;  ha : a < 7  ⊢ ∑ i ∈ Finset.range 15, tv m k a i * y i = val m u (7 * k + a)
    by_cases c : a < 3
    --> c : a < 3
    · rw [val_g m u k c,setIntegral_congr_fun (Bx_m k) (g := fun p => gg m k a*(p.1*u p)) fun p b => by simp only [GG_lf h r (by omega) b],integral_const_mul,Bx_av h (by fun_prop)]
      --> ⊢ ∑ i ∈ Finset.range 15, tv m k a i * y i = gg m k a * (4 * hr k * hz k * av (pb k fun a => a.1 * u a))
      rw [((((AV.mom cu 0).mul (rc k)).add ((AV.mom cu 1).mul (hr k))).cg (g := pb k fun p => p.1*u p) (fun t => by simp [pb,eb2,le1]; ring) rfl).2]
      --> ⊢ … = gg m k a * (4 * hr k * hz k * (rc k * mom (pb k u) 0 + hr k * mom (pb k u) 1))
      ev [Finset.sum_range_succ,Finset.sum_range_zero,tv,y,c]; /-> ⊢ 0 + 4 * hr k * hz k * gg m k a * rc k * mom (pb k u) 0 + 4 * hr k * hz k * gg m k a * hr k * mom (pb k u) 1 + 0 * mom (pb k u) 2 + 0 * mom (pb k u) 3 + 0 * mom (pb k u) 4 + 0 * mom (pb k u1) 0 + 0 * mom (pb k u1) 1 + 0 * mom (pb k u1) 2 + 0 * mom (pb k u1) 3 + 0 * mom (pb k u1) 4 + 0 * mom (pb k u2) 0 + 0 * mom (pb k u2) 1 + 0 * mom (pb k u2) 2 + 0 * mom (pb k u2) 3 + 0 * mom (pb k u2) 4 = … -/ ring
    --> c : ¬a < 3
    have e1 := E 1 (.inl rfl); have e2 := E (-1) (.inr rfl)
    --> e1 : (a1 fun y => pb k u (1, y)) = mom (pb k u) 0 + hr k * (mom (pb k u1) 1 + 1 * mom (pb k u1) 0) ∧ (a1 fun x => pb k u (x, 1)) = mom (pb k u) 0 + hz k * (mom (pb k u2) 2 + 1 * mom (pb k u2) 0)
    --> e2 : (a1 fun y => pb k u (-1, y)) = mom (pb k u) 0 + hr k * (mom (pb k u1) 1 + -1 * mom (pb k u1) 0) ∧ (a1 fun x => pb k u (x, -1)) = mom (pb k u) 0 + hz k * (mom (pb k u2) 2 + -1 * mom (pb k u2) 0)
    simp only [pb,mul_one,mul_neg,← sub_eq_add_neg] at e1 e2
    --> e1 : (a1 fun y => u (rc k + hr k, zc k + hz k * y)) = … ∧ (a1 fun x => u (rc k + hr k * x, zc k + hz k)) = …
    --> e2 : (a1 fun y => u (rc k - hr k, zc k + hz k * y)) = … ∧ (a1 fun x => u (rc k + hr k * x, zc k - hz k)) = …
    simp only [val,edg,ec,ea,eb,vd,dm7 k ha,c,if_false]
    --> ⊢ … = ∫ (x : ℝ) in if (a + 1) / 2 = 2 then z0 k else r0 k..if (a + 1) / 2 = 2 then z1 k else r1 k, if (a + 1) / 2 = 2 then u (if a = 3 then r0 k else if a = 4 then r1 k else if a = 5 then z0 k else z1 k, x) else u (x, if a = 3 then r0 k else if a = 4 then r1 k else if a = 5 then z0 k else z1 k)
    interval_cases a <;> first | omega | (ev [Finset.sum_range_succ,Finset.sum_range_zero,tv,y,Nat.reduceAdd,Nat.reduceDiv,ends,a1_aff,e1,e2]; norm_num; ring)
  · have B1 := bessel cu cu (a := cn m k m) (b := 0) (c := 0) (fun x y => by simp only [mul_zero,zero_mul,add_zero]; /-> x y : ℝ  ⊢ 0 ≤ cn m k m * x ^ 2 -/ positivity)
    --> B1 : 0 ≤ cn m k m * (cov (pb k u) (pb k u) - low (pb k u) (pb k u)) + 2 * 0 * (cov (pb k u) (pb k u) - low (pb k u) (pb k u)) + 0 * (cov (pb k u) (pb k u) - low (pb k u) (pb k u))
    --> ⊢ (long)
    have B2 := bessel cf cg (psd2 n2 n3.le)
    --> B2 : 0 ≤ cn m k 2 * (cov (pb k u1) (pb k u1) - low (pb k u1) (pb k u1)) + 2 * cn m k 3 * (cov (pb k u1) (pb k u2) - low (pb k u1) (pb k u2)) + cn m k 4 * (cov (pb k u2) (pb k u2) - low (pb k u2) (pb k u2))
    --> ⊢ (long)
    have B3 := poin2 T
    --> B3 : cov (pb k u) (pb k u) ≤ 4 / 9 * ((av fun t => (hr k * pb k u1 t) ^ 2) + av fun t => (hz k * pb k u2 t) ^ 2)
    --> ⊢ (long)
    simp only [mul_pow,av_mul,av_sq cf,av_sq cg] at B3
    --> B3 : cov (pb k u) (pb k u) ≤ 4 / 9 * (hr k ^ 2 * (cov (pb k u1) (pb k u1) + mom (pb k u1) 0 ^ 2) + hz k ^ 2 * (cov (pb k u2) (pb k u2) + mom (pb k u2) 0 ^ 2))
    --> ⊢ (long)
    have B3 := mul_le_mul_of_nonneg_left B3 ta.le
    --> B3 : tau m k * cov (pb k u) (pb k u) ≤ tau m k * (4 / 9 * …)  ⊢ (long)
    simp only [cn,pc,hm,low,Nat.reduceLT,Nat.reduceEqDiff,↓reduceIte] at B1 B2
    ev [Finset.sum_range_succ,Finset.sum_range_zero,ql,blk,y,cm,cn,pc,hm,Nat.reduceAdd,Nat.reduceDiv,Nat.reduceMod,Nat.reduceMul,and_true,true_and,and_false,false_and,or_true,true_or,or_false,false_or,mul_zero,zero_mul,add_zero,zero_add]
    linarith only [B1,B2,B3]
  --> p : P2;  t : T2;  b : p ∈ Bx k;  a : At k p t  ⊢ (long)
  · have e (i) : mm k i = fun c => if i < 2 then pot k c i else kin1 k (i+2) c (if i = 3 then 0 else 1) := by funext c; /-> c : ℕ  ⊢ mm k i c = if i < 2 then pot k c ↑i else kin1 k (i + 2) c (if i = 3 then 0 else 1) -/ simp only [mm,mt0,Nat.sub_add_cancel tk,d,ne_eq,not_true,if_false]
    obtain ⟨v,v1,v2⟩ := pot_enc S a b r0p m (by positivity)
    --> v : ℝ;  v1 : E3 t v fun c => pot k c ↑m;  v2 : v ≤ p.1 * (UU p + ↑m * (PP 3 p / (p.1 ^ 2 + 1e-30)))
    --> ⊢ (long)
    have z0 := ZZ_le (t := t) (v := v) (i := m) (by rw [e]; simpa only [if_pos hm] using v1) th0 (pb k u) (pb k u)
    --> z0 : ZZ k m (pb k u) (pb k u) (t.x, t.y) - (ZE k m (pb k u) (t.x, t.y) + ZE k m (pb k u) (t.x, t.y)) / 2 ≤ v * pb k u (t.x, t.y) * pb k u (t.x, t.y)
    --> ⊢ (long)
    have z (i) (hi : ¬i < 2) (h8 : i+2 < 8) := ZZ_le (t := t) (v := p.1*((if i = 3 then 0 else 1)*((mu+bc+Fl 0 p)/2-0.000012)+Fl (i+2) p)) (i := i) (by rw [e]; simp only [if_neg hi]; exact kin_enc S a b _ h8 _) th0
    --> z : ∀ (i : ℕ), ¬i < 2 → i + 2 < 8 → ∀ (f g : P2 → ℝ), ZZ k i f g (t.x, t.y) - (ZE k i f (t.x, t.y) + ZE k i g (t.x, t.y)) / 2 ≤ p.1 * ((if i = 3 then 0 else 1) * ((mu + bc + Fl 0 p) / 2 - 12e-6) + Fl (i + 2) p) * f (t.x, t.y) * g (t.x, t.y)
    --> ⊢ (long)
    have z2 := z 2 (by omega) (by omega) (pb k u1) (pb k u1)
    --> z2 : ZZ k 2 (pb k u1) (pb k u1) (t.x, t.y) - (ZE k 2 (pb k u1) (t.x, t.y) + ZE k 2 (pb k u1) (t.x, t.y)) / 2 ≤ p.1 * ((if 2 = 3 then 0 else 1) * ((mu + bc + Fl 0 p) / 2 - 12e-6) + Fl (2 + 2) p) * pb k u1 (t.x, t.y) * pb k u1 (t.x, t.y)
    --> ⊢ (long)
    have z3 := z 3 (by omega) (by omega) (pb k u1) (pb k u2)
    --> z3 : ZZ k 3 (pb k u1) (pb k u2) (t.x, t.y) - (ZE k 3 (pb k u1) (t.x, t.y) + ZE k 3 (pb k u2) (t.x, t.y)) / 2 ≤ p.1 * ((if 3 = 3 then 0 else 1) * ((mu + bc + Fl 0 p) / 2 - 12e-6) + Fl (3 + 2) p) * pb k u1 (t.x, t.y) * pb k u2 (t.x, t.y)
    --> ⊢ (long)
    have z4 := z 4 (by omega) (by omega) (pb k u2) (pb k u2)
    --> z4 : ZZ k 4 (pb k u2) (pb k u2) (t.x, t.y) - (ZE k 4 (pb k u2) (t.x, t.y) + ZE k 4 (pb k u2) (t.x, t.y)) / 2 ≤ p.1 * ((if 4 = 3 then 0 else 1) * ((mu + bc + Fl 0 p) / 2 - 12e-6) + Fl (4 + 2) p) * pb k u2 (t.x, t.y) * pb k u2 (t.x, t.y)
    --> ⊢ (long)
    have q (u) : pb k u (t.x,t.y) = u p := by simp only [pb,← a.x.1,← a.y.1]
    simp only [q,Nat.reduceAdd,Nat.reduceEqDiff,↓reduceIte] at z0 z2 z3 z4
    --> z0 : … ≤ v * u p * u p;  z2 : … ≤ p.1 * (1 * ((mu + bc + Fl 0 p) / 2 - 12e-6) + Fl 4 p) * u1 p * u1 p
    --> z3 : … ≤ p.1 * (0 * ((mu + bc + Fl 0 p) / 2 - 12e-6) + Fl 5 p) * u1 p * u2 p
    --> z4 : … ≤ p.1 * (1 * ((mu + bc + Fl 0 p) / 2 - 12e-6) + Fl 6 p) * u2 p * u2 p  ⊢ (long)
    have v2 := mul_le_mul_of_nonneg_right v2 (sq_nonneg (u p))
    --> v2 : v * u p ^ 2 ≤ p.1 * (UU p + ↑m * (PP 3 p / (p.1 ^ 2 + 1e-30))) * u p ^ 2  ⊢ (long)
    simp only [DD,D2,Um,PP] at v2 ⊢; /-> v2 : v * u p ^ 2 ≤ p.1 * (UU p + ↑m * (((mu + bc + Fl 0 p) / 2 - 12e-6 + Fl 3 p) / (p.1 ^ 2 + 1e-30))) * u p ^ 2  ⊢ (long) -/ linarith only [z0,z2,z3,z4,v2]
lemma wn_n (c p) : |p.1*wn c p| ≤ 1 ∧ |(p.2-c)*wn c p| ≤ 1 := by
  constructor <;> rw [wn,← div_eq_mul_inv,abs_div,abs_of_nonneg (sqrt_nonneg _)] <;> exact div_le_one_of_le₀ (abs_le_sqrt (by linarith [sq_nonneg p.1,sq_nonneg (p.2-c)])) (sqrt_nonneg _)
lemma Tn_ge {a x y : ℝ} (h0 : mu+bc+Fl 0 p+0.00001 ≤ a) (h1 : |Fl 1 p| ≤ x) (h2 : |Fl 2 p| ≤ y) (c) : (0.000001-6*(x+y))*wn c p^2-6*a*wn c p ≤ Tn c p := by
  have := (abs_le.1 (ba (bm h1 (wn_n c p).1) (bm h2 (wn_n c p).2))).2
  --> this : Fl 1 p * (p.1 * wn c p) + Fl 2 p * ((p.2 - c) * wn c p) ≤ x * 1 + y * 1
  unfold Tn; /-> ⊢ … ≤ 1e-6 * wn c p ^ 2 - 6 * (mu + bc + Fl 0 p + 1e-5) * wn c p - 6 * ((Fl 1 p * p.1 + Fl 2 p * (p.2 - c)) * wn c p ^ 3) -/ linarith [mul_le_mul_of_nonneg_right this (sq_nonneg (wn c p)),mul_le_mul_of_nonneg_right h0 (show 0 ≤ wn c p by unfold wn; /-> ⊢ 0 ≤ (√(p.1 ^ 2 + (p.2 - c) ^ 2 + 0))⁻¹ -/ positivity)]
lemma Tn_far {a x y c w : ℝ} (p0 : 0 < p.1) (h0 : mu+bc+Fl 0 p+0.00001 ≤ a) (h1 : |Fl 1 p| ≤ x) (h2 : |Fl 2 p| ≤ y) (l : wn c p ≤ w) : -(6*a*w+6*(x+y)*w^2) ≤ Tn c p := by
  have a0 : 0 ≤ a := by linarith [mu_pos,(glob p0.le).1]
  have x0 := (abs_nonneg _).trans h1; have y0 := (abs_nonneg _).trans h2
  --> x0 : 0 ≤ x;  y0 : 0 ≤ y
  have w0 : 0 ≤ wn c p := by unfold wn; positivity
  have : 6*a*wn c p+6*(x+y)*wn c p^2 ≤ 6*a*w+6*(x+y)*w^2 := by gcongr
  linarith [Tn_ge h0 h1 h2 c,sq_nonneg (wn c p)]
lemma DD_nn (p0 : 0 < p.1) (h : 0 ≤ UU p) (m) : 0 ≤ DD m u u1 u2 p := by
  obtain ⟨-,-,-,a,b,c⟩ := glob p0.le
  --> a : 0 ≤ PP 3 p;  b : 0 < PP 4 p;  c : Fl 5 p ^ 2 ≤ PP 4 p * PP 6 p
  have := psd2 b c (u1 p) (u2 p)
  --> this : 0 ≤ PP 4 p * u1 p ^ 2 + 2 * Fl 5 p * u1 p * u2 p + PP 6 p * u2 p ^ 2
  unfold DD D2 Um; /-> ⊢ 0 ≤ p.1 * (UU p + ↑m * (PP 3 p / (p.1 ^ 2 + 1e-30))) * u p ^ 2 + p.1 * (PP 4 p * u1 p ^ 2 + 2 * Fl 5 p * u1 p * u2 p + PP 6 p * u2 p ^ 2) -/ positivity
lemma leaf0 (h : k < nN) (r : rt k = 2) (d : kd k = 0) (b : p ∈ Bx k) : 0 ≤ UU p := by
  obtain ⟨x,y,H⟩ := ((FT.f14 k h).resolve_left (by omega)).resolve_left (by omega)
  --> x : 0 < zt k (-1.274) ∨ 0 < dlo k (-1.274);  y : 0 < zt k 1.274 ∨ 0 < dlo k 1.274
  --> H : zn k (-1.274) + zn k 1.274 + lam + 1e-4 + rmg k 7 / 4 < rw k 0 - rad3 (rw k 0) (rw k 1) (rw k 2) (rw k 3) (rw k 4) (rw k 5) (rw k 6) (rw k 7) (rw k 8) (rw k 9) (rw k 10) + 2e-5 / √(r1 k ^ 2 + 1e-30)
  have S := src h (.inr (by omega))
  --> S : Src k
  obtain ⟨t,a⟩ := (Bx_c b).at h
  --> t : T2;  a : At k p t
  have p0 := (FT.f1 k h).1.trans_lt b.1.1
  --> p0 : 0 < p.1
  have R (f hf) : |Fl f p| ≤ rmg k f := (rs_l S a b f hf).mag
  have h0 : mu+bc+Fl 0 p+0.00001 ≤ zp k := by unfold zp; /-> ⊢ mu + bc + Fl 0 p + 1e-5 ≤ mu + bc + rmg k 0 + 1e-5 -/ linarith [(abs_le.1 (R 0 (by omega))).2]
  have z : |p.2-zc k| ≤ hz k := bg (b1 (hz k) t.hy) (by rw [a.y.1]; ring) (abs_of_pos (hpos h).2).symm
  have N (c) (o : 0 < zt k c ∨ 0 < dlo k c) : -zn k c ≤ Tn c p := by
    unfold zn; split_ifs with e
    --> e : 0 < zt k c  ⊢ -0 ≤ Tn c p
    · have w0 : 0 ≤ wn c p := by unfold wn; positivity
      have a0 : 0 ≤ zp k := by linarith [mu_pos,(glob p0.le).1]
      have : 1 ≤ dhi k c*wn c p := by
        rw [wn,le_mul_inv_iff₀ (by positivity),dhi]
        --> ⊢ 1 * √(p.1 ^ 2 + (p.2 - c) ^ 2 + 0) ≤ r1 k + |zc k - c| + hz k
        have : √(p.1^2+(p.2-c)^2+0) ≤ p.1+|p.2-c| := sqrt_le_iff.2 ⟨by positivity,by linarith [sq_abs (p.2-c),mul_nonneg p0.le (abs_nonneg (p.2-c))]⟩
        linarith [abs_sub_le p.2 (zc k) c,b.1.2]
      unfold zt at e
      --> e : 0 < 1e-6 - 6 * zp k * dhi k c - 6 * (rmg k 1 + rmg k 2)
      linarith [Tn_ge h0 (R 1 (by omega)) (R 2 (by omega)) c,mul_nonneg e.le (sq_nonneg (wn c p)),mul_le_mul_of_nonneg_left this (mul_nonneg a0 w0)]
    --> e : ¬0 < zt k c  ⊢ -(6 * zp k * (1 / dlo k c) + 6 * (rmg k 1 + rmg k 2) * (1 / dlo k c) ^ 2) ≤ Tn c p
    refine Tn_far p0 h0 (R 1 (by omega)) (R 2 (by omega)) ?_
    --> ⊢ wn c p ≤ 1 / dlo k c
    rw [one_div]; refine inv_anti₀ (o.resolve_left e) (sqrt_le_sqrt ?_)
    --> ⊢ r0 k ^ 2 + max 0 (|zc k - c| - hz k) ^ 2 ≤ p.1 ^ 2 + (p.2 - c) ^ 2 + 0
    rw [add_zero,← sq_abs (p.2-c)]
    --> ⊢ r0 k ^ 2 + max 0 (|zc k - c| - hz k) ^ 2 ≤ p.1 ^ 2 + |p.2 - c| ^ 2
    exact add_le_add (pow_le_pow_left₀ (FT.f1 k h).1 b.1.1.le 2) (pow_le_pow_left₀ (le_max_left _ _) (max_le (abs_nonneg _) (by linarith [abs_sub_le (zc k) p.2 c,abs_sub_comm p.2 (zc k)])) 2)
  have : 0.00002/√(r1 k^2+1e-30) ≤ 0.00002/√(p.1^2+1e-30) := by gcongr; /-> ⊢ p.1 ≤ r1 k -/ exact b.1.2
  unfold UU; /-> ⊢ 0 ≤ WW p - lam - Fl 7 p / 4 - 1e-4 + 2e-5 / √(p.1 ^ 2 + 1e-30) + Tn (-1.274) p + Tn 1.274 p -/ linarith [N _ x,N _ y,(rs_enc S a b).2.lo,(abs_le.1 (R 7 (by omega))).2]
lemma WW_out (o : p ∉ Bx (root 0)) : WW p = 9*fi 8-(∑ f ∈ .range (nE+nO), fi (9+f)^2)/2 := by
  have E : FF 8 p = fi 8 ∧ ∀ f, FF (9+f) p = fi (9+f) := ⟨by simp [FF,o],fun f => by rw [FF,if_neg (by omega),if_neg o]⟩
  simp only [WW,E,sq]; /-> ⊢ 9 * fi 8 + -0.5 * ∑ x ∈ Finset.range (nE + nO), fi (9 + x) * fi (9 + x) = 9 * fi 8 - (∑ x ∈ Finset.range (nE + nO), fi (9 + x) * fi (9 + x)) / 2 -/ ring
lemma UU_out (p0 : 0 < p.1) (o : p ∉ Bx (root 2)) : 0 ≤ UU p := by
  rw [root_b 2 (by omega) p0,← root_b 0 (by omega) p0] at o
  --> o : p ∉ Bx (root 0)
  have O := out_b p0 o
  --> O : 67108864 ^ 2 ≤ p.1 ^ 2 + p.2 ^ 2
  have R := ext_ok (p := p) (by linarith)
  --> R : ∀ f < 8, |Fl f p| ≤ exb f
  obtain ⟨e0,e1,e2,-,-,-,-,H,-⟩ := FT.f7
  --> e0 : exb 0 < bc;  e1 : exb 1 < 1000;  e2 : exb 2 < 1000
  --> H : exb 7 / 4 + 101e-6 + lam < 9 * fi 8 - (∑ f ∈ Finset.range (nE + nO), fi (9 + f) ^ 2) / 2
  have N (c : ℝ) (h : c^2 ≤ 2) := Tn_far (a := 2) (c := c) (w := 2e-8) p0 (by linarith [(abs_le.1 (R 0 (by omega))).2,bc_lt,FT.f6.2.2.2.2.2.1]) ((R 1 (by omega)).trans e1.le) ((R 2 (by omega)).trans e2.le)
    (inv_le_of_inv_le₀ (by norm_num) (le_sqrt_of_sq_le (by norm_num; /-> c : ℝ;  h : c ^ 2 ≤ 2  ⊢ 2500000000000000 ≤ p.1 ^ 2 + (p.2 - c) ^ 2 -/ linarith [sq_nonneg (p.2-10*c),sq_nonneg p.1])))
  --> N : ∀ (c : ℝ), c ^ 2 ≤ 2 → -(6 * 2 * 2e-8 + 6 * (1000 + 1000) * 2e-8 ^ 2) ≤ Tn c p
  rw [UU,WW_out o]; /-> ⊢ 0 ≤ 9 * fi 8 - (∑ f ∈ Finset.range (nE + nO), fi (9 + f) ^ 2) / 2 - lam - Fl 7 p / 4 - 1e-4 + 2e-5 / √(p.1 ^ 2 + 1e-30) + Tn (-1.274) p + Tn 1.274 p -/ linarith [N 1.274 (by norm_num),N (-1.274) (by norm_num),(abs_le.1 (R 7 (by omega))).2,show 0 ≤ 0.00002/√(p.1^2+1e-30) by positivity]
lemma chain_ok (c : Continuous u) (S : Spl k) {v o n} (H : chain k v o n = 0) (m) : ∑ i ∈ .range n, val m u (yid k (o+i)) = val m u v := by
  unfold chain at H; rw [ite_eq_left_iff] at H
  --> H : ¬(n = 1 ∧ yid k o = v ∨ n = 2 ∧ v / 7 = k ∧ v % 7 < 3 ∧ yid k o = 7 * lc k + v % 7 ∧ yid k (o + 1) = 7 * uc k + v % 7 ∨ 2 ≤ vd v ∧ ept k v o n = eb v ∧ (∑ i ∈ Finset.range n, if vd (yid k (o + i)) = vd v ∧ ec (yid k (o + i)) = ec v ∧ ea (yid k (o + i)) = ept k v o i then 0 else 1) = 0) → 1 = 0
  rcases not_not.1 (mt H one_ne_zero) with ⟨rfl,e⟩|⟨rfl,a,b,e,f⟩|⟨a,b,e⟩
  --> e : yid k o = v
  --> H : ¬(1 = 1 ∧ yid k o = v ∨ 1 = 2 ∧ … ∨ 2 ≤ vd v ∧ ept k v o 1 = eb v ∧ (∑ i ∈ Finset.range 1, …) = 0) → 1 = 0
  --> ⊢ ∑ i ∈ Finset.range 1, val m u (yid k (o + i)) = val m u v
  · simp [e]
  --> H : ¬(2 = 1 ∧ yid k o = v ∨ 2 = 2 ∧ … ∨ 2 ≤ vd v ∧ ept k v o 2 = eb v ∧ (∑ i ∈ Finset.range 2, …) = 0) → 1 = 0
  --> a : v / 7 = k;  b : v % 7 < 3;  e : yid k o = 7 * lc k + v % 7;  f : yid k (o + 1) = 7 * uc k + v % 7
  --> ⊢ ∑ i ∈ Finset.range 2, val m u (yid k (o + i)) = val m u v
  · simp only [Finset.sum_range_succ,Finset.sum_range_zero,add_zero,zero_add,e,f,val_g _ _ _ b]
    --> ⊢ (∫ (p : P2) in Bx (lc k), GG m (v % 7) p * (p.1 * u p)) + ∫ (p : P2) in Bx (uc k), GG m (v % 7) p * (p.1 * u p) = val m u v
    rw [val,if_pos b,a,S.un,setIntegral_union S.dj (Bx_m _)] <;> exact GG_i _ _ _ (box_i (by fun_prop) _ _ _ _)
  --> a : 2 ≤ vd v;  b : ept k v o n = eb v
  --> e : (∑ i ∈ Finset.range n, if vd (yid k (o + i)) = vd v ∧ ec (yid k (o + i)) = ec v ∧ ea (yid k (o + i)) = ept k v o i then 0 else 1) = 0
  have V (v) (h : 2 ≤ vd v) : val m u v = edg u (vd v) (ec v) (ea v) (eb v) := if_neg (by unfold vd at h; omega)
  rw [V v a,← b]; clear b H
  --> ⊢ ∑ i ∈ Finset.range n, val m u (yid k (o + i)) = edg u (vd v) (ec v) (ea v) (ept k v o n)
  induction n with
  --> e : (∑ i ∈ Finset.range 0, …) = 0
  --> ⊢ ∑ i ∈ Finset.range 0, val m u (yid k (o + i)) = edg u (vd v) (ec v) (ea v) (ept k v o 0)
  | zero => simp [ept,edg]
  | succ n ih =>
    --> ih : (∑ i ∈ Finset.range n, if vd (yid k (o + i)) = vd v ∧ ec (yid k (o + i)) = ec v ∧ ea (yid k (o + i)) = ept k v o i then 0 else 1) = 0 → ∑ i ∈ Finset.range n, val m u (yid k (o + i)) = edg u (vd v) (ec v) (ea v) (ept k v o n)
    --> e : (∑ i ∈ Finset.range (n + 1), …) = 0
    --> ⊢ ∑ i ∈ Finset.range (n + 1), val m u (yid k (o + i)) = edg u (vd v) (ec v) (ea v) (ept k v o (n + 1))
    rw [Finset.sum_range_succ] at e ⊢
    --> e : ((∑ x ∈ Finset.range n, if vd (yid k (o + x)) = vd v ∧ ec (yid k (o + x)) = ec v ∧ ea (yid k (o + x)) = ept k v o x then 0 else 1) + if vd (yid k (o + n)) = vd v ∧ ec (yid k (o + n)) = ec v ∧ ea (yid k (o + n)) = ept k v o n then 0 else 1) = 0
    --> ⊢ ∑ x ∈ Finset.range n, val m u (yid k (o + x)) + val m u (yid k (o + n)) = …
    obtain ⟨e,f⟩ := Nat.add_eq_zero_iff.1 e
    --> e : (∑ x ∈ Finset.range n, if vd (yid k (o + x)) = vd v ∧ ec (yid k (o + x)) = ec v ∧ ea (yid k (o + x)) = ept k v o x then 0 else 1) = 0
    --> f : (if vd (yid k (o + n)) = vd v ∧ ec (yid k (o + n)) = ec v ∧ ea (yid k (o + n)) = ept k v o n then 0 else 1) = 0
    split_ifs at f with g
    --> g : vd (yid k (o + n)) = vd v ∧ ec (yid k (o + n)) = ec v ∧ ea (yid k (o + n)) = ept k v o n
    --> f : 0 = 0
    rw [ih e,V _ (by omega),g.1,g.2.1,g.2.2,show ept k v o (n+1) = eb (yid k (o+n)) by simp [ept]]
    --> ⊢ edg u (vd v) (ec v) (ea v) (ept k v o n) + edg u (vd v) (ec v) (ept k v o n) (eb (yid k (o + n))) = edg u (vd v) (ec v) (ea v) (eb (yid k (o + n)))
    have : Continuous fun x => if vd v = 2 then u (ec v,x) else u (x,ec v) := by split_ifs <;> fun_prop
    exact intervalIntegral.integral_add_adjacent_intervals (this.intervalIntegrable _ _) (this.intervalIntegrable _ _)
lemma merge {m} (hm : m < 2) (c : Continuous u) (h : k < nN) (r : rt k = 2) (d : 2 ≤ kd k) : QS m k (fun a => val m u (vid k a)) ≤ QS m (lc k) (fun a => val m u (vid (lc k) a))+QS m (uc k) (fun a => val m u (vid (uc k) a)) := by
  obtain ⟨A,B⟩ := ((FT.f15 k h).resolve_left (by omega)).resolve_left (by omega)
  --> A : ∀ s < 3, ∀ a < nv (sn k s), st k s a + ln k s a ≤ ny k ∧ chain k (vid (sn k s) a) (st k s a) (ln k s a) = 0 ∧ ∀ i < ny k, if st k s a ≤ i ∧ i < st k s a + ln k s a then own k s i = a else own k s i ≠ a
  --> B : ∀ m < 2, psd (ny k) fun i j => sx m (sn k 0) (own k 0 i) (own k 0 j) + sx m (sn k 1) (own k 1 i) (own k 1 j) - sx m (sn k 2) (own k 2 i) (own k 2 j)
  have B := B m hm fun i => val m u (yid k i)
  --> B : 0 ≤ ∑ i ∈ Finset.range (ny k), ∑ j ∈ Finset.range (ny k), val m u (yid k i) * (fun i j => …) i j * val m u (yid k j)
  have Q (s) (hs : s < 3) : ∑ i ∈ .range (ny k), ∑ j ∈ .range (ny k), val m u (yid k i)*sx m (sn k s) (own k s i) (own k s j)*val m u (yid k j) = QS m (sn k s) fun a => val m u (vid (sn k s) a) := by
    refine Eq.trans ?_ ((QS_tr m (sn k s) (ny k) (fun a i => if own k s i = a then 1 else 0) fun i => val m u (yid k i)).trans (QS_cg fun a ha => ?_))
    --> ⊢ … = ∑ i ∈ Finset.range (ny k), ∑ j ∈ Finset.range (ny k), (val m u (yid k i) * ∑ a ∈ Finset.range (nv (sn k s)), ∑ b ∈ Finset.range (nv (sn k s)), ss m (sn k s) a b * ((if own k s i = a then 1 else 0) * if own k s j = b then 1 else 0)) * val m u (yid k j)
    · refine Finset.sum_congr rfl fun i _ => Finset.sum_congr rfl fun j _ => ?_
      --> i : ℕ;  x✝¹ : i ∈ Finset.range (ny k);  j : ℕ;  x✝ : j ∈ Finset.range (ny k)
      --> ⊢ val m u (yid k i) * sx m (sn k s) (own k s i) (own k s j) * val m u (yid k j) = (val m u (yid k i) * ∑ a ∈ Finset.range (nv (sn k s)), ∑ b ∈ Finset.range (nv (sn k s)), ss m (sn k s) a b * ((if own k s i = a then 1 else 0) * if own k s j = b then 1 else 0)) * val m u (yid k j)
      congr 2; unfold sx
      --> ⊢ (if own k s i < nv (sn k s) ∧ own k s j < nv (sn k s) then ss m (sn k s) (own k s i) (own k s j) else 0) = …
      by_cases x : own k s i < nv (sn k s) <;> by_cases y : own k s j < nv (sn k s) <;> simp [x,y]
    --> a : ℕ;  ha : a < nv (sn k s)
    --> ⊢ ∑ i ∈ Finset.range (ny k), (if own k s i = a then 1 else 0) * val m u (yid k i) = val m u (vid (sn k s) a)
    obtain ⟨x,y,z⟩ := A s hs a ha
    --> x : st k s a + ln k s a ≤ ny k;  y : chain k (vid (sn k s) a) (st k s a) (ln k s a) = 0
    --> z : ∀ i < ny k, if st k s a ≤ i ∧ i < st k s a + ln k s a then own k s i = a else own k s i ≠ a
    rw [← chain_ok c (spl h d) y m]; simp only [boole_mul,← Finset.sum_filter]
    --> ⊢ ∑ a ∈ Finset.range (ny k) with own k s a = a, val m u (yid k a) = ∑ i ∈ Finset.range (ln k s a), val m u (yid k (st k s a + i))
    rw [show (Finset.range (ny k)).filter (fun i => own k s i = a) = Finset.Ico (st k s a) (st k s a+ln k s a) by
      ext i; have := z i; simp only [Finset.mem_filter,Finset.mem_range,Finset.mem_Ico]; split_ifs at this <;> omega,Finset.sum_Ico_eq_sum_range,Nat.add_sub_cancel_left]
  simp only [mul_sub,sub_mul,mul_add,add_mul,Finset.sum_sub_distrib,Finset.sum_add_distrib,Q 0 (by omega),Q 1 (by omega),Q 2 (by omega)] at B
  --> B : 0 ≤ ((QS m (sn k 0) fun a => val m u (vid (sn k 0) a)) + QS m (sn k 1) fun a => val m u (vid (sn k 1) a)) - QS m (sn k 2) fun a => val m u (vid (sn k 2) a)
  exact sub_nonneg.1 B
lemma Bx_H (h : k < nN) : Bx k ⊆ Hp := fun p b => ⟨(FT.f1 k h).1.trans_lt b.1.1,trivial⟩
lemma GG_H (m a) (f : P2 → ℝ) : ∫ p in Hp, GG m a p*f p = ∫ p in Bx (root 2), GG m a p*f p :=
  setIntegral_eq_of_subset_of_forall_diff_eq_zero Hp_m (Bx_H (FT.f4 2 (by omega)).1) fun p h => by simp [GG,h.2]
lemma ok2 {m} (hm : m < 2) : Ok2 (Um m) (PP 4) (Fl 5) (PP 6) (GG m) := by
  intro u u1 u2 T I
  --> u u1 u2 : P2 → ℝ;  T : Tr u u1 u2
  --> I : IntegrableOn (D2 (Um m) (PP 4) (Fl 5) (PP 6) u u1 u2) Hp volume
  --> ⊢ 0 ≤ (∫ (p : P2) in Hp, D2 (Um m) (PP 4) (Fl 5) (PP 6) u u1 u2 p) + ∑ a ∈ Finset.range 3, (∫ (p : P2) in Hp, GG m a p * (p.1 * u p)) ^ 2
  obtain ⟨rn,rr,-⟩ := FT.f4 2 (by omega)
  --> rn : root 2 < nN;  rr : rt (root 2) = 2
  have H := tree_ind 2 (P := fun k => QS m k (fun a => val m u (vid k a)) ≤ ∫ p in Bx k, DD m u u1 u2 p) (fun k h r d => by
    --> k : ℕ;  h : k < nN;  r : rt k = 2;  d : kd k < 2
    --> ⊢ (QS m k fun a => val m u (vid k a)) ≤ ∫ (p : P2) in Bx k, DD m u u1 u2 p
    by_cases e : kd k = 0
    swap; /-> e : ¬kd k = 0 -/ exact leaf1 hm T h r (by omega) (I.mono_set (Bx_H h))
    --> e : kd k = 0
    refine le_trans ?_ (setIntegral_nonneg (Bx_m k) fun p b => DD_nn (Bx_H h b).1 (leaf0 h r e b) m)
    --> ⊢ (QS m k fun a => val m u (vid k a)) ≤ 0
    rw [QS_cg (y := fun _ => 0)]; /-> ⊢ (QS m k fun x => 0) ≤ 0 -/ simp [QS]
    --> ⊢ ∀ a < nv k, val m u (vid k a) = 0
    intro a ha; rw [nv,if_pos e] at ha; rw [vid,if_pos (.inl ha),val_g _ _ _ ha]
    --> a : ℕ;  ha : a < 3  ⊢ ∫ (p : P2) in Bx k, GG m a p * (p.1 * u p) = 0
    exact setIntegral_eq_zero_of_forall_eq_zero fun p b => by simp [GG_lf h r d b,gg,e]) (fun k h r d S a b => by
    --> k : ℕ;  h : k < nN;  r : rt k = 2;  d : 2 ≤ kd k;  S : Spl k
    --> a : (QS m (lc k) fun a => val m u (vid (lc k) a)) ≤ ∫ (p : P2) in Bx (lc k), DD m u u1 u2 p
    --> b : (QS m (uc k) fun a => val m u (vid (uc k) a)) ≤ ∫ (p : P2) in Bx (uc k), DD m u u1 u2 p
    --> ⊢ (QS m k fun a => val m u (vid k a)) ≤ ∫ (p : P2) in Bx k, DD m u u1 u2 p
    rw [S.un,setIntegral_union S.dj (Bx_m _) (I.mono_set (Bx_H (S.l.trans h))) (I.mono_set (Bx_H (S.u.trans h)))]
    --> ⊢ (QS m k fun a => val m u (vid k a)) ≤ ∫ (x : P2) in Bx (lc k), D2 (Um m) (PP 4) (Fl 5) (PP 6) u u1 u2 x ∂volume + ∫ (x : P2) in Bx (uc k), D2 (Um m) (PP 4) (Fl 5) (PP 6) u u1 u2 x ∂volume
    exact (merge hm T.c0 h r d).trans (add_le_add a b)) _ rn rr
  --> H : (QS m (root 2) fun a => val m u (vid (root 2) a)) ≤ ∫ (p : P2) in Bx (root 2), DD m u u1 u2 p
  have O : 0 ≤ ∫ p in Hp \ Bx (root 2), DD m u u1 u2 p := setIntegral_nonneg (Hp_m.diff (Bx_m _)) fun p b => DD_nn b.1.1 (UU_out b.1.1 b.2) m
  rw [setIntegral_diff (Bx_m _) I (Bx_H rn)] at O
  --> O : 0 ≤ ∫ (x : P2) in Hp, D2 (Um m) (PP 4) (Fl 5) (PP 6) u u1 u2 x ∂volume - ∫ (x : P2) in Bx (root 2), D2 (Um m) (PP 4) (Fl 5) (PP 6) u u1 u2 x ∂volume
  rw [QS_cg (y := fun a => ∫ p in Hp, GG m a p*(p.1*u p)) fun a ha => by rw [FT.f16.1] at ha; rw [vid,if_pos (.inl ha),val_g _ _ _ ha,GG_H]] at H
  --> H : (QS m (root 2) fun a => ∫ (p : P2) in Hp, GG m a p * (p.1 * u p)) ≤ ∫ (p : P2) in Bx (root 2), DD m u u1 u2 p
  have P := FT.f16.2.1 m hm fun a => ∫ p in Hp, GG m a p*(p.1*u p)
  --> P : 0 ≤ ∑ i ∈ Finset.range 3, ∑ j ∈ Finset.range 3, (∫ (p : P2) in Hp, GG m i p * (p.1 * u p)) * (fun i j => ss m (root 2) i j + de i j) i j * ∫ (p : P2) in Hp, GG m j p * (p.1 * u p)
  simp only [QS,FT.f16.1,Finset.sum_range_succ,Finset.sum_range_zero,de,Nat.reduceEqDiff,↓reduceIte,DD] at H P ⊢; /-> ⊢ 0 ≤ … + (0 + (∫ (p : P2) in Hp, GG m 0 p * (p.1 * u p)) ^ 2 + (∫ (p : P2) in Hp, GG m 1 p * (p.1 * u p)) ^ 2 + (∫ (p : P2) in Hp, GG m 2 p * (p.1 * u p)) ^ 2) -/ linarith only [H,O,P]
lemma GG_n (a) : ∫ p in Hp, GG 0 a p*(GG 0 a p*p.1) = gn (root 2) a := by
  obtain ⟨rn,rr,-⟩ := FT.f4 2 (by omega)
  --> rn : root 2 < nN;  rr : rt (root 2) = 2
  rw [GG_H]
  --> ⊢ ∫ (p : P2) in Bx (root 2), GG 0 a p * (GG 0 a p * p.1) = gn (root 2) a
  refine tree_ind 2 (P := fun k => ∫ p in Bx k, GG 0 a p*(GG 0 a p*p.1) = gn k a) (fun k h r d => ?_) (fun k h r d S x y => ?_) _ rn rr
  --> k : ℕ;  h : k < nN;  r : rt k = 2;  d : kd k < 2
  --> ⊢ ∫ (p : P2) in Bx k, GG 0 a p * (GG 0 a p * p.1) = gn k a
  · rw [gn,if_neg (by omega),setIntegral_congr_fun (Bx_m k) (g := fun p => gg 0 k a^2*p.1) fun p b => by simp only [GG_lf h r d b]; ring,integral_const_mul,Bx_av h (by fun_prop)]
    --> ⊢ gg 0 k a ^ 2 * (4 * hr k * hz k * av (pb k Prod.fst)) = gg 0 k a ^ 2 * (4 * hr k * hz k * rc k)
    rw [(((AV.const (rc k)).add ((AV.mon 1 0).mul (hr k))).cg (g := pb k fun p => p.1) (b := rc k) (fun t => by simp [pb]) (by simp)).2]
  --> k : ℕ;  h : k < nN;  r : rt k = 2;  d : 2 ≤ kd k;  S : Spl k
  --> x : ∫ (p : P2) in Bx (lc k), GG 0 a p * (GG 0 a p * p.1) = gn (lc k) a
  --> y : ∫ (p : P2) in Bx (uc k), GG 0 a p * (GG 0 a p * p.1) = gn (uc k) a
  --> ⊢ ∫ (p : P2) in Bx k, GG 0 a p * (GG 0 a p * p.1) = gn k a
  · rw [gn,if_pos ⟨d,S.l,S.u⟩,S.un,setIntegral_union S.dj (Bx_m _),x,y] <;> exact GG_i _ _ _ (GG_i _ _ _ (box_i (by fun_prop) _ _ _ _))
end
noncomputable section
def Wa (c a : ℝ) (y : Space) := (√(‖y-ax c‖^2+a^2))⁻¹
def Na (c a : ℝ) (k : Fin 3) (y : Space) := (y-ax c) k*Wa c a y
structure Df (f : Space → ℝ) (f' : Fin 3 → Space → ℝ) : Prop where
  s : ContDiff ℝ ∞ f
  d : ∀ k, dd (ek k) f = f' k
section
variable {f g : Space → ℝ} {f' g' : Fin 3 → Space → ℝ} {a : ℝ}
lemma Df.const (c : ℝ) : Df (fun _ => c) fun _ _ => 0 := ⟨contDiff_const,fun _ => funext fun _ => dd_const c⟩
lemma Df.add (h : Df f f') (k : Df g g') : Df (fun y => f y+g y) fun k y => f' k y+g' k y := ⟨h.1.add k.1,fun _ => funext fun _ => by rw [dd_add h.1 k.1,h.2,k.2]⟩
lemma Df.mul (h : Df f f') (k : Df g g') : Df (fun y => f y*g y) fun k y => f' k y*g y+f y*g' k y := ⟨h.1.mul k.1,fun _ => funext fun _ => by rw [dd_mul h.1 k.1,h.2,k.2]⟩
lemma Df.cg (h : Df f f') (e : ∀ k y, g' k y = f' k y) : Df f g' := by rwa [funext₂ e]
lemma Df.cm (h : Df f f') (c : ℝ) : Df (fun y => c*f y) fun k y => c*f' k y := ((Df.const c).mul h).cg (by simp)
lemma Df.sum {f : ℕ → Space → ℝ} {f' : ℕ → Fin 3 → Space → ℝ} (n) (h : ∀ j < n, Df (f j) (f' j)) : Df (fun y => ∑ j ∈ .range n, f j y) fun k y => ∑ j ∈ .range n, f' j k y := by
  induction n with
  --> h : ∀ j < 0, Df (f j) (f' j)
  --> ⊢ Df (fun y => ∑ j ∈ Finset.range 0, f j y) fun k y => ∑ j ∈ Finset.range 0, f' j k y
  | zero => exact .const 0
  --> ih : (∀ j < n, Df (f j) (f' j)) → Df (fun y => ∑ j ∈ Finset.range n, f j y) fun k y => ∑ j ∈ Finset.range n, f' j k y
  --> h : ∀ j < n + 1, Df (f j) (f' j)
  --> ⊢ Df (fun y => ∑ j ∈ Finset.range (n + 1), f j y) fun k y => ∑ j ∈ Finset.range (n + 1), f' j k y
  | succ n ih => simp only [Finset.sum_range_succ]; /-> ⊢ Df (fun y => ∑ j ∈ Finset.range n, f j y + f n y) fun k y => ∑ j ∈ Finset.range n, f' j k y + f' n k y -/ exact (ih fun j _ => h j (by omega)).add (h n (by omega))
lemma Df.co (l : Fin 3) : Df (fun y => y l) fun k _ => ek k l := ⟨co_sm l,fun k => funext fun y => dd_eq (co_sm l) ((((hasDerivAt_id' 0).mul_const (ek k l)).const_add (y l)).congr_deriv (one_mul _))⟩
lemma Df.sqrt (h : Df f f') (p : ∀ y, 0 < f y) : Df (fun y => √(f y)) fun k y => f' k y/(2*√(f y)) := by
  have s := h.1.sqrt fun y => (p y).ne'
  --> s : ContDiff ℝ ∞ fun y => √(f y)
  exact ⟨s,fun k => funext fun y => dd_eq s (((dd_line h.1 _ _).sqrt (p _).ne').congr_deriv (by simp [h.2]))⟩
lemma Df.rsq (h : Df f f') (p : ∀ y, 0 < f y) : Df (fun y => (√(f y))⁻¹) fun k y => -f' k y/2*(√(f y))⁻¹^3 := by
  have h := h.sqrt p
  --> h : Df (fun y => √(f y)) fun k y => f' k y / (2 * √(f y))
  have s : ContDiff ℝ ∞ fun y => (√(f y))⁻¹ := h.1.inv fun y => (sqrt_pos.2 (p y)).ne'
  exact ⟨s,fun k => funext fun y => dd_eq s (((dd_line h.1 _ _).inv (sqrt_pos.2 (p _)).ne').congr_deriv (by simp [h.2]; /-> k : Fin 3;  y : Space  ⊢ -(f' k y / (2 * √(f y))) / √(f y) ^ 2 = -f' k y / 2 * (√(f y) ^ 3)⁻¹ -/ ring))⟩
lemma dQ (c a : ℝ) : Df (fun y => ‖y-ax c‖^2+a^2) fun k y => 2*(y-ax c) k := by
  have s : ContDiff ℝ ∞ fun y => ‖y-ax c‖^2+a^2 := ((contDiff_id.sub contDiff_const).norm_sq ℝ).add contDiff_const
  exact ⟨s,fun k => funext fun y => dd_eq s (by simp only [add_sub_right_comm y]; /-> k : Fin 3;  y : Space  ⊢ HasDerivAt (fun t => ‖y - ax c + t • ek k‖ ^ 2 + a ^ 2) (2 * (y - ax c).ofLp k) 0 -/ exact (nsq_line _ k).add_const _)⟩
lemma dR (c) (h : 0 < a) : Df (fun y => √(‖y-ax c‖^2+a^2)) (Na c a) := ((dQ c a).sqrt fun _ => by positivity).cg fun k y => by unfold Na Wa; /-> ⊢ (y - ax c).ofLp k * (√(‖y - ax c‖ ^ 2 + a ^ 2))⁻¹ = 2 * (y - ax c).ofLp k / (2 * √(‖y - ax c‖ ^ 2 + a ^ 2)) -/ ring
lemma dW (c) (h : 0 < a) : Df (Wa c a) fun k y => -1*(Na c a k y*(Wa c a y*Wa c a y)) := ((dQ c a).rsq fun _ => by positivity).cg fun k y => by unfold Na Wa; /-> ⊢ -1 * ((y - ax c).ofLp k * (√(‖y - ax c‖ ^ 2 + a ^ 2))⁻¹ * ((√(‖y - ax c‖ ^ 2 + a ^ 2))⁻¹ * (√(‖y - ax c‖ ^ 2 + a ^ 2))⁻¹)) = -(2 * (y - ax c).ofLp k) / 2 * (√(‖y - ax c‖ ^ 2 + a ^ 2))⁻¹ ^ 3 -/ ring
lemma dN (c) (h : 0 < a) (l) : Df (Na c a l) fun k y => Wa c a y*(ek k l+ -1*(Na c a k y*Na c a l y)) :=
  Df.cg (f := fun y => (y l+ -ax c l)*Wa c a y) (((Df.co l).add (.const _)).mul (dW c h)) fun k y => by simp [Na]; /-> ⊢ Wa c a y * ((ek k).ofLp l + -((y.ofLp k - (ax c).ofLp k) * Wa c a y * ((y.ofLp l - (ax c).ofLp l) * Wa c a y))) = (ek k).ofLp l * Wa c a y + -((y.ofLp l + -(ax c).ofLp l) * ((y.ofLp k - (ax c).ofLp k) * Wa c a y * (Wa c a y * Wa c a y))) -/ ring
lemma Nrel (c) (h : 0 < a) (y) : Na c a 0 y^2 = 1-a^2*Wa c a y^2-Na c a 1 y^2-Na c a 2 y^2 := by
  have : Wa c a y^2*(‖y-ax c‖^2+a^2) = 1 := by rw [Wa,inv_pow,sq_sqrt (by positivity)]; /-> ⊢ (‖y - ax c‖ ^ 2 + a ^ 2)⁻¹ * (‖y - ax c‖ ^ 2 + a ^ 2) = 1 -/ field_simp
  rw [nsq] at this; unfold Na; /-> this : Wa c a y ^ 2 * ((y - ax c).ofLp 0 ^ 2 + (y - ax c).ofLp 1 ^ 2 + (y - ax c).ofLp 2 ^ 2 + a ^ 2) = 1  ⊢ ((y - ax c).ofLp 0 * Wa c a y) ^ 2 = 1 - a ^ 2 * Wa c a y ^ 2 - ((y - ax c).ofLp 1 * Wa c a y) ^ 2 - ((y - ax c).ofLp 2 * Wa c a y) ^ 2 -/ linarith
inductive BS : (Space → ℝ) → Prop
  | const (c : ℝ) : BS fun _ => c
  | w (c : ℝ) {a : ℝ} : 0 < a → BS (Wa c a)
  | n (c : ℝ) {a : ℝ} : 0 < a → ∀ k, BS (Na c a k)
  | add {f g : Space → ℝ} : BS f → BS g → BS fun y => f y+g y
  | mul {f g : Space → ℝ} : BS f → BS g → BS fun y => f y*g y
lemma Bd.add (h : Bd f) (k : Bd g) : Bd fun y => f y+g y := h.elim fun a h => k.elim fun b k => ⟨a+b,fun y => (abs_add_le _ _).trans (add_le_add (h y) (k y))⟩
lemma Bd.mul (h : Bd f) (k : Bd g) : Bd fun y => f y*g y := h.elim fun a h => k.elim fun b k => ⟨a*b,fun y => by rw [abs_mul]; /-> ⊢ |f y| * |g y| ≤ a * b -/ exact mul_le_mul (h y) (k y) (abs_nonneg _) ((abs_nonneg _).trans (h y))⟩
lemma BS.bd (h : BS f) : Bd f := by
  induction h with
  --> c : ℝ  ⊢ Bd fun x => c
  | const c => exact ⟨|c|,fun _ => le_rfl⟩
  --> c a : ℝ;  h : 0 < a  ⊢ Bd (Wa c a)
  | @w c a h => exact ⟨a⁻¹,fun y => by rw [Wa,abs_of_pos (by positivity)]; /-> y : Space  ⊢ (√(‖y - ax c‖ ^ 2 + a ^ 2))⁻¹ ≤ a⁻¹ -/ exact inv_anti₀ h (le_sqrt_of_sq_le (by simp))⟩
  --> c a : ℝ;  h : 0 < a;  k : Fin 3  ⊢ Bd (Na c a k)
  | @n c a h k => exact ⟨1,fun y => by rw [Na,Wa,← div_eq_mul_inv,abs_div,abs_of_nonneg (sqrt_nonneg _),div_le_one (by positivity)]; /-> y : Space  ⊢ |(y - ax c).ofLp k| ≤ √(‖y - ax c‖ ^ 2 + a ^ 2) -/ exact (PiLp.norm_apply_le (y-ax c) k).trans (le_sqrt_of_sq_le (by nlinarith))⟩
  --> a✝¹ : BS f✝;  a✝ : BS g✝;  a : Bd f✝;  b : Bd g✝  ⊢ Bd fun y => f✝ y + g✝ y
  | add _ _ a b => exact a.add b
  --> a✝¹ : BS f✝;  a✝ : BS g✝;  a : Bd f✝;  b : Bd g✝  ⊢ Bd fun y => f✝ y * g✝ y
  | mul _ _ a b => exact a.mul b
lemma BS.df (h : BS f) : ∃ f', Df f f' ∧ ∀ k, BS (f' k) := by
  induction h with
  --> c : ℝ  ⊢ ∃ f', Df (fun x => c) f' ∧ ∀ (k : Fin 3), BS (f' k)
  | const c => exact ⟨_,.const c,fun _ => .const 0⟩
  --> c a✝ : ℝ;  h : 0 < a✝  ⊢ ∃ f', Df (Wa c a✝) f' ∧ ∀ (k : Fin 3), BS (f' k)
  | w c h => exact ⟨_,dW c h,fun k => .mul (.const _) (.mul (.n c h k) (.mul (.w c h) (.w c h)))⟩
  --> c a✝ : ℝ;  h : 0 < a✝;  l : Fin 3  ⊢ ∃ f', Df (Na c a✝ l) f' ∧ ∀ (k : Fin 3), BS (f' k)
  | n c h l => exact ⟨_,dN c h l,fun k => .mul (.w c h) (.add (.const _) (.mul (.const _) (.mul (.n c h k) (.n c h l))))⟩
  --> a✝¹ : BS f✝;  a✝ : BS g✝;  a : ∃ f', Df f✝ f' ∧ ∀ (k : Fin 3), BS (f' k)
  --> b : ∃ f', Df g✝ f' ∧ ∀ (k : Fin 3), BS (f' k)
  --> ⊢ ∃ f', Df (fun y => f✝ y + g✝ y) f' ∧ ∀ (k : Fin 3), BS (f' k)
  | add _ _ a b => obtain ⟨_,a,x⟩ := a; obtain ⟨_,b,y⟩ := b; /-> w✝¹ : Fin 3 → Space → ℝ;  a : Df f✝ w✝¹;  x : ∀ (k : Fin 3), BS (w✝¹ k);  w✝ : Fin 3 → Space → ℝ;  b : Df g✝ w✝;  y : ∀ (k : Fin 3), BS (w✝ k) -/ exact ⟨_,a.add b,fun k => (x k).add (y k)⟩
  --> f : BS f✝;  g : BS g✝;  a : ∃ f', Df f✝ f' ∧ ∀ (k : Fin 3), BS (f' k)
  --> b : ∃ f', Df g✝ f' ∧ ∀ (k : Fin 3), BS (f' k)
  --> ⊢ ∃ f', Df (fun y => f✝ y * g✝ y) f' ∧ ∀ (k : Fin 3), BS (f' k)
  | mul f g a b => obtain ⟨_,a,x⟩ := a; obtain ⟨_,b,y⟩ := b; exact ⟨_,a.mul b,fun k => ((x k).mul g).add (f.mul (y k))⟩
structure Lap (f L : Space → ℝ) : Prop where
  s : ContDiff ℝ ∞ f
  b : Bd f
  c : ∀ k, Bd (dd (ek k) f)
  l : ∀ y, ∑ k, dd (ek k) (dd (ek k) f) y = L y
variable {L M : Space → ℝ}
lemma Df.of (s : ContDiff ℝ ∞ f) : Df f fun k => dd (ek k) f := ⟨s,fun _ => rfl⟩
lemma Lap.add (h : Lap f L) (k : Lap g M) : Lap (fun y => f y+g y) fun y => L y+M y := by
  have d := (Df.of h.s).add (.of k.s)
  --> d : Df (fun y => f y + g y) fun k y => dd (ek k) f y + dd (ek k) g y
  exact ⟨d.1,h.b.add k.b,fun l => by rw [d.2]; exact (h.c l).add (k.c l),fun y => by simp only [d.2,dd_add (dd_sm h.s) (dd_sm k.s),Finset.sum_add_distrib,h.l,k.l]⟩
lemma Lap.cm (h : Lap f L) (c : ℝ) : Lap (fun y => c*f y) fun y => c*L y := by
  have d := (Df.of h.s).cm c
  --> d : Df (fun y => c * f y) fun k y => c * dd (ek k) f y
  exact ⟨d.1,(BS.const c).bd.mul h.b,fun l => by rw [d.2]; exact (BS.const c).bd.mul (h.c l),fun y => by simp only [d.2,((Df.of (dd_sm h.s)).cm c).2,← Finset.mul_sum,h.l]⟩
lemma Lap.cg (h : Lap f L) (e : ∀ y, g y = f y) (k : ∀ y, M y = L y) : Lap g M := by rwa [funext e,funext k]
lemma BS.lap (h : BS f) (l : ∀ y, ∑ k, dd (ek k) (dd (ek k) f) y = L y) : Lap f L := by
  obtain ⟨_,d,b⟩ := h.df; /-> w✝ : Fin 3 → Space → ℝ;  d : Df f w✝;  b : ∀ (k : Fin 3), BS (w✝ k) -/ exact ⟨d.1,h.bd,fun k => by rw [d.2]; exact (b k).bd,l⟩
lemma Lap.const (c : ℝ) : Lap (fun _ => c) fun _ => 0 := (BS.const c).lap fun y => by simp [(Df.const _).2]
lemma Lap.sum {f L : ℕ → Space → ℝ} (n) (h : ∀ j < n, Lap (f j) (L j)) : Lap (fun y => ∑ j ∈ .range n, f j y) fun y => ∑ j ∈ .range n, L j y := by
  induction n with
  --> h : ∀ j < 0, Lap (f j) (L j)
  --> ⊢ Lap (fun y => ∑ j ∈ Finset.range 0, f j y) fun y => ∑ j ∈ Finset.range 0, L j y
  | zero => exact .const 0
  --> ih : (∀ j < n, Lap (f j) (L j)) → Lap (fun y => ∑ j ∈ Finset.range n, f j y) fun y => ∑ j ∈ Finset.range n, L j y
  --> h : ∀ j < n + 1, Lap (f j) (L j)
  --> ⊢ Lap (fun y => ∑ j ∈ Finset.range (n + 1), f j y) fun y => ∑ j ∈ Finset.range (n + 1), L j y
  | succ n ih => simp only [Finset.sum_range_succ]; /-> ⊢ Lap (fun y => ∑ j ∈ Finset.range n, f j y + f n y) fun y => ∑ j ∈ Finset.range n, L j y + L n y -/ exact (ih fun j _ => h j (by omega)).add (h n (by omega))
lemma lapA (c) (h : 0 < a) (p q r s : ℝ) : Lap (fun y => Wa c a y*(p+q*(Wa c a y*Wa c a y)+r*(Na c a 2 y*Na c a 2 y)+s*(Na c a 2 y*Wa c a y)))
    fun y => Wa c a y^3*(r*(2-6*Na c a 2 y^2)+6*q*Wa c a y^2-a^2*Wa c a y^2*(3*p+15*(q*Wa c a y^2+r*Na c a 2 y^2+s*Na c a 2 y*Wa c a y))) := by
  have w := BS.w c h; have n := BS.n c h 2
  --> w : BS (Wa c a);  n : BS (Na c a 2)
  refine (w.mul ((((BS.const p).add (.mul (.const q) (w.mul w))).add (.mul (.const r) (n.mul n))).add (.mul (.const s) (n.mul w)))).lap fun y => ?_
  --> y : Space  ⊢ ∑ k, dd (ek k) (dd (ek k) fun y => …) y = …
  have w := dW c h; have n := dN c h 2
  --> w : Df (Wa c a) fun k y => -1 * (Na c a k y * (Wa c a y * Wa c a y))
  --> n : Df (Na c a 2) fun k y => Wa c a y * ((ek k).ofLp 2 + -1 * (Na c a k y * Na c a 2 y))
  have P (p q r s : ℝ) := w.mul ((((Df.const p).add ((w.mul w).cm q)).add ((n.mul n).cm r)).add ((n.mul w).cm s))
  have Q (k) := (((dN c h k).mul w).mul (P (-p) (-3*q) (-3*r) (-3*s))).add (((w.mul w).mul ((n.cm (2*r)).add (w.cm s))).cm (ek k 2))
  have E {f g : Space → ℝ} {g' k} (h : Df g g') (e : ∀ y, f y = g y) : dd (ek k) f y = g' k y := by rw [funext e,h.2]
  simp only [(P p q r s).2]
  refine (Finset.sum_congr rfl fun k _ => E (Q k) fun y => by ring).trans ?_
  simp [Fin.sum_univ_three,ek_ap]; ring_nf; rw [Nrel c h]; ring
def Ha (a : ℝ) (y : Space) := 2*Wa 0 a y+a^2*Wa 0 a y^3
lemma lapR {b} (h : 0 < a) (k : 0 < b) : Lap (fun y => √(‖y-ax 0‖^2+a^2)+ -1*√(‖y-ax 0‖^2+b^2)) fun y => Ha a y-Ha b y := by
  have d := (dR 0 h).add ((dR 0 k).cm (-1))
  --> d : Df (fun y => √(‖y - ax 0‖ ^ 2 + a ^ 2) + -1 * √(‖y - ax 0‖ ^ 2 + b ^ 2)) fun k y => Na 0 a k y + -1 * Na 0 b k y
  have B {a : ℝ} (h : 0 < a) (y : Space) : ‖y‖ ≤ √(‖y‖^2+a^2) ∧ √(‖y‖^2+a^2) ≤ ‖y‖+a := ⟨le_sqrt_of_sq_le (by nlinarith),sqrt_le_iff.2 ⟨by positivity,by nlinarith [norm_nonneg y]⟩⟩
  refine ⟨d.1,⟨a+b,fun y => ?_⟩,fun l => by rw [d.2]; exact ((BS.n 0 h l).add (.mul (.const _) (.n 0 k l))).bd,fun y => ?_⟩
  --> y : Space  ⊢ |(fun y => √(‖y - ax 0‖ ^ 2 + a ^ 2) + -1 * √(‖y - ax 0‖ ^ 2 + b ^ 2)) y| ≤ a + b
  · obtain ⟨_,_⟩ := B h (y-ax 0); obtain ⟨_,_⟩ := B k (y-ax 0); rw [abs_le]; /-> left✝¹ : ‖y - ax 0‖ ≤ √(‖y - ax 0‖ ^ 2 + a ^ 2);  right✝¹ : √(‖y - ax 0‖ ^ 2 + a ^ 2) ≤ ‖y - ax 0‖ + a;  left✝ : ‖y - ax 0‖ ≤ √(‖y - ax 0‖ ^ 2 + b ^ 2);  right✝ : √(‖y - ax 0‖ ^ 2 + b ^ 2) ≤ ‖y - ax 0‖ + b  ⊢ -(a + b) ≤ … ∧ (fun y => √(‖y - ax 0‖ ^ 2 + a ^ 2) + -1 * √(‖y - ax 0‖ ^ 2 + b ^ 2)) y ≤ a + b -/ constructor <;> linarith
  --> y : Space  ⊢ ∑ k, dd (ek k) (dd (ek k) fun y => …) y = Ha a y - Ha b y
  · simp only [d.2,((dN 0 h _).add ((dN 0 k _).cm (-1))).2]; simp [Fin.sum_univ_three,ek_ap,Ha]
    --> ⊢ Wa 0 a y * (1 + -(Na 0 a 0 y * Na 0 a 0 y)) + -(Wa 0 b y * (1 + -(Na 0 b 0 y * Na 0 b 0 y))) + (Wa 0 a y * (1 + -(Na 0 a 1 y * Na 0 a 1 y)) + -(Wa 0 b y * (1 + -(Na 0 b 1 y * Na 0 b 1 y)))) + (Wa 0 a y * (1 + -(Na 0 a 2 y * Na 0 a 2 y)) + -(Wa 0 b y * (1 + -(Na 0 b 2 y * Na 0 b 2 y)))) = 2 * Wa 0 a y + a ^ 2 * Wa 0 a y ^ 3 - (2 * Wa 0 b y + b ^ 2 * Wa 0 b y ^ 3)
    linear_combination Wa 0 b y*Nrel 0 k y-Wa 0 a y*Nrel 0 h y
def xe (a : ℝ) (y : Space) := Wa 0 a y/π-Ha 0.005 y/(2*π)+8*(√(‖y-ax 0‖^2+0.005^2)-√(‖y-ax 0‖^2+a^2))-0.0001*Wa 0 0.005 y+1e-9
lemma ax0 : ax 0 = 0 := by ext k; fin_cases k <;> simp [ax]
lemma xe_ok (h : 0 < a) (l : a < 1e-12) (y) : 0 ≤ xe a y ∧ (xe a y-0.00001)*Vn y ≤ 2*(Ha a y-Ha 0.005 y)+1e-9 := by
  have V0 := Vn_nn y
  --> V0 : 0 ≤ Vn y
  simp only [xe,Ha,Wa,ax0,sub_zero]
  have R0 : 0 < √(‖y‖^2+a^2) := by positivity
  have S0 : 0.005 ≤ √(‖y‖^2+0.005^2) := le_sqrt_of_sq_le (by simp)
  have RS : √(‖y‖^2+a^2) ≤ √(‖y‖^2+0.005^2) := by gcongr; /-> ⊢ a ≤ 5e-3 -/ linarith
  have E : √(‖y‖^2+0.005^2)^2-√(‖y‖^2+a^2)^2+a^2 = 0.005^2 := by rw [sq_sqrt (by positivity),sq_sqrt (by positivity)]; /-> ⊢ ‖y‖ ^ 2 + 5e-3 ^ 2 - (‖y‖ ^ 2 + a ^ 2) + a ^ 2 = 5e-3 ^ 2 -/ ring
  have V1 (k : √(‖y‖^2+a^2) ≤ 0.1) : Vn y ≤ 10.5 := by
    have : ‖y‖ ≤ 0.1 := (le_sqrt_of_sq_le (by nlinarith)).trans k
    have B (c : ℝ) (e : c^2 = 1.274^2) : ‖y-ax c‖⁻¹ ≤ 0.86 := by
      have : 1.274 ≤ ‖ax c‖ := le_of_sq_le_sq (by simp [nsq,ax,e]) (norm_nonneg _)
      refine inv_le_of_inv_le₀ (by norm_num) ?_; rw [norm_sub_rev]; norm_num; /-> ⊢ 50 / 43 ≤ ‖ax c - y‖ -/ linarith [norm_sub_norm_le (ax c) y]
    unfold Vn; /-> ⊢ 6 * ‖y - ax (-1.274)‖⁻¹ + 6 * ‖y - ax 1.274‖⁻¹ ≤ 10.5 -/ linarith [B 1.274 rfl,B (-1.274) (by ring)]
  generalize √(‖y‖^2+a^2) = R at *; generalize √(‖y‖^2+0.005^2) = S at *; generalize Vn y = V at *
  --> R : ℝ;  R0 : 0 < R;  S : ℝ;  S0 : 5e-3 ≤ S;  RS : R ≤ S;  E : S ^ 2 - R ^ 2 + a ^ 2 = 5e-3 ^ 2;  V : ℝ
  --> V0 : 0 ≤ V;  V1 : R ≤ 0.1 → V ≤ 10.5
  --> ⊢ 0 ≤ R⁻¹ / π - (2 * S⁻¹ + 5e-3 ^ 2 * S⁻¹ ^ 3) / (2 * π) + 8 * (S - R) - 1e-4 * S⁻¹ + 1e-9 ∧ (R⁻¹ / π - (2 * S⁻¹ + 5e-3 ^ 2 * S⁻¹ ^ 3) / (2 * π) + 8 * (S - R) - 1e-4 * S⁻¹ + 1e-9 - 1e-5) * V ≤ 2 * (2 * R⁻¹ + a ^ 2 * R⁻¹ ^ 3 - (2 * S⁻¹ + 5e-3 ^ 2 * S⁻¹ ^ 3)) + 1e-9
  have Sp : 0 < S := by linarith
  have Si : S⁻¹ ≤ 200 := inv_le_of_inv_le₀ (by norm_num) (by linarith)
  obtain ⟨A,hA⟩ : ∃ A, A = (S-R)^2*(2*S+R)/(2*π*R*S^3) := ⟨_,rfl⟩
  obtain ⟨B,hB⟩ : ∃ B, B = 4*(S-R)^2/S := ⟨_,rfl⟩
  have A0 : 0 ≤ A := by rw [hA]; /-> ⊢ 0 ≤ (S - R) ^ 2 * (2 * S + R) / (2 * π * R * S ^ 3) -/ positivity
  have B0 : 0 ≤ B := by rw [hB]; /-> ⊢ 0 ≤ 4 * (S - R) ^ 2 / S -/ positivity
  have p3 := pi_gt_three.le; have p4 := pi_le_four
  --> p3 : 3 ≤ π;  p4 : π ≤ 4
  rw [show R⁻¹/π-(2*S⁻¹+0.005^2*S⁻¹^3)/(2*π)+8*(S-R)-0.0001*S⁻¹ = A+B-(a^2*S⁻¹^3/(2*π)+4*a^2*S⁻¹) by rw [show (0.0001:ℝ) = 4*0.005^2 by norm_num,← E,hA,hB]; field_simp; /-> ⊢ 2 * S ^ 3 - R * (2 * S ^ 2 + (S ^ 2 - R ^ 2 + a ^ 2)) + R * π * 2 * S ^ 3 * 8 * (S - R) - R * π * 2 * S ^ 2 * (S ^ 2 - R ^ 2 + a ^ 2) * 4 = (S - R) ^ 2 * (2 * S + R + R * π * 2 * S ^ 2 * 4) - R * a ^ 2 * (1 + π * 2 * S ^ 2 * 4) -/ ring,
    show 2*R⁻¹+a^2*R⁻¹^3-(2*S⁻¹+0.005^2*S⁻¹^3) = 2*π*A+a^2*R⁻¹^3-a^2*S⁻¹^3 by rw [← E,hA]; field_simp; /-> ⊢ (2 * R ^ 2 + a ^ 2) * S ^ 3 - R ^ 3 * (2 * S ^ 2 + (S ^ 2 - R ^ 2 + a ^ 2)) = R ^ 2 * (S - R) ^ 2 * (2 * S + R) + a ^ 2 * S ^ 3 - R ^ 3 * a ^ 2 -/ ring]
  --> ⊢ 0 ≤ A + B - (a ^ 2 * S⁻¹ ^ 3 / (2 * π) + 4 * a ^ 2 * S⁻¹) + 1e-9 ∧ (A + B - (a ^ 2 * S⁻¹ ^ 3 / (2 * π) + 4 * a ^ 2 * S⁻¹) + 1e-9 - 1e-5) * V ≤ 2 * (2 * π * A + a ^ 2 * R⁻¹ ^ 3 - a ^ 2 * S⁻¹ ^ 3) + 1e-9
  have t1 : a^2*S⁻¹^3/(2*π)+4*a^2*S⁻¹ ≤ 1e-12^2*200^3/(2*3)+4*1e-12^2*200 := by gcongr
  have t2 : 0 ≤ a^2*S⁻¹^3/(2*π)+4*a^2*S⁻¹ := by positivity
  have t3 : a^2*S⁻¹^3 ≤ 1e-12^2*200^3 := by gcongr
  have t4 : 0 ≤ a^2*R⁻¹^3 := by positivity
  refine ⟨by linarith,?_⟩
  --> ⊢ (A + B - (a ^ 2 * S⁻¹ ^ 3 / (2 * π) + 4 * a ^ 2 * S⁻¹) + 1e-9 - 1e-5) * V ≤ 2 * (2 * π * A + a ^ 2 * R⁻¹ ^ 3 - a ^ 2 * S⁻¹ ^ 3) + 1e-9
  suffices (A+B-9e-6)*V ≤ 12*A by linarith [mul_nonneg t2 V0,mul_le_mul_of_nonneg_left p3 A0]
  rcases le_total R 0.1 with c|c
  --> c : R ≤ 0.1
  · have S1 : S ≤ 0.101 := le_of_sq_le_sq (by nlinarith only [E,c,R0,sq_nonneg a]) (by norm_num)
    have p5 := pi_lt_d2.le
    --> p5 : π ≤ 3.15
    have : B ≤ A*(4*3.15*0.1*0.101*1) := by
      rw [show B = A*(4*π*R*S*(2*S/(2*S+R))) by rw [hA,hB]; field_simp]; gcongr; rw [div_le_one (by positivity)]; /-> ⊢ 2 * S ≤ 2 * S + R -/ linarith
    linarith [mul_le_mul_of_nonneg_left (V1 c) (add_nonneg A0 B0)]
  --> c : 0.1 ≤ R
  · have d0 := sub_nonneg.2 RS
    --> d0 : 0 ≤ S - R
    have d : S-R ≤ 0.000125 := by nlinarith only [E,c,d0,sq_nonneg a]
    have S1 := c.trans RS
    --> S1 : 0.1 ≤ S
    have b : B ≤ 4*0.000125^2/0.1 := by rw [hB]; /-> ⊢ 4 * (S - R) ^ 2 / S ≤ 4 * 125e-6 ^ 2 / 0.1 -/ gcongr
    have a : A ≤ 0.000125^2*(2/(0.1*0.1^2)+1/0.1^3)/(2*3) := by rw [show A = (S-R)^2*(2/(R*S^2)+1/S^3)/(2*π) by rw [hA]; field_simp]; /-> ⊢ (S - R) ^ 2 * (2 / (R * S ^ 2) + 1 / S ^ 3) / (2 * π) ≤ … -/ gcongr
    linarith [mul_le_mul_of_nonneg_right (show A+B ≤ 9e-6 by norm_num at a b; linarith) V0]
end
end
noncomputable section
open Numerics
variable [FT] {p : P2} {t : ℝ}
abbrev Wj (j : ℕ) := Wa (ac j) (aa j)
abbrev Nj (j : ℕ) := Na (ac j) (aa j)
def cA (j : ℕ) (l : Fin 3) := if l = 2 then co j 2 else co j 0
def cB (j : ℕ) (l : Fin 3) := if l = 2 then co j 3 else 0
def XX (y : Space) : Space := WithLp.toLp 2 fun l => ∑ j ∈ .range nA, (cA j l*Nj j l y+cB j l*Wj j y)
lemma apos {j} (h : j < nA) : 0 < aa j := (FT.f6.2.2.2.1 j h).1
lemma dX (l) : Df (fun y => XX y l) fun k y => ∑ j ∈ .range nA, (cA j l*(Wj j y*(ek k l+ -1*(Nj j k y*Nj j l y)))+cB j l*(-1*(Nj j k y*(Wj j y*Wj j y)))) :=
  Df.sum nA fun j h => ((dN _ (apos h) l).cm _).add ((dW _ (apos h)).cm _)
lemma BS.sum {f : ℕ → Space → ℝ} (n) (h : ∀ j < n, BS (f j)) : BS fun y => ∑ j ∈ .range n, f j y := by
  induction n with
  --> h : ∀ j < 0, BS (f j)  ⊢ BS fun y => ∑ j ∈ Finset.range 0, f j y
  | zero => exact .const 0
  --> ih : (∀ j < n, BS (f j)) → BS fun y => ∑ j ∈ Finset.range n, f j y;  h : ∀ j < n + 1, BS (f j)
  --> ⊢ BS fun y => ∑ j ∈ Finset.range (n + 1), f j y
  | succ n ih => simp only [Finset.sum_range_succ]; /-> ⊢ BS fun y => ∑ j ∈ Finset.range n, f j y + f n y -/ exact (ih fun j _ => h j (by omega)).add (h n (by omega))
lemma vfX : Vf XX := by
  have Z (c) (h : su c+cx*sv 5 c+cz*sv 7 c = 0) : XX (ax c) = 0 := by
    ext l; fin_cases l
    --> ⊢ (XX (ax c)).ofLp ((fun i => i) ⟨0, ⋯⟩) = WithLp.ofLp 0 ((fun i => i) ⟨0, ⋯⟩)
    iterate 2 simp [XX,Na,ax,cB]
    --> ⊢ (XX (ax c)).ofLp ((fun i => i) ⟨2, ⋯⟩) = WithLp.ofLp 0 ((fun i => i) ⟨2, ⋯⟩)
    refine Eq.trans ?_ h
    --> ⊢ (XX (ax c)).ofLp ((fun i => i) ⟨2, ⋯⟩) = su c + cx * sv 5 c + cz * sv 7 c
    simp only [XX,su,sv,Finset.mul_sum,← Finset.sum_add_distrib]; refine Finset.sum_congr rfl fun j _ => ?_
    --> j : ℕ;  x✝ : j ∈ Finset.range nA
    --> ⊢ cA j ⟨2, ⋯⟩ * Nj j ⟨2, ⋯⟩ (ax c) + cB j ⟨2, ⋯⟩ * Wj j (ax c) = (cp j 2 * (c - ac j) + cp j 3) * wz j c + cx * (cp j 5 * wz j c) + cz * (cp j 7 * wz j c)
    simp [cA,cB,Na,Wa,nsq,ax,wz,co]; /-> ⊢ cp j 2 * ((c - ac j) * (√((c - ac j) ^ 2 + aa j ^ 2))⁻¹) + (cp j 3 + cx * cp j 5 + cz * cp j 7) * (√((c - ac j) ^ 2 + aa j ^ 2))⁻¹ = (cp j 2 * (c - ac j) + cp j 3) * (√((c - ac j) ^ 2 + aa j ^ 2))⁻¹ + cx * (cp j 5 * (√((c - ac j) ^ 2 + aa j ^ 2))⁻¹) + cz * (cp j 7 * (√((c - ac j) ^ 2 + aa j ^ 2))⁻¹) -/ ring
  have d := FT.f6.2.2.1
  --> d : cdet ≠ 0
  refine ⟨contDiff_euclidean.2 fun l => (dX l).1,fun k l => ?_,Z _ ?_,Z _ ?_⟩
  --> k l : Fin 3  ⊢ Bd (DX XX k l)
  · have : BS fun y => XX y l := BS.sum nA fun j h => .add (.mul (.const _) (.n _ (apos h) l)) (.mul (.const _) (.w _ (apos h)))
    obtain ⟨_,a,b⟩ := this.df; unfold DX; rw [a.2]; /-> w✝ : Fin 3 → Space → ℝ;  a : Df (fun y => (XX y).ofLp l) w✝;  b : ∀ (k : Fin 3), BS (w✝ k)  ⊢ Bd fun y => w✝ k y -/ exact (b k).bd
  --> ⊢ su (-1.274) + cx * sv 5 (-1.274) + cz * sv 7 (-1.274) = 0
  all_goals unfold cx cz; field_simp; unfold cdet; ring
lemma Wcy (c a p t) : Wa c a (cy p t) = ww c a p := by simp [Wa,ww,nsq,ax,mul_pow,← mul_add]
lemma cy_pr (y : Space) : ∃ t, cy (pr y) t = y := by
  let z : ℂ := ⟨y 0,y 1⟩
  have : √(y 0^2+y 1^2) = ‖z‖ := (Complex.norm_eq_sqrt_sq_add_sq z).symm
  exact ⟨z.arg,by ext k; /-> k : Fin 3  ⊢ (cy (pr y) z.arg).ofLp k = y.ofLp k -/ fin_cases k <;> simp [pr,this] <;> rfl⟩
lemma pr_nn (y) : 0 ≤ (pr y).1 := sqrt_nonneg _
lemma Xcy (p t) : XX (cy p t) = cy (Fl 1 p,Fl 2 p) t := by
  ext l; /-> l : Fin 3  ⊢ (XX (cy p t)).ofLp l = (cy (Fl 1 p, Fl 2 p) t).ofLp l -/ fin_cases l <;> simp [XX,Na,Wcy,ax,cA,cB,Fl,atF,Finset.sum_mul] <;> exact Finset.sum_congr rfl fun j _ => by ring
def QX (y : Space) (g : Fin 3 → ℝ) := ∑ k, g k*∑ l, DX XX k l y*g l
lemma grf (g t) : gr g t^2+gf g t^2 = g 0^2+g 1^2 := by unfold gr gf; /-> ⊢ (cos t * g 0 + sin t * g 1) ^ 2 + (cos t * g 1 - sin t * g 0) ^ 2 = g 0 ^ 2 + g 1 ^ 2 -/ linear_combination (g 0^2+g 1^2)*cos_sq_add_sin_sq t
lemma QXcy (p t g) : QX (cy p t) g = Fl 4 p*gr g t^2+Fl 5 p*(2*gr g t*g 2)+Fl 6 p*g 2^2+Fl 3 p*gf g t^2 := by
  rw [eq_sub_of_add_eq' (grf g t)]
  --> ⊢ QX (cy p t) g = … + Fl 3 p * (g 0 ^ 2 + g 1 ^ 2 - gr g t ^ 2)
  simp only [QX,DX,(dX _).2,Fin.sum_univ_three]
  simp only [Fl,Finset.sum_mul,Finset.mul_sum,← Finset.sum_add_distrib]; refine Finset.sum_congr rfl fun j _ => ?_
  --> j : ℕ;  x✝ : j ∈ Finset.range nA  ⊢ (long)
  simp [Na,Wcy,ax,cA,cB,atF,ek_ap,gr]; ring
lemma in_cy (p q t s) : inner ℝ (cy p t) (cy q s) = p.1*q.1*cos (t-s)+p.2*q.2 := by simp [PiLp.inner_apply,Fin.sum_univ_three,cos_sub]; /-> ⊢ q.1 * cos s * (p.1 * cos t) + q.1 * sin s * (p.1 * sin t) + q.2 * p.2 = p.1 * q.1 * (cos t * cos s + sin t * sin s) + p.2 * q.2 -/ ring
lemma cos_sw (t s : ℝ) : cos (s-t) = cos (t-s) := by rw [← cos_neg,neg_sub]
lemma ds_cy (p q t s) : ds p q (1-cos (t-s)) = ‖cy p t-cy q s‖ := by
  rw [← sqrt_sq (norm_nonneg _),norm_sub_sq_real,cy_n,cy_n,in_cy,ds]; congr 1; /-> ⊢ (p.1 - q.1) ^ 2 + (p.2 - q.2) ^ 2 + 2 * (p.1 * q.1 * (1 - cos (t - s))) = p.1 ^ 2 + p.2 ^ 2 - 2 * (p.1 * q.1 * cos (t - s) + p.2 * q.2) + (q.1 ^ 2 + q.2 ^ 2) -/ ring
lemma NN_cy (p q t s) : NN p q (1-cos (t-s)) = inner ℝ (cy p t-cy q s) (XX (cy p t)-XX (cy q s)) := by
  simp only [Xcy,inner_sub_left,inner_sub_right,in_cy,sub_self,cos_zero,cos_sw t s,NN]; /-> ⊢ (Fl 1 p - Fl 1 q) * (p.1 - q.1) + (Fl 2 p - Fl 2 q) * (p.2 - q.2) + (Fl 1 p * q.1 + Fl 1 q * p.1) * (1 - cos (t - s)) = p.1 * Fl 1 p * 1 + p.2 * Fl 2 p - (q.1 * Fl 1 p * cos (t - s) + q.2 * Fl 2 p) - (p.1 * Fl 1 q * cos (t - s) + p.2 * Fl 2 q - (q.1 * Fl 1 q * 1 + q.2 * Fl 2 q)) -/ ring
lemma pr_lip (x y : Space) : |(pr x).1-(pr y).1| ≤ ‖x-y‖ ∧ |(pr x).2-(pr y).2| ≤ ‖x-y‖ := by
  obtain ⟨t,a⟩ := cy_pr x; obtain ⟨s,b⟩ := cy_pr y
  --> t : ℝ;  a : cy (pr x) t = x;  s : ℝ;  b : cy (pr y) s = y
  have := ds_cy (pr x) (pr y) t s; rw [a,b] at this; rw [← this]
  --> this : ds (pr x) (pr y) (1 - cos (t - s)) = ‖x - y‖
  --> ⊢ |(pr x).1 - (pr y).1| ≤ ds (pr x) (pr y) (1 - cos (t - s)) ∧ |(pr x).2 - (pr y).2| ≤ ds (pr x) (pr y) (1 - cos (t - s))
  constructor <;> apply abs_le_sqrt <;> linarith [sq_nonneg ((pr x).1-(pr y).1),sq_nonneg ((pr x).2-(pr y).2),mul_nonneg (mul_nonneg (pr_nn x) (pr_nn y)) (sub_nonneg.2 (cos_le_one (t-s)))]
lemma mvt {q : P2} {s} (p0 : 0 < p.1) (ne : cy p t ≠ cy q s) : Mvt p q (1-cos (t-s)) := by
  unfold Mvt; rw [ds_cy,NN_cy]
  --> ⊢ ∃ y, 0 ≤ y.1 ∧ |y.1 - p.1| ≤ ‖cy p t - cy q s‖ ∧ |y.2 - p.2| ≤ ‖cy p t - cy q s‖ ∧ -(mu + bc + Fl 0 y) / 2 ≤ inner ℝ (cy p t - cy q s) (XX (cy p t) - XX (cy q s)) * ‖cy p t - cy q s‖⁻¹ ^ 2
  have e := pr_cy p0.le t
  --> e : pr (cy p t) = p
  generalize cy p t = x at *; generalize cy q s = y at *; subst e
  --> x y : Space;  ne : x ≠ y;  p0 : 0 < (pr x).1
  --> ⊢ ∃ y_1, 0 ≤ y_1.1 ∧ |y_1.1 - (pr x).1| ≤ ‖x - y‖ ∧ |y_1.2 - (pr x).2| ≤ ‖x - y‖ ∧ -(mu + bc + Fl 0 y_1) / 2 ≤ inner ℝ (x - y) (XX x - XX y) * ‖x - y‖⁻¹ ^ 2
  have D (u : ℝ) := HasDerivAt.fun_sum (u := Finset.univ) fun l _ => (dd_curve (dX l).1 (((hasDerivAt_id' u).smul_const (x-y)).const_add x)).const_mul ((x-y) l)
  --> D : ∀ (u : ℝ), HasDerivAt (fun y_1 => ∑ i, (x - y).ofLp i * (XX (x + y_1 • (x - y))).ofLp i) (∑ i, (x - y).ofLp i * dd (1 • (x - y)) (fun y => (XX y).ofLp i) (x + u • (x - y))) u
  obtain ⟨u,hu,E⟩ := exists_hasDerivAt_eq_slope _ _ (show (-1:ℝ) < 0 by norm_num) (fun u _ => (D u).continuousAt.continuousWithinAt) fun u _ => D u
  --> u : ℝ;  hu : u ∈ Set.Ioo (-1) 0
  --> E : ∑ i, (x - y).ofLp i * dd (1 • (x - y)) (fun y => (XX y).ofLp i) (x + u • (x - y)) = (∑ i, (x - y).ofLp i * (XX (x + 0 • (x - y))).ofLp i - ∑ i, (x - y).ofLp i * (XX (x + -1 • (x - y))).ofLp i) / (0 - -1)
  have L : ‖x+u•(x-y)-x‖ ≤ ‖x-y‖ := by rw [add_sub_cancel_left,norm_smul]; /-> ⊢ ‖u‖ * ‖x - y‖ ≤ ‖x - y‖ -/ exact mul_le_of_le_one_left (norm_nonneg _) (abs_le.2 ⟨hu.1.le,by linarith [hu.2]⟩)
  generalize x+u•(x-y) = z at *
  --> z : Space;  E : ∑ i, (x - y).ofLp i * dd (1 • (x - y)) (fun y => (XX y).ofLp i) z = …
  --> L : ‖z - x‖ ≤ ‖x - y‖
  refine ⟨pr z,pr_nn z,(pr_lip z x).1.trans L,(pr_lip z x).2.trans L,?_⟩
  --> ⊢ -(mu + bc + Fl 0 (pr z)) / 2 ≤ inner ℝ (x - y) (XX x - XX y) * ‖x - y‖⁻¹ ^ 2
  have n := norm_pos_iff.2 (sub_ne_zero.2 ne)
  --> n : 0 < ‖x - y‖
  rw [inv_pow,le_mul_inv_iff₀ (by positivity),nsq]
  --> ⊢ -(mu + bc + Fl 0 (pr z)) / 2 * ((x - y).ofLp 0 ^ 2 + (x - y).ofLp 1 ^ 2 + (x - y).ofLp 2 ^ 2) ≤ inner ℝ (x - y) (XX x - XX y)
  simp only [one_smul,zero_smul,add_zero,show x+(-1:ℝ)•(x-y) = y by module,dd_ek (x-y)] at E
  --> E : ∑ x_1, (x - y).ofLp x_1 * ∑ x_2, (x - y).ofLp x_2 * dd (ek x_2) (fun y => (XX y).ofLp x_1) z = (∑ x_1, (x - y).ofLp x_1 * (XX x).ofLp x_1 - ∑ x_1, (x - y).ofLp x_1 * (XX y).ofLp x_1) / (0 - -1)
  clear D; generalize x-y = v at *
  --> v : Space;  L : ‖z - x‖ ≤ ‖v‖;  n : 0 < ‖v‖
  --> E : ∑ x, v.ofLp x * ∑ x_1, v.ofLp x_1 * dd (ek x_1) (fun y => (XX y).ofLp x) z = (∑ x_1, v.ofLp x_1 * (XX x).ofLp x_1 - ∑ x, v.ofLp x * (XX y).ofLp x) / (0 - -1)
  --> ⊢ -(mu + bc + Fl 0 (pr z)) / 2 * (v.ofLp 0 ^ 2 + v.ofLp 1 ^ 2 + v.ofLp 2 ^ 2) ≤ inner ℝ v (XX x - XX y)
  have : inner ℝ v (XX x-XX y) = QX z v := by
    simp [PiLp.inner_apply,Fin.sum_univ_three,QX,DX] at E ⊢; linarith
  obtain ⟨w,hw⟩ := cy_pr z
  --> w : ℝ;  hw : cy (pr z) w = z
  have Q := QXcy (pr z) w v; rw [hw] at Q; rw [this,Q,← grf v w]
  --> Q : QX z v.ofLp = Fl 4 (pr z) * gr v.ofLp w ^ 2 + Fl 5 (pr z) * (2 * gr v.ofLp w * v.ofLp 2) + Fl 6 (pr z) * v.ofLp 2 ^ 2 + Fl 3 (pr z) * gf v.ofLp w ^ 2
  --> ⊢ -(mu + bc + Fl 0 (pr z)) / 2 * (gr v.ofLp w ^ 2 + gf v.ofLp w ^ 2 + v.ofLp 2 ^ 2) ≤ Fl 4 (pr z) * gr v.ofLp w ^ 2 + Fl 5 (pr z) * (2 * gr v.ofLp w * v.ofLp 2) + Fl 6 (pr z) * v.ofLp 2 ^ 2 + Fl 3 (pr z) * gf v.ofLp w ^ 2
  obtain ⟨-,-,-,a,b,c⟩ := glob (pr_nn z)
  --> a : 0 ≤ PP 3 (pr z);  b : 0 < PP 4 (pr z);  c : Fl 5 (pr z) ^ 2 ≤ PP 4 (pr z) * PP 6 (pr z)
  have b := psd2 b c (gr v w) (v 2); have a := mul_nonneg a (sq_nonneg (gf v w))
  --> b : 0 ≤ PP 4 (pr z) * gr v.ofLp w ^ 2 + 2 * Fl 5 (pr z) * gr v.ofLp w * v.ofLp 2 + PP 6 (pr z) * v.ofLp 2 ^ 2
  --> a : 0 ≤ PP 3 (pr z) * gf v.ofLp w ^ 2
  unfold PP at a b; /-> b : 0 ≤ ((mu + bc + Fl 0 (pr z)) / 2 - 12e-6 + Fl 4 (pr z)) * gr v.ofLp w ^ 2 + … + ((mu + bc + Fl 0 (pr z)) / 2 - 12e-6 + Fl 6 (pr z)) * v.ofLp 2 ^ 2;  a : 0 ≤ ((mu + bc + Fl 0 (pr z)) / 2 - 12e-6 + Fl 3 (pr z)) * gf v.ofLp w ^ 2 -/ linarith [sq_nonneg (gr v w),sq_nonneg (gf v w),sq_nonneg (v 2)]
def br (y : Space) := bc+Fl 0 (pr y)
lemma pair3 {q : P2} {s} (p0 : 0 < p.1) (q0 : 0 < q.1) (ne : cy p t ≠ cy q s) : KK p q (1-cos (t-s)) ≤ (mu+br (cy p t)+br (cy q s))*‖cy p t-cy q s‖⁻¹+frc (cy p t-cy q s) (XX (cy p t)-XX (cy q s)) := by
  have B {p : P2} (h : 0 < p.1) (t) : ‖XX (cy p t)‖ ≤ 2000 := by
    obtain ⟨-,a,b,-⟩ := glob h.le
    --> a : |Fl 1 p| ≤ 1000;  b : |Fl 2 p| ≤ 1000
    refine le_of_sq_le_sq ?_ (by norm_num); rw [Xcy,cy_n]; rw [abs_le] at a b; dsimp only; /-> a : -1000 ≤ Fl 1 p ∧ Fl 1 p ≤ 1000;  b : -1000 ≤ Fl 2 p ∧ Fl 2 p ≤ 1000  ⊢ Fl 1 p ^ 2 + Fl 2 p ^ 2 ≤ 2000 ^ 2 -/ linarith [sq_le_sq' a.1 a.2,sq_le_sq' b.1 b.2]
  refine (pair2 p0 q0 (by rw [ds_cy]; exact norm_pos_iff.2 (sub_ne_zero.2 ne)) (sub_nonneg.2 (cos_le_one _)) (by linarith [neg_one_le_cos (t-s)]) (mvt p0 ne) (by rw [cos_sw]; exact mvt q0 ne.symm) ?_).trans_eq ?_
  --> ⊢ -4000 * ds p q (1 - cos (t - s)) ≤ NN p q (1 - cos (t - s))
  · rw [ds_cy,NN_cy]; /-> ⊢ -4000 * ‖cy p t - cy q s‖ ≤ inner ℝ (cy p t - cy q s) (XX (cy p t) - XX (cy q s)) -/ linarith [(abs_le.1 (abs_real_inner_le_norm (cy p t-cy q s) (XX (cy p t)-XX (cy q s)))).1,mul_le_mul_of_nonneg_left (norm_sub_le_of_le (B p0 t) (B q0 s)) (norm_nonneg (cy p t-cy q s))]
  --> ⊢ vv p q (1 - cos (t - s)) = …
  · simp only [vv,ds_cy,NN_cy,br,pr_cy p0.le,pr_cy q0.le,frc,mu2]; /-> ⊢ ‖cy p t - cy q s‖⁻¹ * (Fl 0 p + Fl 0 q + (mu + 2 * bc) + inner ℝ (cy p t - cy q s) (XX (cy p t) - XX (cy q s)) * ‖cy p t - cy q s‖⁻¹ ^ 2) = (mu + (bc + Fl 0 p) + (bc + Fl 0 q)) * ‖cy p t - cy q s‖⁻¹ + inner ℝ (cy p t - cy q s) (XX (cy p t) - XX (cy q s)) * ‖cy p t - cy q s‖⁻¹ ^ 3 -/ ring
lemma pairN : ∀ᵐ x : Cfg, ∑ i, WW (pr (x i)) ≤ ∑ i, ((mu/2+br (x i))*Ve i x+(∑ j, frc (x i-x j) (XX (x i)-XX (x j)))/2) := by
  have n0 (i) : ∀ᵐ x : Cfg, x i 0 ≠ 0 := by
    let L : Cfg →ₗ[ℝ] ℝ := ⟨⟨fun x => x i 0,fun _ _ => rfl⟩,fun _ _ => rfl⟩
    refine measure_eq_zero_iff_ae_notMem.1 (Measure.addHaar_submodule volume (LinearMap.ker L) fun H => ?_)
    --> H : L.ker = ⊤  ⊢ False
    have : ee i 0 ∈ LinearMap.ker L := by rw [H]; trivial
    change ee i 0 i 0 = 0 at this; simp [ee,ek] at this
  filter_upwards [ae_all_iff.2 n0,ae_all_iff.2 fun i => ae_all_iff.2 fun j => ae_all_iff.2 (@ne2 i j)] with x a b
  --> x : Cfg;  a : ∀ (i : Fin 10), (x i).ofLp 0 ≠ 0;  b : ∀ (i i_1 : Fin 10), i_1 ≠ i → x i - x i_1 ≠ 0
  choose t ht using fun i => cy_pr (x i)
  --> t : Fin 10 → ℝ;  ht : ∀ (i : Fin 10), cy (pr (x i)) (t i) = x i
  have p0 (i) : 0 < (pr (x i)).1 := by have := a i; unfold pr; dsimp only; /-> this : (x i).ofLp 0 ≠ 0  ⊢ 0 < √((x i).ofLp 0 ^ 2 + (x i).ofLp 1 ^ 2) -/ positivity
  have H (i j) : KK (pr (x i)) (pr (x j)) (1-cos (t i-t j))+(if i = j then 2*WW (pr (x i))-20*FF 8 (pr (x i)) else 0) ≤ (mu/2+br (x i))*‖x i-x j‖⁻¹+(mu/2+br (x j))*‖x j-x i‖⁻¹+frc (x i-x j) (XX (x i)-XX (x j)) := by
    split_ifs with e
    --> e : i = j  ⊢ … + (2 * WW (pr (x i)) - 20 * FF 8 (pr (x i))) ≤ …
    · subst e; simp [KK,WW,frc,Finset.sum_range_add,add_assoc]; linarith
    --> e : ¬i = j
    --> ⊢ KK (pr (x i)) (pr (x j)) (1 - cos (t i - t j)) + 0 ≤ (mu / 2 + br (x i)) * ‖x i - x j‖⁻¹ + (mu / 2 + br (x j)) * ‖x j - x i‖⁻¹ + frc (x i - x j) (XX (x i) - XX (x j))
    · have := pair3 (t := t i) (s := t j) (p0 i) (p0 j) (by rw [ht,ht]; /-> ⊢ x i ≠ x j -/ exact sub_ne_zero.1 (b i j (Ne.symm e)))
      --> this : KK (pr (x i)) (pr (x j)) (1 - cos (t i - t j)) ≤ (mu + br (cy (pr (x i)) (t i)) + br (cy (pr (x j)) (t j))) * ‖cy (pr (x i)) (t i) - cy (pr (x j)) (t j)‖⁻¹ + frc (cy (pr (x i)) (t i) - cy (pr (x j)) (t j)) (XX (cy (pr (x i)) (t i)) - XX (cy (pr (x j)) (t j)))
      rw [ht,ht] at this; rw [norm_sub_rev (x j)]; /-> this : … ≤ (mu + br (x i) + br (x j)) * ‖x i - x j‖⁻¹ + frc (x i - x j) (XX (x i) - XX (x j))  ⊢ … ≤ (mu / 2 + br (x i)) * ‖x i - x j‖⁻¹ + (mu / 2 + br (x j)) * ‖x i - x j‖⁻¹ + … -/ linarith
  have S := Finset.sum_le_sum fun i (_ : i ∈ Finset.univ) => Finset.sum_le_sum fun j (_ : j ∈ Finset.univ) => H i j
  --> S : ∑ i, ∑ i_1, (KK (pr (x i)) (pr (x i_1)) (1 - cos (t i - t i_1)) + if i = i_1 then 2 * WW (pr (x i)) - 20 * FF 8 (pr (x i)) else 0) ≤ ∑ i, ∑ i_1, ((mu / 2 + br (x i)) * ‖x i - x i_1‖⁻¹ + (mu / 2 + br (x i_1)) * ‖x i_1 - x i‖⁻¹ + frc (x i - x i_1) (XX (x i) - XX (x i_1)))
  have P (n) (F : ℕ → Fin 10 → ℝ) : 0 ≤ ∑ i, ∑ j, ∑ f ∈ .range n, F f i*F f j := by
    rw [Finset.sum_comm_cycle]; /-> ⊢ 0 ≤ ∑ z ∈ Finset.range n, ∑ x, ∑ y, F z x * F z y -/ exact Finset.sum_nonneg fun f _ => by rw [← Finset.sum_mul_sum]; /-> f : ℕ;  x✝ : f ∈ Finset.range n  ⊢ 0 ≤ (∑ i, F f i) * ∑ j, F f j -/ exact mul_self_nonneg _
  have e (i j) : (1-(1-cos (t i-t j)))*∑ f ∈ .range nO, FF (9+nE+f) (pr (x i))*FF (9+nE+f) (pr (x j)) = ∑ f ∈ .range nO, ((FF (9+nE+f) (pr (x i))*cos (t i))*(FF (9+nE+f) (pr (x j))*cos (t j))+(FF (9+nE+f) (pr (x i))*sin (t i))*(FF (9+nE+f) (pr (x j))*sin (t j))) := by
    rw [Finset.mul_sum,cos_sub]; /-> ⊢ ∑ i_1 ∈ Finset.range nO, (1 - (1 - (cos (t i) * cos (t j) + sin (t i) * sin (t j)))) * (FF (9 + nE + i_1) (pr (x i)) * FF (9 + nE + i_1) (pr (x j))) = … -/ exact Finset.sum_congr rfl fun _ _ => by ring
  simp only [KK,e,Finset.sum_add_distrib] at S
  rw [Finset.sum_comm (f := fun i j : Fin 10 => (mu/2+br (x j))*‖x j-x i‖⁻¹)] at S
  simp only [Finset.sum_ite_eq,Finset.mem_univ,if_true,Finset.sum_sub_distrib,Finset.sum_const,Finset.card_univ,Fintype.card_fin,nsmul_eq_mul,← Finset.mul_sum,Nat.cast_ofNat] at S
  simp only [Finset.sum_add_distrib,← Finset.sum_div,Ve]
  --> ⊢ ∑ i, WW (pr (x i)) ≤ ∑ x_1, (mu / 2 + br (x x_1)) * ∑ j, ‖x x_1 - x j‖⁻¹ + (∑ i, ∑ j, …) / 2
  linarith only [S,P nE fun f i => FF (9+f) (pr (x i)),P nO fun f i => FF (9+nE+f) (pr (x i))*cos (t i),P nO fun f i => FF (9+nE+f) (pr (x i))*sin (t i)]
@[fun_prop] lemma Fl_ct (f) : Continuous (Fl f) := continuous_finset_sum _ fun j h => by
  --> ⊢ Continuous fun a => atF f j (ww (ac j) (aa j) a) (a.1 * ww (ac j) (aa j) a) ((a.2 - ac j) * ww (ac j) (aa j) a)
  have := apos (Finset.mem_range.1 h)
  --> this : 0 < aa j
  have : Continuous (ww (ac j) (aa j)) := by unfold ww; /-> ⊢ Continuous fun p => (√(p.1 ^ 2 + (p.2 - ac j) ^ 2 + aa j ^ 2))⁻¹ -/ fun_prop (disch := intros; /-> x✝ : P2  ⊢ √(x✝.1 ^ 2 + (x✝.2 - ac j) ^ 2 + aa j ^ 2) ≠ 0 -/ positivity)
  unfold atF; split_ifs <;> fun_prop
@[fun_prop] lemma br_ct : Continuous br := by unfold br; /-> ⊢ Continuous fun y => bc + Fl 0 (pr y) -/ fun_prop
def wc (y : Space) := (√(y 0*y 0+y 1*y 1+1e-30))⁻¹
lemma wc_p (y : Space) : 0 < y 0*y 0+y 1*y 1+1e-30 := by simp only [← sq]; /-> ⊢ 0 < y.ofLp 0 ^ 2 + y.ofLp 1 ^ 2 + 1e-30 -/ positivity
lemma dwc : Df wc fun k y => -(ek k 0*y 0+ek k 1*y 1)*wc y^3 := (((((Df.co 0).mul (.co 0)).add ((Df.co 1).mul (.co 1))).add (.const 1e-30)).rsq wc_p).cg fun k y => by unfold wc; /-> ⊢ -((ek k).ofLp 0 * y.ofLp 0 + (ek k).ofLp 1 * y.ofLp 1) * (√(y.ofLp 0 * y.ofLp 0 + y.ofLp 1 * y.ofLp 1 + 1e-30))⁻¹ ^ 3 = -((ek k).ofLp 0 * y.ofLp 0 + y.ofLp 0 * (ek k).ofLp 0 + ((ek k).ofLp 1 * y.ofLp 1 + y.ofLp 1 * (ek k).ofLp 1) + 0) / 2 * (√(y.ofLp 0 * y.ofLp 0 + y.ofLp 1 * y.ofLp 1 + 1e-30))⁻¹ ^ 3 -/ ring
@[fun_prop] lemma wc_ct : Continuous wc := dwc.1.continuous
lemma U3 (y) : UU (pr y) = WW (pr y)+(-lam-Fl 7 (pr y)/4-0.0001+0.00002*wc y)+0.000001*(‖y-ax (-1.274)‖⁻¹^2+‖y-ax 1.274‖⁻¹^2)-(mu+br y+0.00001)*Vn y-Fn XX y := by
  obtain ⟨t,h⟩ := cy_pr y
  --> t : ℝ;  h : cy (pr y) t = y
  unfold br; generalize pr y = p at *; subst h
  --> p : P2
  --> ⊢ UU p = WW p + (-lam - Fl 7 p / 4 - 1e-4 + 2e-5 * wc (cy p t)) + 1e-6 * (‖cy p t - ax (-1.274)‖⁻¹ ^ 2 + ‖cy p t - ax 1.274‖⁻¹ ^ 2) - (mu + (bc + Fl 0 p) + 1e-5) * Vn (cy p t) - Fn XX (cy p t)
  have a (c) : ‖cy p t-ax c‖⁻¹ = wn c p := by simpa [Wa,ww,wn] using Wcy c 0 p t
  have b (c) : ax c = cy (0,c) t := by ext k; /-> k : Fin 3  ⊢ (ax c).ofLp k = (cy (0, c) t).ofLp k -/ fin_cases k <;> simp [ax]
  have c : wc (cy p t) = (√(p.1^2+1e-30))⁻¹ := by simp [wc,← sq,mul_pow,← mul_add]
  simp only [Vn,Fn,frc,a,c,UU,Tn]; simp only [b,Xcy,inner_sub_left,in_cy,sub_self,cos_zero]; ring
lemma sel_le (k p) : sel k p ≤ k := by
  induction k using Nat.strong_induction_on with | _ k ih => ?_
  --> ih : ∀ m < k, sel m p ≤ m
  rw [sel]; split_ifs with h
  --> h : 2 ≤ kd k ∧ lc k < k ∧ uc k < k;  h✝ : p ∈ Bx (lc k)  ⊢ sel (lc k) p ≤ k
  exacts [(ih _ h.2.1).trans h.2.1.le,(ih _ h.2.2).trans h.2.2.le,le_rfl]
lemma locW {E : Type} [NormedAddCommGroup E] [NormedSpace ℝ E] [MeasureSpace E] [BorelSpace E] [FiniteDimensional ℝ E] [(volume : Measure E).IsAddHaarMeasure] {g : E → P2} (c : Continuous g) : Loc fun x => WW (g x) := by
  have I {f : P2 → ℝ} {s} (m : MeasurableSet s) (h : Continuous f) : Loc fun x => s.indicator f (g x) := ⟨fun K k => ((Loc.ct (h.comp c)).1 K k).indicator (c.measurable m)⟩
  have := (I (Bx_m (root 0)).compl (continuous_const (y := 9*fi 8-(∑ f ∈ .range (nE+nO), fi (9+f)^2)/2))).add (Loc.sum (s := .range (root 0+1)) fun k => I (f := fun p => 9*pp k 8 p+ -0.5*∑ f ∈ .range (nE+nO), pp k (9+f) p*pp k (9+f) p) ((Bx_m (root 0)).inter (sel_m (root 0) (measurableSet_singleton k))) (by simp only [pp]; /-> k : ℕ  ⊢ (long) -/ fun_prop))
  --> this : Loc fun x => (Bx (root 0))ᶜ.indicator (fun x => 9 * fi 8 - (∑ f ∈ Finset.range (nE + nO), fi (9 + f) ^ 2) / 2) (g x) + ∑ i ∈ Finset.range (root 0 + 1), (Bx (root 0) ∩ sel (root 0) ⁻¹' {i}).indicator (fun p => 9 * pp i 8 p + -0.5 * ∑ f ∈ Finset.range (nE + nO), pp i (9 + f) p * pp i (9 + f) p) (g x)
  convert this using 2 with x
  --> x : E
  --> ⊢ WW (g x) = (Bx (root 0))ᶜ.indicator (fun x => 9 * fi 8 - (∑ f ∈ Finset.range (nE + nO), fi (9 + f) ^ 2) / 2) (g x) + ∑ i ∈ Finset.range (root 0 + 1), (Bx (root 0) ∩ sel (root 0) ⁻¹' {i}).indicator (fun p => 9 * pp i 8 p + -0.5 * ∑ f ∈ Finset.range (nE + nO), pp i (9 + f) p * pp i (9 + f) p) (g x)
  classical
  by_cases h : g x ∈ Bx (root 0)
  --> h : g x ∈ Bx (root 0)
  · have n (f : ℕ) : ¬9+f < 8 := by omega
    simp [Set.indicator_apply,h,sel_le,WW,FF,n]
  --> h : g x ∉ Bx (root 0)
  · simp [h,WW_out h]
lemma locS : Loc fun y => UU (pr y) := by
  have w := locW pr_ct
  --> w : Loc fun x => WW (pr x)
  have a (c : Space) : Loc fun y => ‖y-c‖⁻¹^2 := ⟨fun K k => by
    --> c : Space;  K : Set Space;  k : IsCompact K  ⊢ IntegrableOn (fun y => ‖y - c‖⁻¹ ^ 2) K volume
    have L : LocallyIntegrable (fun y : Space => ‖y‖⁻¹^2) := locallyIntegrable_of_norm_le_rpow (C := 1) (α := 2) (by simp) (by simp; norm_num) (ae_of_all _ fun y => by simp [rpow_neg (norm_nonneg y)]) (Measurable.aestronglyMeasurable (by fun_prop))
    exact ((measurePreserving_sub_right volume c).integrableOn_image (measurableEmbedding_subRight c)).1 (L.integrableOn_isCompact (k.image (by fun_prop)))⟩
  have b (c : Space) : Loc fun y => ‖y-c‖⁻¹ := ((a c).add (.ct (continuous_const (y := 1)))).mono (by fun_prop) fun x => by
    --> c x : Space  ⊢ |‖x - c‖⁻¹| ≤ ‖x - c‖⁻¹ ^ 2 + 1
    rw [abs_of_nonneg (by positivity)]; /-> ⊢ ‖x - c‖⁻¹ ≤ ‖x - c‖⁻¹ ^ 2 + 1 -/ nlinarith [sq_nonneg (‖x-c‖⁻¹-1)]
  have X := vfX.s.continuous
  --> X : Continuous XX
  have f (c : Space) : Loc fun y => frc (y-c) (XX y) := ((a c).ml X.norm).mono (Measurable.mul (Continuous.measurable (by fun_prop)) (by fun_prop)) fun x => by
    --> c x : Space  ⊢ |frc (x - c) (XX x)| ≤ ‖XX x‖ * ‖x - c‖⁻¹ ^ 2
    by_cases z : x-c = 0
    --> z : x - c = 0
    · simp [z,frc]
    --> z : ¬x - c = 0
    have z := norm_pos_iff.2 z
    --> z : 0 < ‖x - c‖
    rw [frc,abs_mul,abs_of_nonneg (a := _^3) (by positivity)]
    --> ⊢ |inner ℝ (x - c) (XX x)| * ‖x - c‖⁻¹ ^ 3 ≤ ‖XX x‖ * ‖x - c‖⁻¹ ^ 2
    grw [abs_real_inner_le_norm]; apply le_of_eq; /-> ⊢ ‖x - c‖ * ‖XX x‖ * ‖x - c‖⁻¹ ^ 3 = ‖XX x‖ * ‖x - c‖⁻¹ ^ 2 -/ field_simp
  simp only [U3]
  --> ⊢ Loc fun y => WW (pr y) + (-lam - Fl 7 (pr y) / 4 - 1e-4 + 2e-5 * wc y) + 1e-6 * (‖y - ax (-1.274)‖⁻¹ ^ 2 + ‖y - ax 1.274‖⁻¹ ^ 2) - (mu + br y + 1e-5) * Vn y - Fn XX y
  exact (((w.add (.ct (by fun_prop))).add (.ml continuous_const ((a _).add (a _)))).sub (.ml (by fun_prop) (((b _).ml continuous_const).add ((b _).ml continuous_const)))).sub (((f _).ml continuous_const).add ((f _).ml continuous_const))
def ob (y : Space) (u : ℝ) (g : Fin 3 → ℝ) := UU (pr y)*u^2+(((mu+br y)/2-0.000012)*∑ k, g k^2+QX y g)
lemma G_Lp (a q) : MemLp (fun y => GG 0 a (pr y)) q := by
  refine HasCompactSupport.memLp_of_bound (.intro (isCompact_closedBall 0 1e9) fun y h => Set.indicator_of_notMem (fun m => h ?_) _) ((GG_m 0 a).comp pr_ct.measurable).aestronglyMeasurable _ (ae_of_all _ fun y => GG_b 0 a _)
  --> y : Space;  h : y ∉ Metric.closedBall 0 1e9;  m : pr y ∈ Bx (root 2)  ⊢ y ∈ Metric.closedBall 0 1e9
  simp only [mBx,FT.f4 2 (by omega)] at m; obtain ⟨_,_,_,_⟩ := m
  --> left✝² : 0 < (pr y).1;  left✝¹ : (pr y).1 ≤ 67108864;  left✝ : -67108864 < (pr y).2
  --> right✝ : (pr y).2 ≤ 67108864
  obtain ⟨t,e⟩ := cy_pr y
  --> t : ℝ;  e : cy (pr y) t = y
  rw [← e,mem_closedBall_zero_iff]; refine le_of_sq_le_sq ?_ (by norm_num); rw [cy_n]; /-> ⊢ (pr y).1 ^ 2 + (pr y).2 ^ 2 ≤ 1e9 ^ 2 -/ nlinarith
lemma G_sq (a) : ∫ y, GG 0 a (pr y)^2 = 2*π*gn (root 2) a := by
  have I := cyl_int (G_Lp a 2).integrable_sq
  --> I : Integrable (fun q => q.1.1 * GG 0 a (pr (cy q.1 q.2)) ^ 2) (mH.prod mI) ∧ ∫ (y : Space), GG 0 a (pr y) ^ 2 = ∫ (q : P2 × ℝ), q.1.1 * GG 0 a (pr (cy q.1 q.2)) ^ 2 ∂mH.prod mI
  rw [I.2,integral_prod _ I.1,← GG_n,← integral_const_mul]
  --> ⊢ ∫ (x : P2), ∫ (y : ℝ), (x, y).1.1 * GG 0 a (pr (cy (x, y).1 (x, y).2)) ^ 2 ∂mI ∂mH = ∫ (a_1 : P2) in Hp, 2 * π * (GG 0 a a_1 * (GG 0 a a_1 * a_1.1))
  exact setIntegral_congr_fun Hp_m fun p h => by simp only [pr_cy (le_of_lt h.1),mI_c]; /-> p : P2;  h : p ∈ Hp  ⊢ 2 * π * (p.1 * GG 0 a p ^ 2) = 2 * π * (GG 0 a p * (GG 0 a p * p.1)) -/ ring
lemma one3 {u : Space → ℝ} (s : ContDiff ℝ ∞ u) (c : HasCompactSupport u) : Ge (fun y => ob y (u y) fun k => dd (ek k) u y) (-((∑ a ∈ .range 3, (∫ y, GG 0 a (pr y)*u y)^2)/(2*π))) := by
  have := DX_ct vfX
  --> this : ∀ (k l : Fin 3), Continuous (DX XX k l)
  have I : Integrable fun y => ob y (u y) fun k => dd (ek k) u y := int_of c ((locS.mr (by fun_prop)).add (.ct (by unfold QX; fun_prop))) fun x a b => by simp [ob,QX,a,b]
  have P (f) : Continuous (PP f) := by unfold PP; /-> ⊢ Continuous fun p => (mu + bc + Fl 0 p) / 2 - 12e-6 + Fl f p -/ fun_prop
  have o0 := ok2 (m := 0) (by omega); have o1 := ok2 (m := 1) (by omega)
  --> o0 : Ok2 (Um 0) (PP 4) (Fl 5) (PP 6) (GG 0);  o1 : Ok2 (Um 1) (PP 4) (Fl 5) (PP 6) (GG 1)
  rw [show Um 0 = UU by ext; simp [Um]] at o0
  --> o0 : Ok2 UU (PP 4) (Fl 5) (PP 6) (GG 0)
  rw [show Um 1 = fun p => UU p+PP 3 p/(p.1^2+1e-30) by ext; simp [Um],show GG 1 = fun _ _ => 0 by ext; simp [GG,gg]] at o1
  --> o1 : Ok2 (fun p => UU p + PP 3 p / (p.1 ^ 2 + 1e-30)) (PP 4) (Fl 5) (PP 6) fun x x_1 => 0
  refine ⟨I,neg_le_iff_add_nonneg.2 (cyl_main locS (P 4) (Fl_ct 5) (P 6) (P 3) (fun p h => (glob h.le).2.2.2.1) o0 o1 s c I (fun a => (G_Lp a 2).integrable_mul (s.continuous.memLp_of_hasCompactSupport (p := 2) c)) fun p t h => ?_)⟩
  --> p : P2;  t : ℝ;  h : 0 < p.1
  --> ⊢ (ob (cy p t) (u (cy p t)) fun k => dd (ek k) u (cy p t)) = UU p * u (cy p t) ^ 2 + (PP 4 p * gr (fun k => dd (ek k) u (cy p t)) t ^ 2 + 2 * Fl 5 p * gr (fun k => dd (ek k) u (cy p t)) t * dd (ek 2) u (cy p t) + PP 6 p * dd (ek 2) u (cy p t) ^ 2 + PP 3 p * gf (fun k => dd (ek k) u (cy p t)) t ^ 2)
  simp only [ob,br,pr_cy h.le,QXcy,Fin.sum_univ_three,PP]; rw [← grf (fun k => dd (ek k) u (cy p t)) t]; ring
variable {ψ : Cfg → ℝ}
lemma oneN (st : Mol.IsState ψ) : Ge (fun x => ∑ i, ob (x i) (ψ x) fun k => dd (ee i k) ψ x) (-2*∑ a ∈ .range 3, gn (root 2) a) := by
  obtain ⟨s,c,p,n⟩ := st
  --> s : ContDiff ℝ ∞ ψ;  c : HasCompactSupport ψ;  p : Mol.Allowed ψ
  --> n : ∫ (x : Fin 10 → Space), ψ x ^ 2 = 1
  have D := DX_ct vfX
  --> D : ∀ (k l : Fin 3), Continuous (DX XX k l)
  have I (i) : Integrable fun x : Cfg => ob (x i) (ψ x) fun k => dd (ee i k) ψ x := int_of c ((Loc.mr (by fun_prop) (by
    --> i : Fin 10  ⊢ Loc fun x => UU (pr (x i))
    have a (c) := loc_sq (rel1 i c) (ne1 i c)
    --> a : ∀ (c : Space), Loc fun x => ‖x i - c‖⁻¹ ^ 2
    simp only [U3]
    --> ⊢ Loc fun x => WW (pr (x i)) + (-lam - Fl 7 (pr (x i)) / 4 - 1e-4 + 2e-5 * wc (x i)) + 1e-6 * (‖x i - ax (-1.274)‖⁻¹ ^ 2 + ‖x i - ax 1.274‖⁻¹ ^ 2) - (mu + br (x i) + 1e-5) * Vn (x i) - Fn XX (x i)
    exact ((((locW (by fun_prop)).add (.ct (by fun_prop))).add (.ml continuous_const ((a _).add (a _)))).sub (.ml (by fun_prop) (locn i))).sub (locF vfX.s.continuous i))).add (.ct (by unfold QX; fun_prop))) fun x a b => by simp [ob,QX,a,b]
  have m (a) : Measurable fun y => GG 0 a (pr y) := (GG_m 0 a).comp pr_ct.measurable
  let w (a) := 1/(2*π*(2*π*gn (root 2) a))
  have A (i) := slice i ((I i).fun_add (integrable_finset_sum (.range 3) fun a _ => (amp_L2 s c (m a) (G_Lp a 2) i).integrable_sq.const_mul (w a))) fun x => by
    --> i : Fin 10;  x : Fin 10 → Space
    --> ⊢ 0 ≤ ∫ (y : Space), (ob (update x i y i) (ψ (update x i y)) fun k => dd (ee i k) ψ (update x i y)) + ∑ i_1 ∈ Finset.range 3, w i_1 * (GG 0 i_1 (pr (update x i y i)) * amp (fun y => GG 0 i_1 (pr y)) ψ i (update x i y)) ^ 2
    have O := one3 (sl_sm s x i) (sl_cs c x i)
    --> O : Ge (fun y => ob y (ψ (update x i y)) fun k => dd (ek k) (fun y => ψ (update x i y)) y) (-((∑ a ∈ Finset.range 3, (∫ (y : Space), GG 0 a (pr y) * ψ (update x i y)) ^ 2) / (2 * π)))
    have J := HI.sum (s := .range 3) fun a h => ((HI.mk (G_Lp a 2).integrable_sq (G_sq a)).mul (w a*amp (fun y => GG 0 a (pr y)) ψ i x^2)).cg (g := fun y => w a*(GG 0 a (pr y)*amp (fun y => GG 0 a (pr y)) ψ i x)^2) (b := amp (fun y => GG 0 a (pr y)) ψ i x^2/(2*π)) (fun y => by ring) (by have := FT.f16.2.2 a (Finset.mem_range.1 h); simp only [w]; /-> a : ℕ;  h : a ∈ Finset.range 3;  this : 0 < gn (root 2) a  ⊢ amp (fun y => GG 0 a (pr y)) ψ i x ^ 2 / (2 * π) = 1 / (2 * π * (2 * π * gn (root 2) a)) * amp (fun y => GG 0 a (pr y)) ψ i x ^ 2 * (2 * π * gn (root 2) a) -/ field_simp)
    --> J : HI (fun x_1 => ∑ i_1 ∈ Finset.range 3, w i_1 * (GG 0 i_1 (pr x_1) * amp (fun y => GG 0 i_1 (pr y)) ψ i x) ^ 2) (∑ i_1 ∈ Finset.range 3, amp (fun y => GG 0 i_1 (pr y)) ψ i x ^ 2 / (2 * π))
    simp only [sl_dd s] at O; simp only [update_self,amp_upd]
    --> O : Ge (fun y => ob y (ψ (update x i y)) fun k => dd (ee i k) ψ (update x i y)) …
    --> ⊢ 0 ≤ ∫ (y : Space), (ob y (ψ (update x i y)) …) + ∑ x_1 ∈ Finset.range 3, w x_1 * (GG 0 x_1 (pr y) * amp (fun y => GG 0 x_1 (pr y)) ψ i x) ^ 2
    rw [integral_add O.1 J.1,J.2,← Finset.sum_div]; /-> ⊢ 0 ≤ (∫ (a : Space), ob a (ψ (update x i a)) fun k => dd (ee i k) ψ (update x i a)) + (∑ i_1 ∈ Finset.range 3, amp (fun y => GG 0 i_1 (pr y)) ψ i x ^ 2) / (2 * π) -/ exact neg_le_iff_add_nonneg.1 O.2
  --> A : ∀ (i : Fin 10), Ge (fun i_1 => (ob (i_1 i) (ψ i_1) fun k => dd (ee i k) ψ i_1) + ∑ i_2 ∈ Finset.range 3, w i_2 * (GG 0 i_2 (pr (i_1 i)) * amp (fun y => GG 0 i_2 (pr y)) ψ i i_1) ^ 2) 0
  have g := FT.f16.2.2
  --> g : ∀ a < 3, 0 < gn (root 2) a
  have B (a h) := (pauli s c p (m a) (G_Lp a 2) (memLp_one_iff_integrable.1 (G_Lp a 1))).mul (b := w a) (by have := g a h; /-> a : ℕ;  h : a < 3;  this : 0 < gn (root 2) a  ⊢ 0 ≤ w a -/ positivity)
  --> B : ∀ a < 3, Ge (fun x => w a * (2 * (∫ (y : Space), GG 0 a (pr y) ^ 2) ^ 2 * ψ x ^ 2 - ∑ i, (GG 0 a (pr (x i)) * amp (fun y => GG 0 a (pr y)) ψ i x) ^ 2)) (w a * 0)
  have e (a) (h : a < 3) (x) : w a*(2*(2*π*gn (root 2) a)^2*ψ x^2) = 2*gn (root 2) a*ψ x^2 := by have := g a h; simp only [w]; /-> this : 0 < gn (root 2) a  ⊢ 1 / (2 * π * (2 * π * gn (root 2) a)) * … = 2 * gn (root 2) a * ψ x ^ 2 -/ field_simp
  have IS := integrable_finset_sum .univ fun i _ => I i
  --> IS : Integrable (fun a => ∑ i, ob (a i) (ψ a) fun k => dd (ee i k) ψ a) volume
  have := ((((((Ge.sum A).add (B 0 (by omega))).add (B 1 (by omega))).add (B 2 (by omega))).add (.of IS (-1))).add (.of (f := fun x => ψ x^2) (by intg c) (-2*∑ a ∈ .range 3, gn (root 2) a))).fin (ae_of_all _ fun x => by
    --> x : Cfg  ⊢ (long)
    simp only [G_sq,Finset.sum_range_succ,Finset.sum_range_zero,zero_add,Finset.sum_add_distrib,← Finset.mul_sum]
    linarith only [e 0 (by omega) x,e 1 (by omega) x,e 2 (by omega) x])
  --> this : (0 + w 0 * 0 + w 1 * 0 + w 2 * 0 + -1 * ∫ (x : Cfg), ∑ i, ob (x i) (ψ x) fun k => dd (ee i k) ψ x) + (-2 * ∑ a ∈ Finset.range 3, gn (root 2) a) * ∫ (x : Cfg), ψ x ^ 2 ≤ 0
  rw [n] at this; /-> this : (0 + w 0 * 0 + w 1 * 0 + w 2 * 0 + -1 * ∫ (x : Cfg), ∑ i, ob (x i) (ψ x) fun k => dd (ee i k) ψ x) + (-2 * ∑ a ∈ Finset.range 3, gn (root 2) a) * 1 ≤ 0 -/ exact ⟨IS,by linarith only [this]⟩
lemma hcyl (s : ContDiff ℝ ∞ ψ) (c : HasCompactSupport ψ) (i) : Ge (fun x => kin ψ i x+(25-5*wc (x i))*ψ x^2) 0 := by
  have D (k : Fin 3) := ((Df.co k).mul dwc).cm (if k = 2 then 0 else -5)
  --> D : ∀ (k : Fin 3), Df (fun y => (if k = 2 then 0 else -5) * (y.ofLp k * wc y)) fun k_1 y => (if k = 2 then 0 else -5) * ((ek k_1).ofLp k * wc y + y.ofLp k * (-((ek k_1).ofLp 0 * y.ofLp 0 + (ek k_1).ofLp 1 * y.ofLp 1) * wc y ^ 3))
  refine (flux s c (rel0 i) _ fun k => (D k).1).mono (by unfold kin; intg c) fun x => ?_
  --> x : Cfg
  --> ⊢ ∑ k, (dd (ek k) (fun y => (if k = 2 then 0 else -5) * (y.ofLp k * wc y)) (x i) * ψ x ^ 2 + 2 * ((if k = 2 then 0 else -5) * ((x i).ofLp k * wc (x i))) * ψ x * dd (ee i k) ψ x) ≤ …
  simp only [(D _).2]; simp [Fin.sum_univ_three,ek_ap,kin]
  --> ⊢ -(5 * (wc (x i) + -((x i).ofLp 0 * ((x i).ofLp 0 * wc (x i) ^ 3))) * ψ x ^ 2) + -(2 * (5 * ((x i).ofLp 0 * wc (x i))) * ψ x * dd (ee i 0) ψ x) + (-(5 * (wc (x i) + -((x i).ofLp 1 * ((x i).ofLp 1 * wc (x i) ^ 3))) * ψ x ^ 2) + -(2 * (5 * ((x i).ofLp 1 * wc (x i))) * ψ x * dd (ee i 1) ψ x)) ≤ dd (ee i 0) ψ x ^ 2 + dd (ee i 1) ψ x ^ 2 + dd (ee i 2) ψ x ^ 2 + (25 - 5 * wc (x i)) * ψ x ^ 2
  generalize x i = y
  --> y : Space
  --> ⊢ -(5 * (wc y + -(y.ofLp 0 * (y.ofLp 0 * wc y ^ 3))) * ψ x ^ 2) + -(2 * (5 * (y.ofLp 0 * wc y)) * ψ x * dd (ee i 0) ψ x) + (-(5 * (wc y + -(y.ofLp 1 * (y.ofLp 1 * wc y ^ 3))) * ψ x ^ 2) + -(2 * (5 * (y.ofLp 1 * wc y)) * ψ x * dd (ee i 1) ψ x)) ≤ … + (25 - 5 * wc y) * ψ x ^ 2
  have w0 : 0 ≤ wc y := by unfold wc; /-> ⊢ 0 ≤ (√(y.ofLp 0 * y.ofLp 0 + y.ofLp 1 * y.ofLp 1 + 1e-30))⁻¹ -/ positivity
  have : (y 0*y 0+y 1*y 1)*wc y^2 ≤ 1 := by rw [wc,inv_pow,sq_sqrt (wc_p y).le,mul_inv_le_iff₀ (wc_p y)]; /-> ⊢ y.ofLp 0 * y.ofLp 0 + y.ofLp 1 * y.ofLp 1 ≤ 1 * (y.ofLp 0 * y.ofLp 0 + y.ofLp 1 * y.ofLp 1 + 1e-30) -/ linarith
  have q (k) := sq_nonneg (dd (ee i k) ψ x+5*y k*wc y*ψ x)
  --> q : ∀ (k : Fin 3), 0 ≤ (dd (ee i k) ψ x + 5 * y.ofLp k * wc y * ψ x) ^ 2
  linarith [q 0,q 1,sq_nonneg (dd (ee i 2) ψ x),mul_le_mul_of_nonneg_right this (show 0 ≤ (25+5*wc y)*ψ x^2 by positivity)]
lemma lapH {a} (h : 0 < a) : Lap (fun y => br y+xe a y+∑ k, DX XX k k y) fun y => Fl 7 (pr y)-4*spike a ‖y‖+8*(Ha 0.005 y-Ha a y) := by
  have W (c a y) : ww c a (pr y) = Wa c a y := by obtain ⟨t,e⟩ := cy_pr y; /-> t : ℝ;  e : cy (pr y) t = y -/ rw [← Wcy c a _ t,e]
  have Nz (c a y) : ((pr y).2-c)*Wa c a y = Na c a 2 y := by simp [Na,pr,ax]
  refine ((((Lap.sum nA fun j k => lapA (ac j) (apos k) (cl j 0+cl j 1+cl j 2) (cl j 0*aa j^2) (cl j 0-cl j 2) (-cl j 3)).add ((lapA 0 h 1 0 0 0).cm (1/π))).add ((lapR (a := 0.005) (by norm_num) h).cm 8)).add (.const (bc+1e-9))).cg (fun y => ?_) fun y => ?_
  --> y : Space  ⊢ (long)
  · rw [Finset.sum_congr (s₁ := .range nA) rfl (g := fun j => co j 1*Wj j y+∑ k, (cA j k*(Wj j y*(ek k k+ -1*(Nj j k y*Nj j k y)))+cB j k*(-1*(Nj j k y*(Wj j y*Wj j y))))-if j = 0 then Ha 0.005 y/(2*π)+0.0001*Wa 0 0.005 y else 0)]
    · rw [Finset.sum_sub_distrib,Finset.sum_add_distrib,Finset.sum_comm]
      simp only [DX,(dX _).2,Finset.sum_ite_eq',Finset.mem_range,FT.f6.1,if_true,br,Fl,atF,W,xe]; ring
    intro j k
    --> j : ℕ;  k : j ∈ Finset.range nA  ⊢ (long)
    have R := Nrel (ac j) (apos (Finset.mem_range.1 k)) y
    --> R : Na (ac j) (aa j) 0 y ^ 2 = 1 - aa j ^ 2 * Wa (ac j) (aa j) y ^ 2 - Na (ac j) (aa j) 1 y ^ 2 - Na (ac j) (aa j) 2 y ^ 2
    --> ⊢ (long)
    simp only [Fin.sum_univ_three,← sq,R]
    by_cases e : j = 0
    --> e : j = 0  ⊢ (long)
    · subst e; simp [cA,cB,ek_ap,cl,co,cp,Wj,Nj,FT.f6.2.1,aa,Ha]; ring
    --> e : ¬j = 0  ⊢ (long)
    · simp [cA,cB,ek_ap,cl,e]; ring
  --> y : Space  ⊢ (long)
  · rw [Finset.sum_congr (s₁ := .range nA) rfl (g := fun j => atF 7 j (Wj j y) ((pr y).1*Wj j y) (Nj j 2 y)) fun j _ => by ev [atF,Wj,Nj]; /-> j : ℕ;  x✝ : j ∈ Finset.range nA  ⊢ (long) -/ ring]
    --> ⊢ … = ∑ j ∈ Finset.range nA, atF 7 j (Wj j y) ((pr y).1 * Wj j y) (Nj j 2 y) + 1 / π * (Wa 0 a y ^ 3 * (0 * (2 - 6 * Na 0 a 2 y ^ 2) + 6 * 0 * Wa 0 a y ^ 2 - a ^ 2 * Wa 0 a y ^ 2 * (3 * 1 + 15 * (0 * Wa 0 a y ^ 2 + 0 * Na 0 a 2 y ^ 2 + 0 * Na 0 a 2 y * Wa 0 a y)))) + 8 * (Ha 5e-3 y - Ha a y) + 0
    simp only [Fl,W,Nz,Wj,Nj,spike,show Wa 0 a y = (√(‖y‖^2+a^2))⁻¹ by simp [Wa,ax0]]; ring
lemma key {a} (h : 0 < a) (l : a < 1e-12) : ∃ ε > 0, ∀ ψ, Mol.IsState ψ → ∫ x, dens E0 ψ x ≤ ε → mean (fun x => ∑ i, spike a ‖x i‖) ψ ≤ total+1e-6 := by
  have L := (lapH h).cm (1/2)
  --> L : Lap (fun y => 1 / 2 * (br y + xe a y + ∑ k, DX XX k k y)) fun y => 1 / 2 * (Fl 7 (pr y) - 4 * spike a ‖y‖ + 8 * (Ha 5e-3 y - Ha a y))
  obtain ⟨ε,e0,H⟩ := virial vfX L.s L.b L.c (d := 1e-8) (by norm_num)
  --> ε : ℝ;  e0 : ε > 0
  --> H : ∀ (ψ : (Fin 10 → Space) → ℝ), Mol.IsState ψ → ∫ (x : Cfg), dens E0 ψ x ≤ ε → Ge (fun x => -vir XX (fun y => 1 / 2 * (br y + xe a y + ∑ k, DX XX k k y)) ψ x) (-(2 * 1e-8))
  refine ⟨min ε 1e-8,lt_min e0 (by norm_num),fun ψ st q => ?_⟩
  --> ψ : (Fin 10 → Space) → ℝ;  st : Mol.IsState ψ;  q : ∫ (x : Cfg), dens E0 ψ x ≤ min ε 1e-8
  have V := H ψ st (q.trans (min_le_left _ _)); clear H
  --> V : Ge (fun x => -vir XX (fun y => 1 / 2 * (br y + xe a y + ∑ k, DX XX k k y)) ψ x) (-(2 * 1e-8))
  have O := oneN st
  --> O : Ge (fun x => ∑ i, ob (x i) (ψ x) fun k => dd (ee i k) ψ x) (-2 * ∑ a ∈ Finset.range 3, gn (root 2) a)
  obtain ⟨s,c,p,n⟩ := st
  --> s : ContDiff ℝ ∞ ψ;  c : HasCompactSupport ψ;  p : Mol.Allowed ψ
  --> n : ∫ (x : Fin 10 → Space), ψ x ^ 2 = 1
  have cb : Continuous fun y => br y+xe a y := by
    have := (dW 0 h).1.continuous; have := (dW 0 (a := 0.005) (by norm_num)).1.continuous; unfold xe Ha; /-> this✝ : Continuous (Wa 0 a);  this : Continuous (Wa 0 5e-3)  ⊢ Continuous fun y => br y + (Wa 0 a y / π - (2 * Wa 0 5e-3 y + 5e-3 ^ 2 * Wa 0 5e-3 y ^ 3) / (2 * π) + 8 * (√(‖y - ax 0‖ ^ 2 + 5e-3 ^ 2) - √(‖y - ax 0‖ ^ 2 + a ^ 2)) - 1e-4 * Wa 0 5e-3 y + 1e-9) -/ fun_prop
  have Z := hvz s c p cb fun y => add_nonneg (glob (pr_nn y)).1 (xe_ok h l y).1
  --> Z : Ge (fun x => ∑ i, (br (x i) + xe a (x i)) * RR ψ i x) 0
  generalize hf : (fun y => 1/2*(br y+xe a y+∑ k, DX XX k k y)) = f at L V
  --> f : Space → ℝ;  hf : (fun y => 1 / 2 * (br y + xe a y + ∑ k, DX XX k k y)) = f
  --> L : Lap f fun y => 1 / 2 * (Fl 7 (pr y) - 4 * spike a ‖y‖ + 8 * (Ha 5e-3 y - Ha a y))
  --> V : Ge (fun x => -vir XX f ψ x) (-(2 * 1e-8))
  have ef (y) : 2*f y-∑ k, DX XX k k y = br y+xe a y := by rw [← hf]; /-> ⊢ 2 * (fun y => 1 / 2 * (br y + xe a y + ∑ k, DX XX k k y)) y - ∑ k, DX XX k k y = br y + xe a y -/ ring
  have Y (i) := ((flux s c (rel0 i) (fun k => dd (ek k) f) fun k => dd_sm L.s).mul (b := 0.5) (by norm_num)).add ((((hardy s c (rel1 i (ax (-1.274))) (ne1 i _)).add (hardy s c (rel1 i (ax 1.274)) (ne1 i _))).add ((hcyl s c i).mul (b := 4) (by norm_num))).mul (b := 0.000001) (by norm_num))
  --> Y : ∀ (i : Fin 10), Ge (fun x => 0.5 * ∑ k, (dd (ek k) (dd (ek k) f) (x i) * ψ x ^ 2 + 2 * dd (ek k) f (x i) * ψ x * dd (ee i k) ψ x) + 1e-6 * (4 * kin ψ i x - ‖x i - ax (-1.274)‖⁻¹ ^ 2 * ψ x ^ 2 + (4 * kin ψ i x - ‖x i - ax 1.274‖⁻¹ ^ 2 * ψ x ^ 2) + 4 * (kin ψ i x + (25 - 5 * wc (x i)) * ψ x ^ 2))) (0.5 * 0 + 1e-6 * (0 + 0 + 4 * 0))
  simp only [mul_zero,add_zero] at Y
  --> Y : ∀ (i : Fin 10), Ge … 0
  have cs : Continuous (spike a) := by unfold spike; /-> ⊢ Continuous fun r => 3 * a ^ 2 / (4 * π * √(r ^ 2 + a ^ 2) ^ 5) -/ fun_prop (disch := intros; /-> ⊢ 4 * π * √(x✝ ^ 2 + a ^ 2) ^ 5 ≠ 0 -/ positivity)
  have := ((((((V.add O).add Z).add (Ge.sum Y)).add (.of (dens_int s c E0) (-mu))).add (.of (f := fun x => (∑ i, spike a ‖x i‖)*ψ x^2) (by intg c) 1)).add (.of (f := fun x => ψ x^2) (by intg c) (10*lam-mu*E0-1e-8))).fin (pairN.mono fun x P => by
    --> x : Cfg
    --> P : ∑ i, WW (pr (x i)) ≤ ∑ i, ((mu / 2 + br (x i)) * Ve i x + (∑ j, frc (x i - x j) (XX (x i) - XX (x j))) / 2)
    --> ⊢ (long)
    have P := mul_le_mul_of_nonneg_right P (sq_nonneg (ψ x))
    --> P : (∑ i, WW (pr (x i))) * ψ x ^ 2 ≤ (∑ i, …) * ψ x ^ 2  ⊢ (long)
    rw [← sub_nonpos,← sub_mul,← Finset.sum_sub_distrib] at P
    --> P : (∑ x_1, (WW (pr (x x_1)) - ((mu / 2 + br (x x_1)) * Ve x_1 x + (∑ j, frc (x x_1 - x j) (XX (x x_1) - XX (x j))) / 2))) * ψ x ^ 2 ≤ 0
    --> ⊢ (long)
    refine le_trans ?_ P
    rw [show -mu*dens E0 ψ x = ∑ i, -mu*(kin ψ i x/2+(Ve i x/2-Vn (x i))*ψ x^2-E0*ψ x^2/10) by rw [← Finset.mul_sum,Finset.sum_sub_distrib,Finset.sum_add_distrib,← Finset.sum_div,← Finset.sum_mul]; simp only [dens,VV,Finset.sum_const,Finset.card_univ,Fintype.card_fin]; /-> ⊢ -mu * ((∑ i, kin ψ i x) / 2 + (∑ i, (Ve i x / 2 - Vn (x i)) - E0) * ψ x ^ 2) = -mu * ((∑ i, kin ψ i x) / 2 + (∑ i, (Ve i x / 2 - Vn (x i))) * ψ x ^ 2 - 10 • (E0 * ψ x ^ 2 / 10)) -/ ring,
      show (10*lam-mu*E0-1e-8)*ψ x^2 = ∑ i : Fin 10, (lam-mu*E0/10-1e-9)*ψ x^2 by simp only [Finset.sum_const,Finset.card_univ,Fintype.card_fin]; ring,one_mul,Finset.sum_mul,Finset.sum_mul,vir,← Finset.sum_neg_distrib]
    iterate 6 rw [← Finset.sum_add_distrib]
    refine Finset.sum_le_sum fun i _ => ?_
    --> i : Fin 10;  x✝ : i ∈ Finset.univ  ⊢ (long)
    obtain ⟨x0,x1⟩ := xe_ok h l (x i)
    --> x0 : 0 ≤ xe a (x i);  x1 : (xe a (x i) - 1e-5) * Vn (x i) ≤ 2 * (Ha a (x i) - Ha 5e-3 (x i)) + 1e-9
    --> ⊢ (long)
    have x3 := mul_nonneg x0 (kin_nn ψ i x)
    --> x3 : 0 ≤ xe a (x i) * kin ψ i x  ⊢ (long)
    have x0 := mul_nonneg (mul_nonneg x0 (Ve_nn i x)) (sq_nonneg (ψ x))
    --> x0 : 0 ≤ xe a (x i) * Ve i x * ψ x ^ 2  ⊢ (long)
    have x1 := mul_le_mul_of_nonneg_right x1 (sq_nonneg (ψ x))
    --> x1 : (xe a (x i) - 1e-5) * Vn (x i) * ψ x ^ 2 ≤ (2 * (Ha a (x i) - Ha 5e-3 (x i)) + 1e-9) * ψ x ^ 2
    --> ⊢ (long)
    have x2 := congrArg (·*ψ x^2) (L.l (x i))
    --> x2 : (∑ k, dd (ek k) (dd (ek k) f) (x i)) * ψ x ^ 2 = 1 / 2 * (Fl 7 (pr (x i)) - 4 * spike a ‖x i‖ + 8 * (Ha 5e-3 (x i) - Ha a (x i))) * ψ x ^ 2
    --> ⊢ (long)
    simp only [ef,ob,U3,QX,RR,Wi,dens]; generalize ∑ j, kin ψ j x = K
    --> K : ℝ  ⊢ (long)
    simp only [kin,Fin.sum_univ_three] at x2 x3 ⊢
    --> x2 : (dd (ek 0) (dd (ek 0) f) (x i) + dd (ek 1) (dd (ek 1) f) (x i) + dd (ek 2) (dd (ek 2) f) (x i)) * ψ x ^ 2 = …
    --> x3 : 0 ≤ xe a (x i) * (dd (ee i 0) ψ x ^ 2 + dd (ee i 1) ψ x ^ 2 + dd (ee i 2) ψ x ^ 2)  ⊢ (long)
    linarith only [x0,x1,x2,x3])
  --> this : ((-(2 * 1e-8) + -2 * ∑ a ∈ Finset.range 3, gn (root 2) a + 0 + 0 + -mu * ∫ (x : Cfg), dens E0 ψ x) + 1 * ∫ (x : Fin 10 → Space), (∑ i, spike a ‖x i‖) * ψ x ^ 2) + (10 * lam - mu * E0 - 1e-8) * ∫ (x : Fin 10 → Space), ψ x ^ 2 ≤ 0
  rw [n] at this
  --> this : … + (10 * lam - mu * E0 - 1e-8) * 1 ≤ 0
  have m0 : 0 ≤ mu := by linarith only [mu_pos]
  unfold mean total
  --> ⊢ ∫ (x : Fin 10 → Space), (fun x => ∑ i, spike a ‖x i‖) x * ψ x ^ 2 ≤ mu * Eup - 10 * lam + 2 * ∑ a ∈ Finset.range 3, gn (root 2) a + 1e-6
  linarith only [this,mul_le_mul_of_nonneg_left (trial FT.f0).1 m0,mul_le_mul_of_nonneg_left (q.trans (min_le_right _ _)) m0,FT.f6.2.2.2.2.2.1]
lemma final : 0 ≤ quantity ∧ quantity ≤ total+1e-6 := by
  have H : ∀ᶠ a in 𝓝[>] (0:ℝ), 0 ≤ Mol.groundValue (mean fun x => ∑ i, spike a ‖x i‖) ∧ Mol.groundValue (mean fun x => ∑ i, spike a ‖x i‖) ≤ total+1e-6 := by
    filter_upwards [Ioo_mem_nhdsGT (show (0:ℝ) < 1e-12 by norm_num)] with a h
    --> a : ℝ;  h : a ∈ Set.Ioo 0 1e-12
    obtain ⟨ε,e0,K⟩ := key h.1 h.2
    --> ε : ℝ;  e0 : ε > 0
    --> K : ∀ (ψ : (Fin 10 → Space) → ℝ), Mol.IsState ψ → ∫ (x : Cfg), dens E0 ψ x ≤ ε → mean (fun x => ∑ i, spike a ‖x i‖) ψ ≤ total + 1e-6
    have G {S : Set ℝ} {b} (z : 0 ∈ S) (u : ∀ x ∈ S, x ≤ b) : 0 ≤ sSup S ∧ sSup S ≤ b := ⟨le_csSup ⟨b,u⟩ z,csSup_le ⟨0,z⟩ u⟩
    refine G ⟨1,one_pos,fun ψ _ _ => by unfold mean spike; positivity⟩ ?_
    --> ⊢ ∀ x ∈ {a_1 | ∃ ε > 0, ∀ (ψ : (Fin 10 → Space) → ℝ), Mol.IsState ψ → Mol.energy ψ ≤ Mol.groundEnergy + ε → a_1 ≤ mean (fun x => ∑ i, spike a ‖x i‖) ψ}, x ≤ total + 1e-6
    rintro x ⟨d,d0,D⟩
    --> x d : ℝ;  d0 : d > 0
    --> D : ∀ (ψ : (Fin 10 → Space) → ℝ), Mol.IsState ψ → Mol.energy ψ ≤ Mol.groundEnergy + d → x ≤ mean (fun x => ∑ i, spike a ‖x i‖) ψ
    obtain ⟨χ,hχ⟩ := (trial FT.f0).2
    --> χ : (Fin 10 → Space) → ℝ;  hχ : Mol.IsState χ
    obtain ⟨_,⟨ψ,st,rfl⟩,l⟩ := Real.lt_sInf_add_pos (s := Mol.energy '' {ψ | Mol.IsState ψ}) ⟨_,χ,hχ,rfl⟩ (lt_min e0 d0)
    --> ψ : (Fin 10 → Space) → ℝ;  st : ψ ∈ {ψ | Mol.IsState ψ}
    --> l : Mol.energy ψ < sInf (Mol.energy '' {ψ | Mol.IsState ψ}) + min ε d
    change _ < Mol.groundEnergy+_ at l
    --> l : Mol.energy ψ < Mol.groundEnergy + min ε d
    exact (D ψ st (by linarith [min_le_right ε d])).trans (K ψ st (by rw [en_eq st,E0]; /-> ⊢ Mol.energy ψ - nuclearRepulsion nuclei - (Mol.groundEnergy - nuclearRepulsion nuclei) ≤ ε -/ linarith [min_le_left ε d]))
  have e : (!₂[0,0,0] : Space) = 0 := ax0
  simp only [quantity,Particles.singularMean,e,sub_zero]
  --> ⊢ 0 ≤ liminf (fun a => (molecule 10 5 nuclei).groundValue (mean fun x => ∑ x_1, spike a ‖x x_1‖)) (𝓝[>] 0) ∧ liminf (fun a => (molecule 10 5 nuclei).groundValue (mean fun x => ∑ x_1, spike a ‖x x_1‖)) (𝓝[>] 0) ≤ total + 1e-6
  have a := H.mono fun _ h => h.1; have b := H.mono fun _ h => h.2
  --> a : ∀ᶠ (x : ℝ) in 𝓝[>] 0, 0 ≤ Mol.groundValue (mean fun x_1 => ∑ i, spike x ‖x_1 i‖)
  --> b : ∀ᶠ (x : ℝ) in 𝓝[>] 0, Mol.groundValue (mean fun x_1 => ∑ i, spike x ‖x_1 i‖) ≤ total + 1e-6
  exact ⟨le_liminf_of_le (isCoboundedUnder_ge_of_eventually_le _ b) a,liminf_le_of_frequently_le b.frequently ⟨0,a⟩⟩
end
end C2
end
theorem main : Facts → Claim (0) ∧ ¬Claim (1.6456) := by
  rintro ⟨f0,f1,f2,f3,f4,f5,f6,f7,f8,f9,f10,f11,f12,f13,f14,f15,f16,h,-⟩
  --> f0 : (∀ i < Numerics.nG, 0 < Numerics.ge i) ∧ ∀ a < 10, 0 < Numerics.oS a a
  --> f1 : ∀ k < Numerics.nN, 0 ≤ Numerics.r0 k ∧ Numerics.r0 k < Numerics.r1 k ∧ Numerics.z0 k < Numerics.z1 k
  --> f3 : ∀ k < Numerics.nN, k = Numerics.root (Numerics.rt k) ∨ Numerics.pa k < Numerics.nN ∧ 2 ≤ Numerics.kd (Numerics.pa k) ∧ (Numerics.lc (Numerics.pa k) = k ∨ Numerics.uc (Numerics.pa k) = k)
  --> f4 : ∀ i < 3, Numerics.root i < Numerics.nN ∧ Numerics.rt (Numerics.root i) = i ∧ Numerics.r0 (Numerics.root i) = 0 ∧ Numerics.r1 (Numerics.root i) = 67108864 ∧ Numerics.z0 (Numerics.root i) = -67108864 ∧ Numerics.z1 (Numerics.root i) = 67108864
  --> f5 : ∀ k < Numerics.nN, Numerics.hs k = 0 ∧ 2 ≤ Numerics.kd k ∨ Numerics.sr k < Numerics.nN ∧ Numerics.rt (Numerics.sr k) = 0 ∧ Numerics.kd (Numerics.sr k) < 2 ∧ Numerics.r0 (Numerics.sr k) ≤ Numerics.r0 k ∧ Numerics.r1 k ≤ Numerics.r1 (Numerics.sr k) ∧ Numerics.z0 (Numerics.sr k) ≤ Numerics.z0 k ∧ Numerics.z1 k ≤ Numerics.z1 (Numerics.sr k)
  --> f6 : 0 < Numerics.nA ∧ Numerics.ac 0 = 0 ∧ Numerics.cdet ≠ 0 ∧ (∀ j < Numerics.nA, 0 < Numerics.aa j ∧ |Numerics.ac j| < 10) ∧ 5e-2 < Numerics.mu ∧ Numerics.mu < 1 ∧ Numerics.bc < 1e-3
  --> f8 : ∀ k < Numerics.nN, Numerics.rt k ≠ 0 ∨ 2 ≤ Numerics.kd k ∨ 0 < Numerics.bc + Numerics.flo k 0 ∧ Numerics.fmg k 1 < 1000 ∧ Numerics.fmg k 2 < 1000 ∧ 0 < Numerics.plo k 3 ∧ 0 < Numerics.plo k 4 ∧ Numerics.fmg k 5 ^ 2 < Numerics.plo k 4 * Numerics.plo k 6 ∧ Numerics.fx k + Numerics.fi 8 < 0
  --> f9 : ∀ k < Numerics.nN, Numerics.rt k ≠ 0 ∨ 2 ≤ Numerics.kd k ∨ 0 < Numerics.ns (Numerics.li k) ∧ ∀ a < Numerics.ns (Numerics.li k), ∀ b < Numerics.ns (Numerics.li k), Numerics.sub1 k ((2 * ↑a + 1) / ↑(Numerics.ns (Numerics.li k)) - 1) ((2 * ↑b + 1) / ↑(Numerics.ns (Numerics.li k)) - 1) (1 / ↑(Numerics.ns (Numerics.li k))) = 0
  --> f10 : ∀ k < Numerics.nN, Numerics.rt k ≠ 0 ∨ 2 ≤ Numerics.kd k ∨ 1e-3 < Numerics.nb k ∧ Numerics.qry (Numerics.root 0) k = 0
  --> f11 : Numerics.tp (Numerics.root 1) ≠ 0 ∧ ∀ k < Numerics.nN, Numerics.tp k < 2 ∨ 2 ≤ Numerics.kd k ∧ Numerics.tp (Numerics.lc k) ≠ 0 ∧ Numerics.tp (Numerics.uc k) ≠ 0
  --> f12 : ∀ i < Numerics.nN, Numerics.tp i ≠ 1 ∨ ∀ j < i + 1, Numerics.tp j ≠ 1 ∨ Numerics.go 300 i j 1.0000001 1.0000001 = 0
  --> f13 : ∀ k < Numerics.nN, Numerics.rt k ≠ 2 ∨ Numerics.kd k ≠ 1 ∨ Numerics.tP ≤ k ∧ 1e-13 < Numerics.r0 k ∧ 0 < Numerics.th k ∧ ∀ m < 2, 0 < Numerics.tau m k ∧ 0 < Numerics.cn m k m ∧ 0 < Numerics.cn m k 2 ∧ Numerics.cn m k 3 ^ 2 < Numerics.cn m k 2 * Numerics.cn m k 4 ∧ Numerics.psd 15 fun i j => Numerics.lm m k i j
  --> f16 : Numerics.nv (Numerics.root 2) = 3 ∧ (∀ m < 2, Numerics.psd 3 fun i j => Numerics.ss m (Numerics.root 2) i j + Numerics.de i j) ∧ ∀ a < 3, 0 < Numerics.gn (Numerics.root 2) a
  --> h : Numerics.total < 1.6456 - 2e-6
  obtain ⟨a,b⟩ := @C2.final ⟨f0,f1,f2,f3,f4,f5,f6,f7,f8,f9,f10,f11,f12,f13,f14,f15,f16⟩
  --> a : 0 ≤ quantity;  b : quantity ≤ Numerics.total + 1e-6
  exact ⟨a,fun c => by unfold Claim at c; /-> c : 1.6456 ≤ quantity  ⊢ False -/ linarith only [b,c,h]⟩
```
